# LiBH⁻ in every geometry: bounds proved in Lean

## Problem

I want rigorous lower and upper bounds on the infimum of the ground-state energy of LiBH⁻ (10 electrons), in hartree, over all geometries. The nuclei may be arbitrarily close together or far apart. The Hamiltonian is the nonrelativistic Coulomb one, with point nuclei clamped at each geometry, and the energy includes their repulsion.

## Result

The exact value is between -40.5464 and -32.5627. The bounds differ by 20% of the size of the lower one.

## The claim in Lean 4

```lean
import Mathlib

open MeasureTheory

abbrev Space := EuclideanSpace ℝ (Fin 3)

/-- `N` quantum particles: their masses, their potential energy, and a condition on their wave function. -/
structure Particles (N : ℕ) where
  mass : Fin N → ℝ
  potential : (Fin N → Space) → ℝ
  Allowed : ((Fin N → Space) → ℝ) → Prop

def Particles.IsState {N : ℕ} (S : Particles N) (ψ : (Fin N → Space) → ℝ) : Prop :=
  ContDiff ℝ (⊤ : ℕ∞) ψ ∧ HasCompactSupport ψ ∧ S.Allowed ψ ∧ ∫ x, ψ x ^ 2 = 1

noncomputable def kinetic {N : ℕ} (mass : Fin N → ℝ) (ψ : (Fin N → Space) → ℝ)
    (x : Fin N → Space) : ℝ :=
  ∑ i, ∑ k, fderiv ℝ ψ x (Pi.single i (EuclideanSpace.single k 1)) ^ 2 / (2 * mass i)

noncomputable def Particles.energy {N : ℕ} (S : Particles N) (ψ : (Fin N → Space) → ℝ) : ℝ :=
  ∫ x, (kinetic S.mass ψ x + S.potential x * ψ x ^ 2)

noncomputable def Particles.groundEnergy {N : ℕ} (S : Particles N) : ℝ :=
  sInf (S.energy '' {ψ | S.IsState ψ})

/-- The Pauli principle for electrons, of which the first `up` have spin up and the rest spin down. -/
def Pauli {N : ℕ} (up : ℕ) (ψ : (Fin N → Space) → ℝ) : Prop :=
  ∀ i j : Fin N, i ≠ j → (i.val < up ↔ j.val < up) → ∀ x, ψ (x ∘ Equiv.swap i j) = -ψ x

/-- The Coulomb energy of electrons at `x`, among nuclei given as (charge, position). -/
noncomputable def coulomb {N : ℕ} (nuclei : List (ℝ × Space)) (x : Fin N → Space) : ℝ :=
  ∑ i, ((∑ j ∈ Finset.Iio i, 1 / ‖x i - x j‖) - (nuclei.map fun n => n.1 / ‖x i - n.2‖).sum)

/-- The Coulomb repulsion of the nuclei, with each pair counted once. -/
noncomputable def nuclearRepulsion : List (ℝ × Space) → ℝ
  | [] => 0
  | n :: rest => (rest.map fun m => n.1 * m.1 / ‖n.2 - m.2‖).sum + nuclearRepulsion rest

/-- `N` electrons, `up` of them with spin up, among fixed nuclei. -/
noncomputable def molecule (N up : ℕ) (nuclei : List (ℝ × Space)) : Particles N where
  mass _ := 1
  potential x := coulomb nuclei x + nuclearRepulsion nuclei
  Allowed := Pauli up

/-- The same particles, with a further condition on their wave function. -/
def Particles.restrict {N : ℕ} (S : Particles N) (P : ((Fin N → Space) → ℝ) → Prop) : Particles N :=
  { S with Allowed := fun ψ => S.Allowed ψ ∧ P ψ }

/-- The same particles, with `V` added to their potential energy. -/
def Particles.perturb {N : ℕ} (S : Particles N) (V : (Fin N → Space) → ℝ) : Particles N :=
  { S with potential := fun x => S.potential x + V x }

/-- The energy levels, by the min-max principle. They are counted from 0, with multiplicity. -/
noncomputable def Particles.level {N : ℕ} (S : Particles N) (k : ℕ) : ℝ :=
  sInf {E | ∃ ψ : Fin (k + 1) → (Fin N → Space) → ℝ, ∀ c : Fin (k + 1) → ℝ, ∑ a, c a ^ 2 = 1 →
    S.IsState (∑ a, c a • ψ a) ∧ S.energy (∑ a, c a • ψ a) ≤ E}

noncomputable def mean {N : ℕ} (f ψ : (Fin N → Space) → ℝ) : ℝ :=
  ∫ x, f x * ψ x ^ 2

/-- The value of `A` in the ground state, or its least value if there are several: the lower limit of
`A ψ` as the energy of `ψ` tends to the lowest. -/
noncomputable def Particles.groundValue {N : ℕ} (S : Particles N) (A : ((Fin N → Space) → ℝ) → ℝ) : ℝ :=
  sSup {a | ∃ ε > 0, ∀ ψ, S.IsState ψ → S.energy ψ ≤ S.groundEnergy + ε → a ≤ A ψ}

/-- The ground-state energy with nuclei of the given charges at `R`. -/
noncomputable def surface (N up : ℕ) {M : ℕ} (charges : Fin M → ℝ) (R : Fin M → Space) : ℝ :=
  (molecule N up (List.ofFn fun a => (charges a, R a))).groundEnergy

noncomputable def energyAt : (Fin 3 → Space) → ℝ :=
  surface 10 5 ![5, 3, 1]

noncomputable def quantity : ℝ :=
  sInf (energyAt '' {R | Function.Injective R})

def Claim (bound : ℝ) : Prop :=
  bound ≤ quantity
```

## Numerical facts

These assertions were checked in ball arithmetic. The proof assumes them, as the proposition `Facts` about exact real numbers, with their definitions in the namespace `Numerics`. A body of `...` stands for an array in the certificate.

```python
# Left out here: 65 repetitive lines, which define qm_gauss_derivative, qm_gauss_coefficient, qm_boys_down, qm_hermite_coulomb, qm_expansion, qm_product, qm_overlap, qm_slopes, qm_triple, kap, eta, cq.

def cv(A: Nat, j: Nat) -> Real: ...
def gx(g: Nat) -> Real: ...
def gl(s: Nat) -> Nat: ...
def gi(s: Nat, m: Nat) -> Nat: ...
def gn(s: Nat, m: Nat) -> Nat: ...
def gc(s: Nat, m: Nat) -> Real: ...
def gr0(G: Nat) -> Real: ...
def gN(G: Nat) -> Nat: ...
def ga(s: Nat, m: Nat) -> Real:
    return abs(gx(gi(s, m)))
def rV(A: Nat, r: Real) -> Real:
    return sum(abs(cq(A, j)) * (1 - erf(1 / sqrt(2 + cv(A, j)) * r)) for j in range(2))
def Vt(A: Nat, r: Real) -> Real:
    return rV(A, r) / r
def Nn(A: Nat, B: Nat, r: Real) -> Real:
    return sum(abs(cq(A, j)) * abs(cq(B, k)) * (1 - erf(1 / sqrt(cv(A, j) + cv(B, k)) * r)) for j in range(2) for k in range(2)) / r
def rx(G: Nat, i: Nat) -> Real:
    return gr0(G) * i / (real(gN(G)) - i)
def el(G: Nat, i: Nat, n: Nat, a: Real) -> Real:
    return rx(G, i) ** n * exp(-a * rx(G, i + 1) ** 2) if i + 1 < gN(G) else (1 if n == 0 and a <= 0 else 0)
def eh(G: Nat, i: Nat, n: Nat, a: Real) -> Real:
    return rx(G, i + 1) ** n * exp(-a * rx(G, i) ** 2) if i + 1 < gN(G) else exp(n * rx(G, i) - a * rx(G, i) ** 2)
def mn(G: Nat, i: Nat, c: Real, n: Nat, a: Real) -> Real:
    return c * el(G, i, n, a) if 0 <= c else c * eh(G, i, n, a)
def glo(G: Nat, i: Nat, s: Nat) -> Real:
    return sum(mn(G, i, gc(s, m), 0, ga(s, m)) for m in range(gl(s)))
def ghi(G: Nat, i: Nat, s: Nat) -> Real:
    return -sum(mn(G, i, -gc(s, m), 0, ga(s, m)) for m in range(gl(s)))
assert 0 < kap() and 0 <= eta() and all(0 <= gr0(G) and 0 < gN(G) and 100 <= rx(G, gN(G) - 1) for G in range(3))

# bases: z*Vt <= V + m exp(-ga r^2) |grad|^2
def nbase() -> Nat: ...
def bA(b: Nat) -> Nat: ...
def bV(b: Nat) -> Nat: ...
def bG(b: Nat) -> Nat: ...
def bga(b: Nat) -> Real: ...
def bm(b: Nat) -> Real: ...
def bz(b: Nat) -> Real: ...
def bAl(b: Nat, i: Nat) -> Real:
    return sum(mn(bA(b), i, gc(bG(b), m) * (real(gn(bG(b), m)) + 2), gn(bG(b), m), ga(bG(b), m) + bga(b) / 2) + mn(bA(b), i, -2 * (ga(bG(b), m) + bga(b) / 2) * gc(bG(b), m), gn(bG(b), m) + 2, ga(bG(b), m) + bga(b) / 2) for m in range(gl(bG(b)))) - bz(b) * rV(bA(b), rx(bA(b), i))
def gsg(G: Nat, i: Nat, s: Nat, e: Real) -> Real:
    return sum(mn(G, i, e * gc(s, m), gn(s, m), ga(s, m)) for m in range(gl(s)))
def bBl(b: Nat, i: Nat) -> Real:
    return glo(bA(b), i, bV(b)) - min(gsg(bA(b), i, bG(b), 1), gsg(bA(b), i, bG(b), -1)) ** 2 / bm(b)
def lin2(a: Real, b: Real, x: Real, y: Real) -> Real:
    return a + min(x * b, y * b)
assert all(bA(b) < 3 and 0 < bga(b) and 0 < bm(b) and 0 <= bz(b) and 4 <= 100 * bga(b)
    and all(gn(bG(b), m) <= 100 * ga(bG(b), m) for m in range(gl(bG(b))))
    and all((i + 1 < gN(bA(b)) and 0 <= lin2(bAl(b, i), bBl(b, i), rx(bA(b), i), rx(bA(b), i + 1))) or (0 <= bBl(b, i) and 0 <= bAl(b, i) + rx(bA(b), i) * bBl(b, i)) for i in range(gN(bA(b)))) for b in range(nbase()))

# H bases: Jensen
def bVc(b: Nat) -> Nat: ...
def bmc(b: Nat) -> Real: ...
def bd(b: Nat) -> Real: ...
assert all(bA(b) < 2 or (bm(b) * exp(bga(b) * bd(b)) <= bmc(b) and gl(bVc(b)) == gl(bV(b))
    and all(gi(bVc(b), m) == gi(bV(b), m) and 0 <= gc(bV(b), m) and gc(bV(b), m) * exp(ga(bV(b), m) * bd(b)) <= gc(bVc(b), m) for m in range(gl(bV(b))))) for b in range(nbase()))

# types
def ntype() -> Nat: ...
def tB(t: Nat) -> Nat: ...
def tV(t: Nat) -> Nat: ...
def ta(t: Nat) -> Nat: ...
def tb(t: Nat) -> Nat: ...
def td(t: Nat) -> Nat: ...
def tE(t: Nat) -> Nat: ...
def tO(t: Nat) -> Nat: ...
def ts(t: Nat) -> Real: ...
def tsm(t: Nat) -> Real: ...
def tm(t: Nat) -> Real: ...
def tdB(t: Nat) -> Real: ...
def tdL(t: Nat) -> Real: ...
def trc(t: Nat) -> Real: ...
def form3(a: Real, b0: Real, b1: Real, d: Real, V: Real, O: Real) -> Real:
    return min(min(O - V, d - 1 / (O - V)), (a - V - V ** 2 / (O - V)) * (d - 1 / (O - V)) - min(b0 + V / (O - V), -(b1 + V / (O - V))) ** 2)
assert all(tB(t) < nbase() and 0 <= ts(t) and 0 <= tm(t) and tm(t) <= tsm(t)
    and ((gl(tE(t)) == 0 and tm(t) == 0) or (gl(tE(t)) == 1 and ga(tE(t), 0) == bga(tB(t)) and tm(t) < gc(tE(t), 0) and tm(t) ** 2 <= (gc(tE(t), 0) - tm(t)) * (tsm(t) - tm(t))))
    and all(0 < form3(glo(bA(tB(t)), i, ta(t)), glo(bA(tB(t)), i, tb(t)), ghi(bA(tB(t)), i, tb(t)), glo(bA(tB(t)), i, td(t)), ghi(bA(tB(t)), i, tV(t)), ts(t) * glo(bA(tB(t)), i, tO(t))) for i in range(gN(bA(tB(t))))) for t in range(ntype()))
def btr(t: Nat, i: Nat, g: Real, m: Real, nl: Real, nh: Real, q: Real, v: Real) -> Real:
    return min((1 - nh) * v, (1 - nl) * v) - (ghi(2, i, bVc(tB(t))) + max(nh - eta() * (1 - nh), 0) * (Vt(0, tdB(t) - q) + Vt(1, tdL(t) - q)) - nl * (kap() + 3 / 2 * g) + g ** 2 * (2 * m * eh(2, i, 2, g)) * (1 + nh / (2 * (1 - nh))))
assert all((bA(tB(t)) < 2 and tV(t) == bV(tB(t)) and bm(tB(t)) <= tm(t))
    or (bA(tB(t)) == 2 and ((tV(t) == bVc(tB(t)) and bmc(tB(t)) <= tm(t))
    or (2 * bmc(tB(t)) < 1 and 0 <= trc(t) and trc(t) < tdB(t) and trc(t) < tdL(t) and 2 * bmc(tB(t)) * exp(-bga(tB(t)) * trc(t) ** 2) * (1 + eta()) <= eta()
    and all(0 <= btr(t, i, bga(tB(t)), bmc(tB(t)), 2 * bmc(tB(t)) * el(2, i, 0, bga(tB(t))), 2 * bmc(tB(t)) * eh(2, i, 0, bga(tB(t))), min(rx(2, i + 1), trc(t)) if i + 1 < gN(2) else trc(t), glo(2, i, tV(t))) for i in range(gN(2)))))) for t in range(ntype()))

# 1/W <= exp(Yg r^2) * gs(Ys)
def Yg() -> Real: ...
def Ys() -> Nat: ...
assert 0.27 <= Yg() and all(0.04 <= glo(1, i, Ys()) and (gN(1) <= i + 1 or rx(1, i + 1) <= (1 - erf(rx(1, i + 1) / 2) if rx(1, i + 1) < 11.0001 else 2 / sqrt(pi) * (1 / rx(1, i + 1) * exp(-(rx(1, i + 1) / 2 + 1 / rx(1, i + 1)) ** 2))) * (exp(Yg() * rx(1, i) ** 2) * glo(1, i, Ys())) or 100 <= rx(1, i)) for i in range(gN(1)))

# lines below the screened repulsion between nucleus A and H
def nline() -> Nat: ...
def n0(A: Nat, j: Nat) -> Real: ...
def n1(A: Nat, j: Nat) -> Real: ...
@table(2, gN(2))
def Nlo(A: Nat, i: Nat) -> Real:
    return Nn(A, 2, rx(2, i + 1)) if i + 1 < gN(2) else 0
assert all(0 <= n1(A, j) and all(n0(A, j) - n1(A, j) * rx(2, i) ** 2 <= Nlo(A, i) for i in range(gN(2))) for j in range(nline()) for A in range(2))

# glue sets
def nglue() -> Nat: ...
def uT(j: Nat) -> Real: ...
def uL(j: Nat) -> Real: ...
def ud(j: Nat, A: Nat) -> Real: ...
def ue(j: Nat, A: Nat) -> Real: ...
assert all(0 < uL(j) and pi / 2 < uT(j) * uL(j) and all(0 <= ue(j, A) and all((i + 1 < gN(2) and (rx(2, i + 1) <= ud(j, A) or (uT(j) * (rx(2, i + 1) - ud(j, A))) ** 2 * rV(A, rx(2, i)) <= ue(j, A) * rx(2, i))) or rV(A, rx(2, i)) <= ue(j, A) * rx(2, i) for i in range(gN(2))) for A in range(3)) for j in range(nglue()))

def ninst() -> Nat: ...
def iR(r: Nat) -> Real: ...
def iT(r: Nat, A: Nat) -> Nat: ...
def iz(r: Nat, A: Nat) -> Real: ...
def iE(r: Nat) -> Real: ...
def iP(r: Nat) -> Nat: ...
def iK(r: Nat) -> Nat: ...
def iJ(r: Nat) -> Nat: ...
def npt() -> Nat: ...
def pI(p: Nat) -> Nat: ...
def pT(p: Nat) -> Nat: ...
def px(p: Nat) -> Real: ...
def py(p: Nat) -> Real: ...
def pc(p: Nat) -> Real: ...
assert all(iT(r, A) < ntype() and bA(tB(iT(r, A))) == A and 0 <= iz(r, A) and iz(r, A) <= 1 and (1 + eta()) * iz(r, A) <= bz(tB(iT(r, A))) for r in range(ninst()) for A in range(2))
assert all(pI(p) < ninst() and pT(p) < ntype() and bA(tB(pT(p))) == 2 and tdB(pT(p)) ** 2 <= px(p) ** 2 + py(p) ** 2 and tdL(pT(p)) ** 2 <= (px(p) - iR(pI(p))) ** 2 + py(p) ** 2 for p in range(npt()))
def nnode() -> Nat: ...
def oI(k: Nat) -> Nat: ...
def oK(k: Nat) -> Nat: ...
def oB(k: Nat) -> Nat: ...
def oP(k: Nat, a: Nat, b: Nat) -> Nat: ...
def oL(k: Nat, A: Nat) -> Nat: ...
def ox(k: Nat, a: Nat) -> Real: ...
def oy(k: Nat, a: Nat) -> Real: ...
def lines(k: Nat, x: Real, y: Real) -> Real:
    return iz(oI(k), 0) * (n0(0, oL(k, 0)) - n1(0, oL(k, 0)) * (x ** 2 + y ** 2)) + iz(oI(k), 1) * (n0(1, oL(k, 1)) - n1(1, oL(k, 1)) * ((x - iR(oI(k))) ** 2 + y ** 2))
assert all((oK(k) == 0 and oL(k, 0) < nline() and oL(k, 1) < nline() and 1 <= bz(oB(k)) and (ox(k, 1) - ox(k, 0)) ** 2 + (oy(k, 1) - oy(k, 0)) ** 2 <= 4 * bd(oB(k))
        and all(oP(k, a, b) < npt() and pI(oP(k, a, b)) == oI(k) and tB(pT(oP(k, a, b))) == oB(k) and px(oP(k, a, b)) == ox(k, a) and py(oP(k, a, b)) == oy(k, b) and iE(oI(k)) <= pc(oP(k, a, b)) + lines(k, ox(k, a), oy(k, b)) for a in range(2) for b in range(2)))
    or (all(oL(k, a) < k and oI(oL(k, a)) == oI(k) and ox(oL(k, a), a) == ox(k, a) and oy(oL(k, a), a) == oy(k, a) for a in range(2))
        and ((ox(oL(k, 0), 1) == ox(oL(k, 1), 0) and oy(oL(k, 0), 1) == oy(k, 1) and oy(oL(k, 1), 0) == oy(k, 0)) or (oy(oL(k, 0), 1) == oy(oL(k, 1), 0) and ox(oL(k, 0), 1) == ox(k, 1) and ox(oL(k, 1), 0) == ox(k, 0)))) for k in range(nnode()))
def pH() -> Nat: ...
def ncov() -> Nat: ...
def ucost(j: Nat) -> Real:
    return 10 * (uT(j) ** 2 / 2 + ue(j, 0) + ue(j, 1) + ue(j, 2))
def uD(j: Nat, A: Nat) -> Real:
    return ud(j, A) + uL(j) + ud(j, 2)
assert pH() < npt() and 1 <= bz(tB(pT(pH()))) and 0 <= bd(tB(pT(pH())))
assert all(iP(r) < npt() and pI(iP(r)) == r and gl(bVc(tB(pT(iP(r))))) == 0 and iK(r) < nnode() and oI(iK(r)) == r and iJ(r) < nglue() and oy(iK(r), 0) <= 0
    and iE(r) <= pc(iP(r)) + pc(pH()) - ucost(iJ(r))
    and all(iz(r, A) == 0 or (ox(iK(r), 0) + uD(iJ(r), A) <= A * iR(r) and A * iR(r) + uD(iJ(r), A) <= ox(iK(r), 1) and uD(iJ(r), A) <= oy(iK(r), 1)) for A in range(2)) for r in range(ncov()))

def Elow() -> Real: ...
def nR() -> Nat: ...
def rho(r: Nat) -> Real: ...
def fJ() -> Nat: ...
def self0(A: Nat) -> Real:
    return sum(abs(cq(A, j)) * (2 * (1 / sqrt(cv(A, j) + cv(A, k))) / sqrt(pi)) * abs(cq(A, k)) for j in range(2) for k in range(2))
def C0() -> Real:
    return 10 * kap() + 10 * (1 / sqrt(2 * pi * 2)) + (self0(0) + self0(1) + self0(2)) / 2
def Ein(r: Nat) -> Real:
    return iE(r) + Nn(0, 1, iR(r)) - C0()
assert all(0 < cv(A, j) for A in range(3) for j in range(2)) and all(abs(cq(A, 0)) + abs(cq(A, 1)) == 5 - 2 * real(A) for A in range(3))
assert nR() + 2 < ncov() and Elow() <= 0 and 0 <= Ein(0) and all(0 < iR(r) and iz(r, 0) == 1 and iz(r, 1) == 1 for r in range(nR() + 1))
assert all(0 < rho(r) and all(Elow() * (2 * (rho(r) / iR(r + a)) - (rho(r) / iR(r + a)) ** 2) <= Ein(r + a) for a in range(2)) for r in range(nR()))
assert (fJ() < nglue() and iz(nR() + 1, 0) == 1 and iz(nR() + 1, 1) == 0 and iz(nR() + 2, 0) == 0 and iz(nR() + 2, 1) == 1 and 0 <= ud(fJ(), 2) and uD(fJ(), 0) + uD(fJ(), 1) <= iR(nR())
    and Elow() + C0() + ucost(fJ()) <= iE(nR() + 1) + pc(iP(nR() + 2)) and Elow() + C0() + ucost(fJ()) <= iE(nR() + 2) + pc(iP(nR() + 1)))

def he(n: Nat, x: Real, v: Real) -> Real:
    return 1 if n == 0 else (x if n == 1 else (x * x + v if n == 2 else (x * (x * x + 3 * v) if n == 3 else ((x * x + 3 * v) ** 2 - 6 * v * v if n == 4 else x * ((x * x + 5 * v) ** 2 - 10 * v * v)))))
def he2(i: Nat, j: Nat, x: Real, v: Real, y: Real, w: Real, c: Real) -> Real:
    return he(i, x, v) * he(j, y, w) + sum(choose(i, k + 1) * choose(j, k + 1) * factorial(k + 1) * c ** (k + 1) * he(i - (k + 1), x, v) * he(j - (k + 1), y, w) for k in range(i if i < j else j))
def I1b(i: Nat, j: Nat, a: Real, b: Real, g: Real, X: Real, Y: Real, Z: Real, p: Real) -> Real:
    return sqrt(pi / p) * exp(-(g * X * X + a * Y * Y + b * Z * Z) / 2) * he2(i, j, -(g * X + a * Y), -(g + a), g * X - b * Z, -(g + b), g)
def I1(i: Nat, j: Nat, a: Real, b: Real, g: Real, X: Real, Y: Real, Z: Real) -> Real:
    return I1b(i, j, 2 * a * g / (a + b + g), 2 * b * g / (a + b + g), 2 * a * b / (a + b + g), X, Y, Z, a + b + g)
def sa0(s: Nat) -> Real: ...
def ss(s: Nat) -> Nat: ...
def wx(w: Nat, A: Nat) -> Real: ...
def nw0() -> Nat: ...
def nw1() -> Nat: ...
def nk(u: Nat) -> Nat: ...
def kk(u: Nat, q: Nat) -> Nat: ...
def kb(u: Nat, g: Nat) -> Nat: ...
def kt(u: Nat, g: Nat) -> Nat: ...
def kf(t: Nat, f: Nat) -> Nat: ...
def kq(u: Nat, g: Nat, f: Nat) -> Nat:
    return kb(u, g) + kf(kt(u, g), f)
def gw(G: Nat, k: Nat) -> Nat: ...
def ps0(i: Nat) -> Nat: ...
def pl0(i: Nat, k: Nat) -> Nat: ...
def nF() -> Nat: ...
def n2() -> Nat: ...
def nH() -> Nat: ...
@table(64)
def sa(s: Nat) -> Real:
    return max(sa0(s), 0.001)
def ps(i: Nat) -> Nat:
    return ps0(i) % 64
def pl(i: Nat, k: Nat) -> Nat:
    return pl0(i, k) % 4
@table(n2() + nH())
def par(i: Nat) -> Nat:
    return pl(i, 2) % 2
def Id(w: Nat, g: Nat, f: Nat, h: Nat) -> Real:
    return I1(f % 6, h % 6, sa(f // 6), sa(h // 6), abs(gx(g // 3)), wx(w, ss(f // 6)) - wx(w, ss(h // 6)), wx(w, ss(f // 6)) - wx(w, g % 3), wx(w, ss(h // 6)) - wx(w, g % 3))
def Ik(w: Nat, k: Nat) -> Real:
    return Id(w, k // 147456, k // 384 % 384, k % 384)
@table(nw0(), nk(0))
def Tm0(w: Nat, q: Nat) -> Real:
    return Ik(w, kk(0, q))
@table(nw1(), nk(1))
def Tm1(w: Nat, q: Nat) -> Real:
    return Ik(w + nw0(), kk(1, q))
def Iq(w: Nat, u: Nat, k: Nat, q: Nat) -> Real:
    return (Tm0(w, q) if u == 0 else Tm1(w - nw0(), q)) if kk(u, q) == k else Ik(w, k)
def Im(w: Nat, g: Nat, f: Nat) -> Real:
    return Iq(w, 0, g * 147456 + f, kq(0, g, f)) if w < nw0() else Iq(w, 1, g * 147456 + f, kq(1, g, f))
def dv(v: Nat, k: Nat) -> Nat:
    return 2 if v == k + 1 else (1 if v == k + 4 else 0)
@table(n2() + nH(), 7, 3)
def pf(i: Nat, v: Nat, k: Nat) -> Nat:
    return 6 * ps(i) + (pl(i, k) + dv(v, k))
def fpair(f: Nat, h: Nat) -> Nat:
    return f * 384 + h if h <= f else h * 384 + f
def Im3(g: Nat, w0: Nat, w1: Nat, w2: Nat, f0: Nat, f1: Nat, f2: Nat) -> Real:
    return Im(w0, g, f0) * Im(w1, g, f1) * Im(w2, g, f2)
def Is3(A: Nat, s: Nat, w0: Nat, w1: Nat, w2: Nat, f0: Nat, f1: Nat, f2: Nat) -> Real:
    return sum(gc(s, m) * Im3(gi(s, m) * 3 + A, w0, w1, w2, f0, f1, f2) for m in range(gl(s)))
def J3(G: Nat, A: Nat, s: Nat, i: Nat, v: Nat, j: Nat, u: Nat) -> Real:
    return Is3(A, s, gw(G, 0), gw(G, 1), gw(G, 2), fpair(pf(i, v, 0), pf(j, u, 0)), fpair(pf(i, v, 1), pf(j, u, 1)), fpair(pf(i, v, 2), pf(j, u, 2)))
def Je(G: Nat, A: Nat, s: Nat, i: Nat, j: Nat, u: Nat) -> Real:
    return J3(G, A, s, i, 0, j, u) if i < nF() else kap() * J3(G, A, s, i, 0, j, u) - (J3(G, A, s, i, 1, j, u) + J3(G, A, s, i, 2, j, u) + J3(G, A, s, i, 3, j, u)) / 2
def Jee(G: Nat, A: Nat, s: Nat, i: Nat, j: Nat) -> Real:
    return (Je(G, A, s, i, j, 0) if j < nF() else kap() * Je(G, A, s, i, j, 0) - (Je(G, A, s, i, j, 1) + Je(G, A, s, i, j, 2) + Je(G, A, s, i, j, 3)) / 2) if par(i) == par(j) else 0
assert gl(0) == 1 and gc(0, 0) == 1 and ga(0, 0) == 0 and nF() <= n2()

def ntail() -> Nat: ...
def eN() -> Nat: ...
def eO(o: Nat) -> Nat: ...
def eA(o: Nat) -> Nat: ...
def en(o: Nat, l: Nat) -> Nat: ...
def es(o: Nat, l: Nat, j: Nat) -> Nat: ...
def eT(o: Nat, l: Nat, t: Nat, j: Nat) -> Real: ...
def ex(o: Nat, i: Nat) -> Real: ...
def sidx(s: Nat, a: Nat, b: Nat, c: Nat) -> Nat: ...
def tTl(t: Nat) -> Nat: ...
def eq(o: Nat, l: Nat, i: Nat) -> Real:
    return kap() + real(l) * (real(l) + 1) / 2 / ex(o, i + 1) ** 2
@table(ntail(), eN())
def ed(o: Nat, i: Nat) -> Real:
    return ex(o, i + 1) - ex(o, i)
@table(ntail(), 5, eN())
def eM(o: Nat, l: Nat, i: Nat) -> Real:
    return eq(o, l, i) * ed(o, i) / (1 + eq(o, l, i) * ed(o, i) ** 2 / 6) / 4
@table(ntail(), eN() + 1)
def eo(o: Nat, i: Nat) -> Real:
    return sum(gc(eO(o), m) * exp(-ga(eO(o), m) * ex(o, i) ** 2) for m in range(gl(eO(o))))
def ew(o: Nat, i: Nat) -> Real:
    return eo(o, i) * (1 + 40 * eo(o, i) * ed(o, i) ** 2)
@table(ntail(), 5, 11, eN() + 1)
def ev(o: Nat, l: Nat, t: Nat, i: Nat) -> Real:
    return ex(o, i) * sum(eT(o, l, t, j) * (ex(o, i) ** l * exp(-sa(es(o, l, j)) * ex(o, i) ** 2)) for j in range(en(o, l)))
def eb(o: Nat, l: Nat, t: Nat, i: Nat, s: Real) -> Real:
    return s * (ev(o, l, t, i + 1) - ev(o, l, t, i)) / (2 * ed(o, i)) + eM(o, l, i) * (ev(o, l, t, i + 1) + ev(o, l, t, i))
@table(ntail(), 5, 11, eN())
def ea(o: Nat, l: Nat, t: Nat, i: Nat) -> Real:
    return eb(o, l, t, i, 1) + (eb(o, l, t, i + 1, -1) if i + 1 < eN() else 0)
def mom(l: Nat, p: Real) -> Real:
    return sqrt(pi / p) / 2 * factorial(2 * l) / factorial(l) / (4 * p) ** l
def eS(l: Nat, a: Real, b: Real) -> Real:
    return (kap() + b * (2 * real(l) + 3)) * mom(l + 1, a + b) - 2 * b ** 2 * mom(l + 2, a + b)
def eD(o: Nat, l: Nat, i: Nat) -> Real:
    return 0.985 * (1 / (2 * ed(o, i)) + eM(o, l, i)) - ew(o, i) * ed(o, i) / 2
assert all(ex(o, 0) == 0 and eo(o, eN()) <= 0.49 * kap() and en(o, 4) == 0 and all(0 <= gc(eO(o), m) for m in range(gl(eO(o))))
    and all(0 <= ex(o, i) for i in range(eN() + 1))
    and all(0 < ed(o, i) and (ew(o, i) * ed(o, i)) ** 2 <= 0.03 * (ew(o, i) - eo(o, i)) for i in range(eN())) for o in range(ntail()))
assert all(psd(en(o, l), lambda t, u: (0.25 if t == u else 0) - sum(eT(o, l, u, k) * sum(eT(o, l, t, j) * eS(l, sa(es(o, l, j)), sa(es(o, l, k))) for j in range(en(o, l))) for k in range(en(o, l))) + sum(ea(o, l, t, i) * ev(o, l, u, i + 1) for i in range(eN())))
    and psd(eN(), lambda i, j: (eD(o, l, i) + (eD(o, l, i + 1) if i + 1 < eN() else 0) if i == j else 0) + (1.97 * (eM(o, l, j) - 1 / (2 * ed(o, j))) if i + 1 == j else 0) + 0.985 * sum(ea(o, l, t, i) * ea(o, l, t, j) for t in range(en(o, l)))) for o in range(ntail()) for l in range(5))
def sok(s: Nat, a: Nat, b: Nat, c: Nat, i: Nat) -> Nat:
    return 1 if nF() <= i and i < n2() + nH() and ps(i) == s and pl(i, 0) == a and pl(i, 1) == b and pl(i, 2) == c else 0
assert all(ss(es(o, l, j)) == eA(o) and all(l < a + b + c or sok(es(o, l, j), a, b, c, sidx(es(o, l, j), a, b, c)) == 1 for a in range(4) for b in range(4) for c in range(4)) for o in range(ntail()) for l in range(4) for j in range(en(o, l)))
assert all(tTl(t) < ntail() and tO(t) == eO(tTl(t)) and eA(tTl(t)) == bA(tB(t)) for t in range(ntype()))

def nph() -> Nat: ...
def rl(t: Nat) -> Nat: ...
def rk(t: Nat, m: Nat) -> Nat: ...
def rp(t: Nat) -> Nat: ...
def rT(r: Nat, t: Nat, m: Nat) -> Real: ...
def Bs0(r: Nat, p: Nat, q: Nat) -> Real: ...
def iC(r: Nat) -> Real: ...
def Bs(r: Nat, p: Nat, q: Nat) -> Real:
    return (Bs0(r, p, q) if q <= p else Bs0(r, q, p)) if rp(p) == rp(q) else 0
def Lam(G: Nat, A: Nat, s: Nat, k: Nat, i: Nat) -> Real:
    return ((1 if k == i else 0) if i < nF() else Je(G, A, s, k, i, 0)) if par(k) == par(i) else 0
def Lm(G: Nat, i: Nat, j: Nat) -> Real:
    return 0 if i < nF() else Lam(G, 0, 0, i, j)
def Pv(G: Nat, A: Nat, s: Nat, v: Nat, i: Nat, j: Nat) -> Real:
    return 0 if j < nF() or i < nF() else J3(G, A, s, i, v, j, v)
def Pot(G: Nat, A: Nat, t: Nat, i: Nat, j: Nat) -> Real:
    return Pv(G, A, ta(t), 0, i, j) + (Pv(G, A, tE(t), 4, i, j) + Pv(G, A, tE(t), 5, i, j) + Pv(G, A, tE(t), 6, i, j))

def o0() -> Nat: ...
def ng(A: Nat) -> Nat: ...
def nK() -> Nat: ...
def hk(a: Nat) -> Nat: ...
def nxm() -> Nat: ...
def nX(p: Nat) -> Nat: ...
def Xp(p: Nat, a: Nat) -> Nat: ...
def Xo(p: Nat) -> Nat: ...
def Xs(t: Nat) -> Real: ...
def Xva(t: Nat, a: Nat) -> Real: ...
def Xvb(t: Nat, a: Nat) -> Real: ...
def Xvc(t: Nat, a: Nat) -> Real: ...
def X0(p: Nat, a: Nat, t: Nat) -> Real:
    return Xs(t) * (Xva(t, Xo(p) + a) + 256 * (Xvb(t, Xo(p) + a) + 256 * Xvc(t, Xo(p) + a)))
def og(A: Nat) -> Nat:
    return o0() if A == 0 else o0() + ng(0)
@table(o0() + ng(0) + ng(1))
def rA(t: Nat) -> Nat:
    return 2 if t < o0() else (0 if t < o0() + ng(0) else 1)
def fs(r: Nat, A: Nat) -> Nat:
    return tb(iT(r, A)) if A < 2 else 0
@table(ninst(), 3, n2(), n2())
def Lam2(r: Nat, A: Nat, i: Nat, k: Nat) -> Real:
    return Lam(r, A % 2, fs(r, A), k, i)
@table(ninst(), n2(), o0() + ng(0) + ng(1))
def R2(r: Nat, i: Nat, t: Nat) -> Real:
    return sum(rT(r, t, m) * Lam2(r, rA(t), i, rk(t, m)) for m in range(rl(t))) if par(i) == rp(t) else 0
@table(ninst(), 3, n2(), n2())
def D2(r: Nat, A: Nat, i: Nat, k: Nat) -> Real:
    return Jee(r, A % 2, td(iT(r, A)) if A < 2 else 0, i, k) if k <= i else 0
@table(ninst(), o0() + ng(0) + ng(1), n2())
def TD2(r: Nat, t: Nat, k: Nat) -> Real:
    return sum(rT(r, t, m) * (D2(r, rA(t), rk(t, m), k) if k <= rk(t, m) else D2(r, rA(t), k, rk(t, m))) for m in range(rl(t)))
def GG(r: Nat, t: Nat, u: Nat) -> Real:
    return sum(rT(r, u, m) * TD2(r, t, rk(u, m)) for m in range(rl(u)))
@table(ninst(), o0(), o0())
def G2(r: Nat, t: Nat, u: Nat) -> Real:
    return GG(r, t, u)
assert nph() <= o0() and all(ss(s) < 3 for s in range(64)) and all(ss(ps(i)) < 2 for i in range(n2())) and all(hk(a) < n2() + nH() for a in range(nK())) and all(rk(t, m) < n2() and par(rk(t, m)) == rp(t) for t in range(o0() + ng(0) + ng(1)) for m in range(rl(t)))
assert all(iT(r, A) < ntype() and bA(tB(iT(r, A))) == A and psd(ng(A), lambda t, u: (1 if t == u else 0) - GG(r, og(A) + t, og(A) + u)) for r in range(ninst()) for A in range(2))
@table(ninst(), n2(), nph())
def BR2(r: Nat, i: Nat, t: Nat) -> Real:
    return sum(Bs(r, t, q) * R2(r, i, q) for q in range(nph()))
@table(ninst(), n2(), n2())
def M2(r: Nat, i: Nat, j: Nat) -> Real:
    return (Lm(r, i, j) - Pot(r, 0, iT(r, 0), i, j) - Pot(r, 1, iT(r, 1), i, j) + sum(BR2(r, i, t) * R2(r, j, t) for t in range(nph()))
        + sum(R2(r, i, og(0) + t) * R2(r, j, og(0) + t) for t in range(ng(0))) + sum(R2(r, i, og(1) + t) * R2(r, j, og(1) + t) for t in range(ng(1)))) if j <= i and par(i) == par(j) else 0
@table(npt(), 3, nH(), n2())
def LamH(p: Nat, A: Nat, j: Nat, k: Nat) -> Real:
    return Lam(ninst() + p, A % 2, fs(pI(p), A), k, n2() + j)
@table(npt(), nH(), o0() + ng(0) + ng(1))
def RH(p: Nat, j: Nat, t: Nat) -> Real:
    return sum(rT(pI(p), t, m) * LamH(p, rA(t), j, rk(t, m)) for m in range(rl(t))) if par(n2() + j) == rp(t) else 0
def RR(p: Nat, t: Nat, i: Nat) -> Real:
    return R2(pI(p), i, t) if i < n2() else RH(p, i - n2(), t)
@table(npt(), nH(), nph())
def BRH(p: Nat, j: Nat, t: Nat) -> Real:
    return sum(Bs(pI(p), t, q) * RH(p, j, q) for q in range(nph()))
@table(npt(), nH(), n2() + nH())
def NH(p: Nat, j: Nat, i: Nat) -> Real:
    return Lam(ninst() + p, 0, 0, n2() + j, i)
@table(npt(), nK(), nK())
def DH(p: Nat, a: Nat, b: Nat) -> Real:
    return Jee(ninst() + p, 2, td(pT(p)), hk(a), hk(b)) if b <= a else 0
@table(nK())
def hp(a: Nat) -> Nat:
    return par(hk(a))
@table(npt(), nK(), nK())
def UH(p: Nat, j: Nat, i: Nat) -> Real:
    return 0 if i < j or hp(i) != hp(j) else DH(p, i, j) * (1.00000001 if i == j else 1) - (sum(sum((UH(p, 7 * a + b, j) * UH(p, 7 * a + b, i) / UH(p, 7 * a + b, 7 * a + b) if 7 * a + b < j and hp(7 * a + b) == hp(j) else 0) for b in range(7)) for a in range(7)) + sum((UH(p, 49 + b, j) * UH(p, 49 + b, i) / UH(p, 49 + b, 49 + b) if 49 + b < j and hp(49 + b) == hp(j) else 0) for b in range(7)))
@table(npt(), nK(), nK())
def VH(p: Nat, t: Nat, k: Nat) -> Real:
    return 0 if t < k or hp(t) != hp(k) else ((1 if t == k else 0) - (sum(sum((UH(p, 7 * a + b, t) * VH(p, 7 * a + b, 7 * a + b) * VH(p, 7 * a + b, k) if 7 * a + b < t and k <= 7 * a + b and hp(7 * a + b) == hp(k) else 0) for b in range(7)) for a in range(7)) + sum((UH(p, 49 + b, t) * VH(p, 49 + b, 49 + b) * VH(p, 49 + b, k) if 49 + b < t and k <= 49 + b and hp(49 + b) == hp(k) else 0) for b in range(7)))) / sqrt(UH(p, t, t))
def TH(p: Nat, t: Nat, k: Nat) -> Real:
    return VH(p, t, k) if hp(k) == hp(t) else 0
@table(npt(), nK(), nK())
def TDH(p: Nat, t: Nat, b: Nat) -> Real:
    return sum(TH(p, t, a) * (DH(p, a, b) if b <= a else DH(p, b, a)) for a in range(t + 1)) if b <= t else 0
@table(npt(), n2() + nH(), nK())
def LH(p: Nat, i: Nat, a: Nat) -> Real:
    return Lam(ninst() + p, 2, tb(pT(p)), hk(a), i)
@table(npt(), n2() + nH(), nK())
def CH(p: Nat, i: Nat, t: Nat) -> Real:
    return sum(TH(p, t, a) * LH(p, i, a) for a in range(t + 1)) if par(i) == hp(t) else 0
@table(o0() + nH())
def bp(t: Nat) -> Nat:
    return rp(t) if t < o0() else par(n2() + (t - o0()))
@table(npt(), nxm(), o0() + nH())
def Xc(p: Nat, a: Nat, t: Nat) -> Real:
    return X0(p, a, t) if a < nX(p) and bp(t) == Xp(p, a) else 0
def RB(p: Nat, t: Nat, i: Nat) -> Real:
    return RR(p, t, i) if t < o0() else NH(p, t - o0(), i)
@table(npt(), n2() + nH(), nxm())
def XR(p: Nat, i: Nat, a: Nat) -> Real:
    return sum(Xc(p, a, t) * RB(p, t, i) for t in range(o0() + nH())) if a < nX(p) and par(i) == Xp(p, a) else 0
@table(npt(), nH(), n2() + nH())
def SE(p: Nat, j: Nat, k: Nat) -> Real:
    return Jee(ninst() + p, 0, 0, k, n2() + j)
@table(npt(), o0() + nH(), nH())
def GH(p: Nat, t: Nat, j: Nat) -> Real:
    return sum(rT(pI(p), t, m) * SE(p, j, rk(t, m)) for m in range(rl(t))) if t < o0() else SE(p, j, n2() + (t - o0()))
def GB(p: Nat, t: Nat, u: Nat) -> Real:
    return G2(pI(p), u, t) if t < o0() else GH(p, u, t - o0())
def Xn(p: Nat, a: Nat) -> Real:
    return sum((Xc(p, a, t) * (Xc(p, a, t) * GB(p, t, t) + 2 * sum(Xc(p, a, u) * GB(p, t, u) for u in range(t))) if bp(t) == Xp(p, a) else 0) for t in range(o0() + nH()))
def M3(p: Nat, i: Nat, j: Nat) -> Real:
    return (NH(p, i - n2(), j) - Pot(ninst() + p, 0, iT(pI(p), 0), i, j) - Pot(ninst() + p, 1, iT(pI(p), 1), i, j) + sum(BRH(p, i - n2(), t) * RR(p, t, j) for t in range(nph()))
        + sum(RR(p, og(0) + t, i) * RR(p, og(0) + t, j) for t in range(ng(0))) + sum(RR(p, og(1) + t, i) * RR(p, og(1) + t, j) for t in range(ng(1))))
def MM(p: Nat, i: Nat, j: Nat) -> Real:
    return (M2(pI(p), i, j) if i < n2() else M3(p, i, j)) - Pot(ninst() + p, 2, pT(p), i, j) + sum(CH(p, i, t) * CH(p, j, t) for t in range(nK())) + sum(XR(p, i, a) * XR(p, j, a) for a in range(nX(p)))
assert all(pI(p) < ninst() and pT(p) < ntype() and bA(tB(pT(p))) == 2
    and all(wx(gw(ninst() + p, 2), A) == 0 for A in range(3)) and all(wx(gw(pI(p), k), A) == wx(gw(ninst() + p, k), A) for k in range(3) for A in range(2))
    and wx(gw(ninst() + p, 0), 0) == 0 and wx(gw(ninst() + p, 0), 1) == iR(pI(p)) and wx(gw(ninst() + p, 0), 2) == px(p)
    and wx(gw(ninst() + p, 1), 0) == 0 and wx(gw(ninst() + p, 1), 1) == 0 and wx(gw(ninst() + p, 1), 2) == py(p)
    and ts(pT(p)) + 2 * tsm(pT(p)) + (ts(iT(pI(p), 0)) + 2 * tsm(iT(pI(p), 0))) + (ts(iT(pI(p), 1)) + 2 * tsm(iT(pI(p), 1))) <= 1
    and pc(p) <= iC(pI(p)) - 2 * sum(Xn(p, a) for a in range(nX(p)))
    and psd(nK(), lambda t, u: (1 if t == u else 2) * ((1 if t == u else 0) - sum(TH(p, u, b) * TDH(p, t, b) for b in range(u + 1))) if u <= t else 0)
    and psd(n2() + nH(), lambda i, j: (1 if i == j else 2) * MM(p, i, j) if j <= i and par(i) == par(j) else 0) for p in range(npt()))

def Qn() -> Nat: ...
def Qi(i: Nat, j: Nat) -> Nat: ...
def Qva(r: Nat, u: Nat, k: Nat) -> Real: ...
def Qvb(r: Nat, u: Nat, k: Nat) -> Real: ...
def Qvc(r: Nat, u: Nat, k: Nat) -> Real: ...
@table(ninst(), 2, Qn())
def Qv(r: Nat, u: Nat, k: Nat) -> Real:
    return 0.0000002 * (Qva(r, u, k) + 256 * (Qvb(r, u, k) + 256 * Qvc(r, u, k)))
def Qm(r: Nat, i: Nat, j: Nat) -> Real:
    return Qv(r, 0, Qi(i, j))
def Gm(r: Nat, i: Nat, j: Nat) -> Real:
    return Qv(r, 1, Qi(i, j))
def nd() -> Nat: ...
def df(d: Nat) -> Nat: ...
def dh(d: Nat) -> Nat: ...
def dd(i: Nat, j: Nat, k: Nat) -> Nat: ...
def kn(c: Nat) -> Nat: ...
def kl(c: Nat, m: Nat) -> Nat: ...
def kc(i: Nat) -> Nat: ...
def kp(i: Nat) -> Nat: ...
def ec1(t: Nat, p: Real, a0: Real, a1: Real, b0: Real, b1: Real) -> Real:
    return a0 * b0 + a1 * b1 / (2 * p) if t == 0 else (-(a0 * b1 + a1 * b0) / (2 * p) if t == 1 else a1 * b1 / (4 * p * p))
def ec(t: Nat, i: Nat, j: Nat, a: Real, b: Real, X: Real) -> Real:
    return exp(-(a * b / (a + b)) * X ** 2) * ec1(t, a + b, 1 if i == 0 else -2 * a * b / (a + b) * X, 0 if i == 0 else -2 * a, 1 if j == 0 else 2 * a * b / (a + b) * X, 0 if j == 0 else -2 * b)
@table(nw0(), nd(), 3)
def dE(w: Nat, d: Nat, t: Nat) -> Real:
    return ec(t, df(d) % 6, dh(d) % 6, sa(df(d) // 6), sa(dh(d) // 6), wx(w, ss(df(d) // 6)) - wx(w, ss(dh(d) // 6)))
@table(nd())
def dA(d: Nat) -> Real:
    return sa(df(d) // 6) + sa(dh(d) // 6)
@table(nd())
def dN(d: Nat) -> Nat:
    return df(d) % 6 + dh(d) % 6 + 1
@table(nw0(), nd())
def dP(w: Nat, d: Nat) -> Real:
    return (sa(df(d) // 6) * wx(w, ss(df(d) // 6)) + sa(dh(d) // 6) * wx(w, ss(dh(d) // 6))) / dA(d)
def K1c(w: Nat, d: Nat, e: Nat, g: Real, x: Real) -> Real:
    return sum(dE(w, d, t) * sum(dE(w, e, s) * he2(t, s, -x, -g, x, -g, g) for s in range(dN(e))) for t in range(dN(d)))
def K1b(w: Nat, d: Nat, e: Nat, g: Real, X: Real) -> Real:
    return exp(-(g * X * X) / 2) * K1c(w, d, e, g, g * X)
def K1a(w: Nat, d: Nat, e: Nat, u: Real) -> Real:
    return sqrt(pi / (u + dA(e))) * K1b(w, d, e, 2 * u * dA(e) / (u + dA(e)), dP(w, d) - dP(w, e))
def K1g(w: Nat, d: Nat, e: Nat, g: Real) -> Real:
    return sqrt(pi / (dA(d) + g)) * K1a(w, d, e, dA(d) * g / (dA(d) + g))
@table(nw0(), nd(), nd(), gl(Ys()))
def K1(w: Nat, d: Nat, e: Nat, m: Nat) -> Real:
    return K1g(w, d, e, ga(Ys(), m) - Yg())
@table(ninst(), nF(), nF(), nF(), nF())
def Y0(r: Nat, i: Nat, j: Nat, k: Nat, l: Nat) -> Real:
    return sum(gc(Ys(), m) * (K1(gw(r, 0), dd(i, j, 0), dd(k, l, 0), m) * K1(gw(r, 1), dd(i, j, 1), dd(k, l, 1), m) * K1(gw(r, 2), dd(i, j, 2), dd(k, l, 2), m)) for m in range(gl(Ys()))) if j <= i and l <= k else 0
def Y0s(r: Nat, i: Nat, j: Nat, k: Nat, l: Nat) -> Real:
    return Y0(r, i, j, k, l) if j <= i else Y0(r, j, i, k, l)
@table(ninst(), nph(), nph(), nF(), nF())
def Y1(r: Nat, p: Nat, q: Nat, k: Nat, l: Nat) -> Real:
    return sum(rT(r, p, m) * sum(rT(r, q, n) * Y0s(r, rk(p, m), rk(q, n), k, l) for n in range(rl(q))) for m in range(rl(p))) if q <= p and l <= k else 0
def Y1s(r: Nat, p: Nat, q: Nat, k: Nat, l: Nat) -> Real:
    return Y1(r, p, q, k, l) if l <= k else Y1(r, p, q, l, k)
def Y2(r: Nat, p: Nat, q: Nat, s: Nat, t: Nat) -> Real:
    return sum(rT(r, s, m) * sum(rT(r, t, n) * Y1s(r, p, q, rk(s, m), rk(t, n)) for n in range(rl(t))) for m in range(rl(s)))
@table(ninst(), nph(), nph(), nph(), nph())
def Y3(r: Nat, p: Nat, q: Nat, s: Nat, t: Nat) -> Real:
    return Y2(r, p, q, s, t) if q <= p and t <= s else 0
def Y4(r: Nat, p: Nat, q: Nat, s: Nat, t: Nat) -> Real:
    return Y3(r, p, q, s, t) if t <= s else Y3(r, p, q, t, s)
def Y5(r: Nat, p: Nat, q: Nat, s: Nat, t: Nat) -> Real:
    return Y4(r, p, q, s, t) if q <= p else Y4(r, q, p, s, t)
def YM(r: Nat, i: Nat, j: Nat) -> Real:
    return Y5(r, i // nph(), j // nph(), i % nph(), j % nph())
def Ww(r: Nat, i: Nat, j: Nat) -> Real:
    return 2 * (Qm(r, i, j) + Gm(r, j // nph() * nph() + i // nph(), i % nph() * nph() + j % nph()))
@table(ninst(), nph() * nph(), kn(0))
def Yb(r: Nat, i: Nat, m: Nat) -> Real:
    return YM(r, kl(kc(i), m), i) + (0.000001 if m == kp(i) else 0) if m < kn(kc(i)) else 0
@table(ninst(), nph() * nph(), kn(0))
def Wb(r: Nat, i: Nat, m: Nat) -> Real:
    return Ww(r, i, kl(kc(i), m)) if m < kn(kc(i)) else 0
def WYd(r: Nat, i: Nat, j: Nat, n: Nat) -> Real:
    return sum(Wb(r, i, k) * Yb(r, j, k) for k in range(n))
@table(ninst(), nph() * nph(), kn(0))
def WYb(r: Nat, j: Nat, m: Nat) -> Real:
    return WYd(r, kl(kc(j), m), j, kn(kc(j))) if m < kn(kc(j)) else 0
def YWY(r: Nat, i: Nat, j: Nat, n: Nat) -> Real:
    return sum(Yb(r, i, k) * WYb(r, j, k) for k in range(n))
assert 0 <= Yg() and 0 < nph() and all(Yg() < sa(ps(i)) and all(pl(i, k) < 2 and all((df(dd(i, j, k)) == pf(i, 0, k) and dh(dd(i, j, k)) == pf(j, 0, k)) or (df(dd(i, j, k)) == pf(j, 0, k) and dh(dd(i, j, k)) == pf(i, 0, k)) for j in range(nF())) for k in range(3)) for i in range(nF())) and all(all(rk(p, m) < nF() for m in range(rl(p))) for p in range(nph()))
assert all(kc(i) < 4 and kp(i) < kn(kc(i)) and kl(kc(i), kp(i)) == i for i in range(nph() * nph())) and all(all(kl(c, m) < nph() * nph() and kc(kl(c, m)) == c and kp(kl(c, m)) == m for m in range(kn(c))) for c in range(4))
assert all(psd(nph() * nph(), lambda i, j: Qm(r, i, j)) and psd(nph() * nph() + 1, lambda i, j: Gm(r, i, j))
    and psd(nph(), lambda p, q: (1 if p == q else 0) - sum(rT(r, p, m) * sum(rT(r, q, n) * J3(r, 0, 0, rk(p, m), 0, rk(q, n), 0) for n in range(rl(q))) for m in range(rl(p))))
    and psd(nph(), lambda x, y: (sum(2 * Qm(r, p * nph() + x, p * nph() + y) + 2 * Qm(r, x * nph() + p, y * nph() + p) - Qm(r, p * nph() + x, y * nph() + p) - Qm(r, x * nph() + p, p * nph() + y) - Gm(r, p * nph() + x, p * nph() + y) for p in range(nph())) - Gm(r, x * nph() + y, nph() * nph()) - Gm(r, nph() * nph(), x * nph() + y)) - Bs(r, x, y))
    and iC(r) <= -(sum(sum(4 * Qm(r, p * nph() + q, p * nph() + q) - 2 * Qm(r, p * nph() + q, q * nph() + p) for q in range(nph())) for p in range(nph())) + Gm(r, nph() * nph(), nph() * nph()))
    and all(all(kc(i) == kc(j) or (YM(r, i, j) == 0 and Ww(r, i, j) == 0) for j in range(nph() * nph())) for i in range(nph() * nph()))
    and all(psd(kn(c), lambda a, b: Yb(r, kl(c, b), a) - YWY(r, kl(c, a), kl(c, b), kn(c)) - (0.0000001 if a == b else 0)) for c in range(4)) for r in range(ninst()))

def un() -> Nat: ...
def ua0(p: Nat) -> Real: ...
def uX(p: Nat, k: Nat) -> Real: ...
def uR(a: Nat, k: Nat) -> Real: ...
def uC(s: Nat, i: Nat, p: Nat) -> Real: ...
def Eup() -> Real: ...
def ua(p: Nat) -> Real:
    return max(ua0(p), 0.001)
def uo(p: Nat, q: Nat, k: Nat) -> Real:
    return qm_overlap(ua(p), uX(p, k), 0, ua(q), uX(q, k), 0)
def us(p: Nat, q: Nat, k: Nat) -> Real:
    return qm_slopes(ua(p), uX(p, k), 0, ua(q), uX(q, k), 0)
@table(un(), un())
def uS(p: Nat, q: Nat) -> Real:
    return uo(p, q, 0) * uo(p, q, 1) * uo(p, q, 2)
@table(un(), un())
def uA(p: Nat, q: Nat) -> Real:
    return ua(p) + ua(q)
@table(un(), un(), 3)
def uP(p: Nat, q: Nat, k: Nat) -> Real:
    return (ua(p) * uX(p, k) + ua(q) * uX(q, k)) / uA(p, q)
@table(un(), un())
def uK(p: Nat, q: Nat) -> Real:
    return exp(-(ua(p) * ua(q) / uA(p, q)) * sum((uX(p, k) - uX(q, k)) ** 2 for k in range(3)))
def uN(p: Nat, q: Nat, a: Nat) -> Real:
    return uK(p, q) * (2 * pi / uA(p, q) * boys(0, uA(p, q) * sum((uP(p, q, k) - uR(a, k)) ** 2 for k in range(3))))
@table(un(), un())
def uH(p: Nat, q: Nat) -> Real:
    return (us(p, q, 0) * uo(p, q, 1) * uo(p, q, 2) + uo(p, q, 0) * us(p, q, 1) * uo(p, q, 2) + uo(p, q, 0) * uo(p, q, 1) * us(p, q, 2)) / 2 - (5 * uN(p, q, 0) + 3 * uN(p, q, 1) + uN(p, q, 2))
def uG(p: Nat, q: Nat, r: Nat, s: Nat) -> Real:
    return uK(p, q) * uK(r, s) * (2 * pi ** 2 * sqrt(pi / (uA(p, q) + uA(r, s))) / (uA(p, q) * uA(r, s)) * boys(0, uA(p, q) * uA(r, s) / (uA(p, q) + uA(r, s)) * sum((uP(p, q, k) - uP(r, s, k)) ** 2 for k in range(3))))
def uDist(a: Nat, b: Nat) -> Real:
    return sqrt(sum((uR(a, k) - uR(b, k)) ** 2 for k in range(3)))
def uc() -> Real:
    return 15 / uDist(0, 1) + 5 / uDist(0, 2) + 3 / uDist(1, 2)
def um() -> Nat: ...
@table(2, um(), um())
def uW(s: Nat, i: Nat, j: Nat) -> Real:
    return sum(uC(s, j, p) * sum(uS(p, q) * uC(s, i, q) for q in range(un())) for p in range(un())) - sum(uW(s, k, j) * uW(s, k, i) / uW(s, k, k) for k in range(i))
@table(2, um(), un())
def uU(s: Nat, i: Nat, p: Nat) -> Real:
    return (uC(s, i, p) - sum(uW(s, k, i) / sqrt(uW(s, k, k)) * uU(s, k, p) for k in range(i))) / sqrt(uW(s, i, i))
assert 0 < uDist(0, 1) and 0 < uDist(0, 2) and 0 < uDist(1, 2) and all(all(0 < uW(s, i, i) for i in range(um())) for s in range(2))

@table(2, un(), un())
def uQ(s: Nat, p: Nat, q: Nat) -> Real:
    return sum(uU(s, i, p) * uU(s, i, q) for i in range(5))
@table(un(), un())
def uJ(p: Nat, q: Nat) -> Real:
    return sum(sum(((uQ(0, p, q) + uQ(1, p, q)) * (uQ(0, r, s) + uQ(1, r, s)) - uQ(0, p, s) * uQ(0, q, r) - uQ(1, p, s) * uQ(1, q, r)) * uG(p, q, r, s) for s in range(un())) for r in range(un()))
assert um() == 5 and uc() + sum(sum((uQ(0, p, q) + uQ(1, p, q)) * uH(p, q) for q in range(un())) for p in range(un())) + sum(sum(uJ(p, q) for q in range(un())) for p in range(un())) / 2 < Eup()

assert -40.5464 <= Elow() and Eup() <= -32.5627
```

The certificate's arrays, by value or by size: un = 45; ua0: 45; uX: 45 × 3; uR = [[0.0, 0.0, 0.0], [4.2, 0.0, 0.0], [-2.27, 0.0, 0.0]]; uC: 2 × 5 × 45; um = 5; Eup = -32.56398385571619; gx: 188; gl: 221; gi: 221 × 21; gc: 221 × 21; gn: 221 × 21; wx: 531 × 3; gw: 5301 × 3; nw0 = 9; pI: 5291; oI: 7769; bA = [2, 2, 2, 2, 2, 2, 0, 1, 1, 0]; bV = [1, 6, 26, 50, 70, 78, 110, 117, 1, 1]; bG = [1, 7, 27, 51, 71, 79, 111, 118, 1, 1]; bga: 10; bm: 10; bz = [0.0, 1.0, 1.0, 1.0, 1.0, 1.0, 1.000300000001, 1.000300000001, 0.0, 0.0]; bVc = [1, 8, 28, 52, 72, 80, 1, 1, 1, 1]; bmc: 10; bd: 10; eO = [5, 13, 33, 57, 77, 85, 116, 123]; eA = [2, 2, 2, 2, 2, 2, 0, 1]; en: 8 × 5; es: 8 × 5 × 11; eT: 8 × 5 × 11 × 11; ex: 8 × 901; tB: 49; tV: 49; ta: 49; tb: 49; td: 49; tE: 49; tO: 49; ts: 49; tsm: 49; tm: 49; tdB: 49; tdL: 49; trc: 49; tTl: 49; pT: 5291; px: 5291; py: 5291; pc: 5291; nX: 5291; Xp: 5291 × 22; Xo: 5291; oK: 7769; oB: 7769; oP: 7769 × 2 × 2; oL: 7769 × 2; ox: 7769 × 2; oy: 7769 × 2; uT = [0.49092309292208414, 0.4028086690349348, 0.3570349462414824, 0.46894145533403936]; uL = [3.1999989999999996, 3.899998999999999, 4.399998999999999, 3.349998999999999]; ud: 4 × 3; ue: 4 × 3; iR = [0.145, 0.55, 1.15, 1.98, 3.33, 5.67, 9.7, 50.0, 50.0, 50.0]; iT = [[22, 23], [22, 23], [22, 23], [22, 23], [22, 23], [22, 23], [22, 23], [22, 47], [48, 23], [48, 47]]; iz: 10 × 2; iE: 10; iP = [0, 481, 1120, 1727, 2288, 3012, 3762, 4488, 4908, 5290]; iK = [690, 1635, 2542, 3381, 4458, 5555, 6600, 7207, 7768, 7768]; iJ = [0, 1, 1, 1, 2, 2, 1, 2, 2, 0]; rT: 10 × 192 × 105; Bs0: 10 × 28 × 28; iC: 10; Qva: 10 × 2 × 93970; Qvb: 10 × 2 × 93970; Qvc: 10 × 2 × 93970; Xva: 80 × 23728; Xvb: 80 × 23728; Xvc: 80 × 23728; kf: 11 × 147456; ….

## Proof

Comments that start with `-->` or `/->` are Lean's own output: what is new in the first goal and its hypotheses before the next tactic, apart from very long entries. In them, … is a subterm that hasn't changed since that goal or hypothesis was last shown.

```lean
-- Left out here: 1253 repetitive declarations (Config, unit, unitOf, …, orbitals_of_gramSchmidt).
section
noncomputable section
open MeasureTheory Finset QM Numerics
namespace LB

structure Cut (J : Space → ℝ) : Prop where
  smooth : ContDiff ℝ (⊤ : ℕ∞) J
  le : ∀ x, J x ^ 2 ≤ 1

structure Rep (W : ℝ → ℝ) : Prop where
  meas : Measurable W
  nonneg : ∀ r, 0 ≤ r → 0 ≤ W r
  le : ∀ r, 0 ≤ r → W r ≤ 1 / r

def q1 (k v u : Space → ℝ) : ℝ := (∫ y, k y * gradSq u y) + ∫ y, v y * u y ^ 2
def qN (k v J : Space → ℝ) (ψ : Config 10 → ℝ) (i : Fin 10) : ℝ :=
  (∫ x, k (x i) * gradSqOf i (fun x => J (x i) * ψ x) x) + ∫ x, v (x i) * (J (x i) * ψ x) ^ 2
def pN (W : ℝ → ℝ) (J : Space → ℝ) (ψ : Config 10 → ℝ) (i j : Fin 10) : ℝ :=
  ∫ x, W ‖x i - x j‖ * (J (x i) * (J (x j) * ψ x)) ^ 2

structure Good (W : ℝ → ℝ) (k v : Space → ℝ) (c : ℝ) : Prop where
  wk : Weight k
  wv : Weight v
  le : ∀ J, Cut J → ∀ ψ : Config 10 → ℝ, Test ψ → Pauli 5 ψ → ∫ x, ψ x ^ 2 = 1 →
    c ≤ ∑ i, qN k v J ψ i + ∑ i, ∑ j ∈ Iio i, pN W J ψ i j

variable {W : ℝ → ℝ} {k v J : Space → ℝ} {ψ : Config 10 → ℝ} {c : ℝ}

theorem Cut.testN (hJ : Cut J) (hψ : Test ψ) (i : Fin 10) : Test fun x => J (x i) * ψ x :=
  ⟨(hJ.smooth.comp (contDiff_apply ℝ Space i)).mul hψ.smooth, hψ.compact.mul_left⟩
theorem Cut.test (hJ : Cut J) {u : Space → ℝ} (hψ : Test u) : Test fun x => J x * u x :=
  ⟨hJ.smooth.mul hψ.smooth, hψ.compact.mul_left⟩

theorem weight_le {E : Type*} [NormedAddCommGroup E] [MeasureSpace E] [BorelSpace E] {f g : E → ℝ}
    (hg : Weight g) (hf : Measurable f) (h : ∀ x, |f x| ≤ |g x|) : Weight f := by
  obtain ⟨n, hn⟩ := hg
  --> n : ℕ;  hn : Integrable (fun x => g x / (1 + ‖x‖) ^ n) volume
  refine ⟨n, hn.mono (Measurable.aestronglyMeasurable (by fun_prop)) (ae_of_all _ fun x => ?_)⟩
  --> x : E  ⊢ ‖f x / (1 + ‖x‖) ^ n‖ ≤ ‖g x / (1 + ‖x‖) ^ n‖
  simp only [norm_div]
  --> ⊢ ‖f x‖ / ‖(1 + ‖x‖) ^ n‖ ≤ ‖g x‖ / ‖(1 + ‖x‖) ^ n‖
  gcongr
  --> ⊢ ‖f x‖ ≤ ‖g x‖
  exact h x

theorem Rep.weight (hW : Rep W) {N : ℕ} (i j : Fin N) : Weight fun x : Config N => W ‖x i - x j‖ := by
  refine weight_le (g := fun x : Config N => 1 / ‖x i - x j‖) (by fun_prop) (hW.meas.comp (by fun_prop)) fun x => ?_
  --> x : Config N  ⊢ |W ‖x i - x j‖| ≤ |1 / ‖x i - x j‖|
  exact abs_le_abs_of_nonneg (hW.nonneg _ (norm_nonneg _)) (hW.le _ (norm_nonneg _))

theorem Rep.weight1 (hW : Rep W) (c : Space) : Weight fun x : Space => W ‖x - c‖ := by
  refine weight_le (g := fun x : Space => 1 / ‖x - c‖) (by fun_prop) (hW.meas.comp (by fun_prop)) fun x => ?_
  --> x : Space  ⊢ |W ‖x - c‖| ≤ |1 / ‖x - c‖|
  exact abs_le_abs_of_nonneg (hW.nonneg _ (norm_nonneg _)) (hW.le _ (norm_nonneg _))

theorem lifts_q (hk : Weight k) (hv : Weight v) (hJ : Cut J) (hψ : Test ψ) (i : Fin 10) :
    (Slice.one i).Lifts ψ (fun u => q1 k v fun y => J y * u y) (qN k v J ψ i) := by
  have := (lifts_gradSq (hJ.testN hψ i) i hk).add ((Slice.one i).lifts_mean (hJ.testN hψ i).rapid hv)
  --> this : (Slice.one i).Lifts (fun x => J (x i) * ψ x) (fun u => (∫ (y : Space), k y * gradSq u y) + ∫ (y : Space), v y * u y ^ 2) ((∫ (x : Config 10), k (x i) * gradSqOf i (fun x => J (x i) * ψ x) x) + ∫ (x : Config 10), v ((Slice.one i).get x) * (J (x i) * ψ x) ^ 2)
  simpa only [Slice.Lifts, q1, qN, Slice.one_put, Function.update_self, Slice.one_get] using this

theorem Good.weaken {c'} (h : Good W k v c) (hc : c' ≤ c) : Good W k v c' :=
  ⟨h.wk, h.wv, fun J a ψ b d e => hc.trans (h.le J a ψ b d e)⟩

theorem Good.comb {ι : Type} (s : Finset ι) (l : ι → ℝ) (K V : ι → Space → ℝ) (C : ι → ℝ)
    (hk : Weight k) (hv : Weight v) (h0 : ∀ a ∈ s, 0 ≤ l a) (h1 : ∑ a ∈ s, l a = 1)
    (hG : ∀ a ∈ s, Good W (K a) (V a) (C a))
    (h : ∀ u, Test u → ∑ a ∈ s, l a * q1 (K a) (V a) u ≤ q1 k v u) : Good W k v (∑ a ∈ s, l a * C a) := by
  refine ⟨hk, hv, fun J hJ ψ hψ hP hn => ?_⟩
  --> J : Space → ℝ;  hJ : Cut J;  ψ : Config 10 → ℝ;  hψ : Test ψ;  hP : Pauli 5 ψ
  --> hn : ∫ (x : Config 10), ψ x ^ 2 = 1
  --> ⊢ ∑ a ∈ s, l a * C a ≤ ∑ i, qN k v J ψ i + ∑ i, ∑ j < i, pN W J ψ i j
  have A (i) : ∑ a ∈ s, l a * qN (K a) (V a) J ψ i ≤ qN k v J ψ i :=
    (Slice.Lifts.sum s fun a ha => (lifts_q (hG a ha).wk (hG a ha).wv hJ hψ i).const_mul (l a)).le
      (lifts_q hk hv hJ hψ i) fun x => h _ (hJ.test (Slice.test _ hψ x))
  refine (sum_le_sum fun a ha => mul_le_mul_of_nonneg_left ((hG a ha).le J hJ ψ hψ hP hn) (h0 a ha)).trans ?_
  --> ⊢ ∑ i ∈ s, l i * (∑ i_1, qN (K i) (V i) J ψ i_1 + ∑ i, ∑ j < i, pN W J ψ i j) ≤ …
  simp only [mul_add, sum_add_distrib]
  --> ⊢ ∑ x ∈ s, l x * ∑ i, qN (K x) (V x) J ψ i + ∑ x ∈ s, l x * ∑ i, ∑ j < i, pN W J ψ i j ≤ …
  rw [← sum_mul, h1, one_mul]
  --> ⊢ … + ∑ i, ∑ j < i, pN W J ψ i j ≤ …
  simp only [mul_sum]
  --> ⊢ ∑ x ∈ s, ∑ i, l x * qN (K x) (V x) J ψ i + ∑ i, ∑ j < i, pN W J ψ i j ≤ …
  rw [sum_comm]
  --> ⊢ ∑ y, ∑ x ∈ s, l x * qN (K x) (V x) J ψ y + ∑ i, ∑ j < i, pN W J ψ i j ≤ …
  gcongr with i
  --> i : Fin 10;  a✝ : i ∈ univ  ⊢ ∑ x ∈ s, l x * qN (K x) (V x) J ψ i ≤ qN k v J ψ i
  exact A i

theorem Good.mono {k' v' : Space → ℝ} (hG : Good W k' v' c) (hk : Weight k) (hv : Weight v)
    (h : ∀ u, Test u → q1 k' v' u ≤ q1 k v u) : Good W k v c := by
  simpa using Good.comb (univ : Finset Unit) (fun _ => 1) (fun _ => k') (fun _ => v') (fun _ => c) hk hv
    (by simp) (by simp) (fun _ _ => hG) (by simpa using h)

theorem Cut.mul {A : Space → ℝ} (hA : Cut A) (hJ : Cut J) : Cut fun x => A x * J x :=
  ⟨hA.smooth.mul hJ.smooth, fun x => by rw [mul_pow]; /-> ⊢ A x ^ 2 * J x ^ 2 ≤ 1 -/ exact mul_le_one₀ (hA.le x) (sq_nonneg _) (hJ.le x)⟩

theorem Good.glue {k₁ v₁ k₂ v₂ A B : Space → ℝ} {c₁ c₂ e : ℝ} (hW : Rep W) (h₁ : Good W k₁ v₁ c₁)
    (h₂ : Good W k₂ v₂ c₂) (hk : Weight k) (hv : Weight v) (hA : Cut A) (hB : Cut B)
    (hAB : ∀ x, A x ^ 2 + B x ^ 2 = 1)
    (h : ∀ u, Test u → (q1 k₁ v₁ fun x => A x * u x) + (q1 k₂ v₂ fun x => B x * u x) ≤ q1 k v u + e * ∫ x, u x ^ 2)
    (he : 0 ≤ e) : Good W k v (c₁ + c₂ - 10 * e) := by
  refine ⟨hk, hv, fun J hJ ψ hψ hP hn => ?_⟩
  --> J : Space → ℝ;  hJ : Cut J;  ψ : Config 10 → ℝ;  hψ : Test ψ;  hP : Pauli 5 ψ
  --> hn : ∫ (x : Config 10), ψ x ^ 2 = 1
  --> ⊢ c₁ + c₂ - 10 * e ≤ ∑ i, qN k v J ψ i + ∑ i, ∑ j < i, pN W J ψ i j
  have a := h₁.le _ (hA.mul hJ) ψ hψ hP hn
  --> a : c₁ ≤ ∑ i, qN k₁ v₁ (fun x => A x * J x) ψ i + ∑ i, ∑ j < i, pN W (fun x => A x * J x) ψ i j
  have b := h₂.le _ (hB.mul hJ) ψ hψ hP hn
  --> b : c₂ ≤ ∑ i, qN k₂ v₂ (fun x => B x * J x) ψ i + ∑ i, ∑ j < i, pN W (fun x => B x * J x) ψ i j
  have X (i) := ((lifts_q h₁.wk h₁.wv (hA.mul hJ) hψ i).add (lifts_q h₂.wk h₂.wv (hB.mul hJ) hψ i)).le
    ((lifts_q hk hv hJ hψ i).add (((Slice.one i).lifts_sq hψ.rapid).const_mul e)) fun x => by
      --> i : Fin 10;  x : Config 10
      --> ⊢ ((q1 k₁ v₁ fun y => A y * J y * (fun y => ψ ((Slice.one i).put x y)) y) + q1 k₂ v₂ fun y => B y * J y * (fun y => ψ ((Slice.one i).put x y)) y) ≤ (q1 k v fun y => J y * (fun y => ψ ((Slice.one i).put x y)) y) + e * ∫ (y : Space), (fun y => ψ ((Slice.one i).put x y)) y ^ 2
      have hu := Slice.test (Slice.one i) hψ x
      --> hu : Test fun y => ψ ((Slice.one i).put x y)
      simp only [mul_assoc]
      --> ⊢ ((q1 k₁ v₁ fun y => A y * (J y * ψ ((Slice.one i).put x y))) + q1 k₂ v₂ fun y => B y * (J y * ψ ((Slice.one i).put x y))) ≤ (q1 k v fun y => J y * ψ ((Slice.one i).put x y)) + e * ∫ (y : Space), ψ ((Slice.one i).put x y) ^ 2
      refine (h _ (hJ.test hu)).trans (add_le_add le_rfl (mul_le_mul_of_nonneg_left ?_ he))
      --> ⊢ ∫ (x_1 : Space), (J x_1 * ψ ((Slice.one i).put x x_1)) ^ 2 ≤ ∫ (y : Space), ψ ((Slice.one i).put x y) ^ 2
      refine integral_mono_of_nonneg (ae_of_all _ fun y => sq_nonneg _) hu.rapid.memLp.integrable_sq (ae_of_all _ fun y => ?_)
      --> y : Space
      --> ⊢ (fun x_1 => (J x_1 * ψ ((Slice.one i).put x x_1)) ^ 2) y ≤ (fun y => ψ ((Slice.one i).put x y) ^ 2) y
      simp only [mul_pow]
      --> ⊢ J y ^ 2 * ψ ((Slice.one i).put x y) ^ 2 ≤ ψ ((Slice.one i).put x y) ^ 2
      exact mul_le_of_le_one_left (sq_nonneg _) (hJ.le y)
  --> X : ∀ (i : Fin 10), qN k₁ v₁ (fun x => A x * J x) ψ i + qN k₂ v₂ (fun x => B x * J x) ψ i ≤ qN k v J ψ i + e * ∫ (x : Config 10), ψ x ^ 2
  have I {J} (hJ : Cut J) (i j) : Integrable fun x : Config 10 => W ‖x i - x j‖ * (J (x i) * (J (x j) * ψ x)) ^ 2 := by
    have : ∀ w f : Config 10 → ℝ, Weight w → Test f → Integrable fun x => w x * f x ^ 2 := fun w f _ _ => by fun_prop
    exact this _ _ (hW.weight i j) (hJ.testN (hJ.testN hψ j) i)
  have Y (i j) : pN W (fun x => A x * J x) ψ i j + pN W (fun x => B x * J x) ψ i j ≤ pN W J ψ i j := by
    unfold pN
    --> ⊢ (∫ (x : Config 10), W ‖x i - x j‖ * ((fun x => A x * J x) (x i) * ((fun x => A x * J x) (x j) * ψ x)) ^ 2) + ∫ (x : Config 10), W ‖x i - x j‖ * ((fun x => B x * J x) (x i) * ((fun x => B x * J x) (x j) * ψ x)) ^ 2 ≤ ∫ (x : Config 10), W ‖x i - x j‖ * (J (x i) * (J (x j) * ψ x)) ^ 2
    rw [← integral_add (I (hA.mul hJ) i j) (I (hB.mul hJ) i j)]
    --> ⊢ ∫ (a : Config 10), W ‖a i - a j‖ * (A (a i) * J (a i) * (A (a j) * J (a j) * ψ a)) ^ 2 + W ‖a i - a j‖ * (B (a i) * J (a i) * (B (a j) * J (a j) * ψ a)) ^ 2 ≤ …
    refine integral_mono ((I (hA.mul hJ) i j).add (I (hB.mul hJ) i j)) (I hJ i j) fun x => ?_
    --> x : Config 10
    --> ⊢ W ‖x i - x j‖ * (A (x i) * J (x i) * (A (x j) * J (x j) * ψ x)) ^ 2 + W ‖x i - x j‖ * (B (x i) * J (x i) * (B (x j) * J (x j) * ψ x)) ^ 2 ≤ …
    have : A (x i) ^ 2 * A (x j) ^ 2 + B (x i) ^ 2 * B (x j) ^ 2 ≤ 1 := by
      nlinarith [hAB (x i), hA.le (x j), hB.le (x j), sq_nonneg (A (x i)), sq_nonneg (B (x i))]
    have := mul_le_mul_of_nonneg_left this (mul_nonneg (hW.nonneg _ (norm_nonneg (x i - x j))) (sq_nonneg (J (x i) * (J (x j) * ψ x))))
    --> this : W ‖x i - x j‖ * (J (x i) * (J (x j) * ψ x)) ^ 2 * (A (x i) ^ 2 * A (x j) ^ 2 + B (x i) ^ 2 * B (x j) ^ 2) ≤ W ‖x i - x j‖ * (J (x i) * (J (x j) * ψ x)) ^ 2 * 1
    dsimp only
    linarith
  have X' := sum_le_sum fun i (_ : i ∈ univ) => X i
  --> X' : ∑ i, (qN k₁ v₁ (fun x => A x * J x) ψ i + qN k₂ v₂ (fun x => B x * J x) ψ i) ≤ ∑ i, (qN k v J ψ i + e * ∫ (x : Config 10), ψ x ^ 2)
  have Y' := sum_le_sum fun i (_ : i ∈ univ) => sum_le_sum fun j (_ : j ∈ Iio i) => Y i j
  --> Y' : ∑ i, ∑ i_1 < i, (pN W (fun x => A x * J x) ψ i i_1 + pN W (fun x => B x * J x) ψ i i_1) ≤ ∑ i, ∑ i_1 < i, pN W J ψ i i_1
  simp only [sum_add_distrib, hn, sum_const, card_univ, Fintype.card_fin, nsmul_eq_mul] at X' Y'
  --> X' : ∑ x, qN k₁ v₁ (fun x => A x * J x) ψ x + ∑ x, qN k₂ v₂ (fun x => B x * J x) ψ x ≤ ∑ x, qN k v J ψ x + ↑10 * (e * 1)
  --> Y' : ∑ x, ∑ x_1 < x, pN W (fun x => A x * J x) ψ x x_1 + ∑ x, ∑ x_1 < x, pN W (fun x => B x * J x) ψ x x_1 ≤ ∑ i, ∑ i_1 < i, pN W J ψ i i_1
  push_cast at X'
  --> X' : … ≤ ∑ x, qN k v J ψ x + 10 * (e * 1)
  linarith

theorem sum_sq_iso (L : Space →L[ℝ] ℝ) (O : Space ≃ₗᵢ[ℝ] Space) : ∑ k, L (O (unit k)) ^ 2 = ∑ k, L (unit k) ^ 2 := by
  have a := (EuclideanSpace.basisFun (Fin 3) ℝ).norm_dual L
  have b := ((EuclideanSpace.basisFun (Fin 3) ℝ).map O).norm_dual L
  simpa [unit] using b.symm.trans a

theorem Good.motion {k' v' : Space → ℝ} (h : Good W k' v' c) (O : Space ≃ₗᵢ[ℝ] Space) (t : Space)
    (hk : Weight k) (hv : Weight v) (ek : ∀ x, k' x = k (O x + t)) (ev : ∀ x, v' x = v (O x + t)) :
    Good W k v c := by
  refine ⟨hk, hv, fun J hJ ψ hψ hP hn => ?_⟩
  --> J : Space → ℝ;  hJ : Cut J;  ψ : Config 10 → ℝ;  hψ : Test ψ;  hP : Pauli 5 ψ
  --> hn : ∫ (x : Config 10), ψ x ^ 2 = 1  ⊢ c ≤ ∑ i, qN k v J ψ i + ∑ i, ∑ j < i, pN W J ψ i j
  let L : Config 10 ≃L[ℝ] Config 10 := ContinuousLinearEquiv.piCongrRight fun _ => O.toContinuousLinearEquiv
  let g : Config 10 ≃ₜ Config 10 := L.toHomeomorph.trans (Homeomorph.addRight fun _ => t)
  have hg (x i) : g x i = O (x i) + t := rfl
  have mp : MeasurePreserving g := volume_preserving_pi (f := fun (_ : Fin 10) x => O x + t) fun _ =>
    (measurePreserving_add_right volume t).comp O.measurePreserving
  have I (f : Config 10 → ℝ) : ∫ x, f (g x) = ∫ x, f x := mp.integral_comp g.measurableEmbedding f
  have sg : ContDiff ℝ (⊤ : ℕ∞) g := L.contDiff.add contDiff_const
  have dg (x) : HasFDerivAt g (L : Config 10 →L[ℝ] Config 10) x := L.hasFDerivAt.add_const _
  have G (f : Config 10 → ℝ) (hf : Test f) (i x) : gradSqOf i (fun x => f (g x)) x = gradSqOf i f (g x) := by
    have := (((hf.smooth.differentiable (by simp)) (g x)).hasFDerivAt.comp x (dg x)).fderiv
    --> this : fderiv ℝ (f ∘ ⇑g) x = fderiv ℝ f (g x) ∘SL ↑L
    unfold gradSqOf pd
    --> ⊢ ∑ k, (fderiv ℝ (fun x => f (g x)) x) (unitOf i k) ^ 2 = ∑ k, (fderiv ℝ f (g x)) (unitOf i k) ^ 2
    erw [this]
    --> ⊢ ∑ k, (fderiv ℝ f (g x) ∘SL ↑L) (unitOf i k) ^ 2 = ∑ k, (fderiv ℝ f (g x)) (unitOf i k) ^ 2
    refine Eq.trans (sum_congr rfl fun k _ => ?_) (sum_sq_iso (fderiv ℝ f (g x) ∘L (Slice.one i).embed) O)
    --> hk : Weight k✝;  ek : ∀ (x : Space), k' x = k✝ (O x + t);  k : Fin 3;  x✝ : k ∈ univ
    --> ⊢ (fderiv ℝ f (g x) ∘SL ↑L) (unitOf i k) ^ 2 = (fderiv ℝ f (g x) ∘SL (Slice.one i).embed) (O (unit k)) ^ 2
    simp only [ContinuousLinearMap.comp_apply]
    --> ⊢ (fderiv ℝ f (g x)) (↑L (unitOf i k)) ^ 2 = (fderiv ℝ f (g x)) ((Slice.one i).embed (O (unit k))) ^ 2
    congr 2
    --> ⊢ ↑L (unitOf i k) = (Slice.one i).embed (O (unit k))
    funext j
    --> j : Fin 10  ⊢ ↑L (unitOf i k) j = (Slice.one i).embed (O (unit k)) j
    change O ((Pi.single i (unit k) : Config 10) j) = (Pi.single i (O (unit k)) : Config 10) j
    by_cases e : j = i <;> simp [e]
  refine (h.le (fun x => J (O x + t)) ⟨hJ.smooth.comp (O.contDiff.add contDiff_const), fun x => hJ.le _⟩
    (fun x => ψ (g x)) ⟨hψ.smooth.comp sg, hψ.compact.comp_homeomorph g⟩
    (fun i j a b x => hP i j a b (g x)) ((I fun x => ψ x ^ 2).trans hn)).trans_eq ?_
  --> ⊢ ∑ i, qN k' v' (fun x => J (O x + t)) (fun x => ψ (g x)) i + ∑ i, ∑ j < i, pN W (fun x => J (O x + t)) (fun x => ψ (g x)) i j = …
  congr 1
  --> ⊢ ∑ i, qN k' v' (fun x => J (O x + t)) (fun x => ψ (g x)) i = ∑ i, qN k v J ψ i
  · refine sum_congr rfl fun i _ => ?_
    --> i : Fin 10;  x✝ : i ∈ univ  ⊢ qN k' v' (fun x => J (O x + t)) (fun x => ψ (g x)) i = qN k v J ψ i
    unfold qN
    --> ⊢ (∫ (x : Config 10), k' (x i) * gradSqOf i (fun x => (fun x => J (O x + t)) (x i) * (fun x => ψ (g x)) x) x) + ∫ (x : Config 10), v' (x i) * ((fun x => J (O x + t)) (x i) * (fun x => ψ (g x)) x) ^ 2 = (∫ (x : Config 10), k (x i) * gradSqOf i (fun x => J (x i) * ψ x) x) + ∫ (x : Config 10), v (x i) * (J (x i) * ψ x) ^ 2
    congr 1
    --> ⊢ ∫ (x : Config 10), … = ∫ (x : Config 10), …
    · refine Eq.trans (integral_congr_ae (ae_of_all _ fun x => ?_)) (I _)
      --> x : Config 10  ⊢ (fun x => …) x = k (g x i) * gradSqOf i (fun x => J (x i) * ψ x) (g x)
      dsimp only
      --> ⊢ k' (x i) * gradSqOf i (fun x => J (O (x i) + t) * ψ (g x)) x = …
      rw [← G _ (hJ.testN hψ i), ek]; /-> ⊢ k (O (x i) + t) * … = k (g x i) * gradSqOf i (fun x => J (g x i) * ψ (g x)) x -/ rfl
    --> ⊢ ∫ (x : Config 10), v' (x i) * ((fun x => J (O x + t)) (x i) * (fun x => ψ (g x)) x) ^ 2 = ∫ (x : Config 10), v (x i) * (J (x i) * ψ x) ^ 2
    · refine Eq.trans (integral_congr_ae (ae_of_all _ fun x => ?_)) (I _)
      --> x : Config 10  ⊢ (fun x => …) x = v (g x i) * (J (g x i) * ψ (g x)) ^ 2
      simp only [hg, ev]
  --> ⊢ ∑ i, ∑ j < i, pN W (fun x => J (O x + t)) (fun x => ψ (g x)) i j = ∑ i, ∑ j < i, pN W J ψ i j
  · refine sum_congr rfl fun i _ => sum_congr rfl fun j _ => ?_
    --> i : Fin 10;  x✝¹ : i ∈ univ;  j : Fin 10;  x✝ : j ∈ Iio i
    --> ⊢ pN W (fun x => J (O x + t)) (fun x => ψ (g x)) i j = pN W J ψ i j
    refine Eq.trans (integral_congr_ae (ae_of_all _ fun x => ?_)) (I _)
    --> x : Config 10
    --> ⊢ (fun x => W ‖x i - x j‖ * ((fun x => J (O x + t)) (x i) * ((fun x => J (O x + t)) (x j) * (fun x => ψ (g x)) x)) ^ 2) x = W ‖g x i - g x j‖ * (J (g x i) * (J (g x j) * ψ (g x))) ^ 2
    simp only [hg, add_sub_add_right_eq_sub, ← map_sub, O.norm_map]

end LB
end
end

-- Module Rad
def Rad.Facts : Prop :=
  (((0 : ℝ) < (Numerics.«kap»)) ∧ (((0 : ℝ) ≤ (Numerics.«eta»)) ∧ (∀ «G» : ℕ, «G» < (3 : ℕ) → (((0 : ℝ) ≤ (Numerics.«gr0» «G»)) ∧ (((0 : ℕ) < (Numerics.«gN» «G»)) ∧ ((100 : ℝ) ≤ (Numerics.«rx» «G» ((Numerics.«gN» «G») - (1 : ℕ))))))))) ∧
  (∀ «b» : ℕ, «b» < … (the rest restates the numerics in Lean)
section
noncomputable section
open MeasureTheory Finset QM Numerics
namespace LB
open Real

def gs (s : ℕ) (r : ℝ) : ℝ := ∑ m ∈ range (gl s), gc s m * exp (-ga s m * r ^ 2)
theorem ga_nonneg (s m : ℕ) : 0 ≤ ga s m := abs_nonneg _
theorem exp_le1 {a : ℝ} (ha : 0 ≤ a) (r : ℝ) : exp (-a * r ^ 2) ≤ 1 :=
  exp_le_one_iff.2 (by nlinarith [sq_nonneg r])
theorem slow_exp {a : ℝ} (ha : 0 ≤ a) (P : Space) : Slow fun x : Space => exp (-a * ‖x - P‖ ^ 2) :=
  Slow.of_bounded (by fun_prop) 1 fun x => by rw [abs_of_pos (exp_pos _)]; exact exp_le1 ha _
theorem gs_bound (s : ℕ) (r : ℝ) : |gs s r| ≤ ∑ m ∈ range (gl s), |gc s m| :=
  (abs_sum_le_sum_abs _ _).trans (sum_le_sum fun m _ => by
    --> ⊢ |gc s m * rexp (-ga s m * r ^ 2)| ≤ |gc s m|
    rw [abs_mul, abs_of_pos (exp_pos _)]; /-> ⊢ |gc s m| * rexp (-ga s m * r ^ 2) ≤ |gc s m| -/ exact mul_le_of_le_one_right (abs_nonneg _) (exp_le1 (ga_nonneg _ _) _))
@[fun_prop] theorem gs_cont (s : ℕ) : Continuous (gs s) := by unfold gs; /-> ⊢ Continuous fun r => ∑ m ∈ range (gl s), gc s m * rexp (-ga s m * r ^ 2) -/ fun_prop
@[fun_prop] theorem gs_meas (s : ℕ) : Measurable (gs s) := (gs_cont s).measurable
/-- a Gaussian sum centred at `P` -/
def GS (s : ℕ) (P x : Space) : ℝ := gs s ‖x - P‖
@[fun_prop] theorem GS_slow (s : ℕ) (P : Space) : Slow fun x => GS s P x :=
  Slow.of_bounded (by unfold GS; fun_prop) _ fun x => gs_bound s _
def GX (a : ℝ) (P x : Space) : ℝ := exp (-|a| * ‖x - P‖ ^ 2)
@[fun_prop] theorem GX_slow (a : ℝ) (P : Space) : Slow fun x => GX a P x := slow_exp (abs_nonneg a) P
theorem GX_eq {a : ℝ} (h : 0 ≤ a) (P x : Space) : GX a P x = exp (-a * ‖x - P‖ ^ 2) := by rw [GX, abs_of_nonneg h]
theorem GX_pos (a : ℝ) (P x : Space) : 0 < GX a P x := exp_pos _

theorem erf_sub (a b : ℝ) : erf b - erf a = 2 / √π * ∫ t in a..b, exp (-t ^ 2) := by
  rw [erf, erf, ← mul_sub, intervalIntegral.integral_interval_sub_left] <;>
  exact Continuous.intervalIntegrable (by fun_prop) _ _
theorem erf_mono : Monotone erf := fun a b h => by
  rw [← sub_nonneg, erf_sub]
  exact mul_nonneg (by positivity) (intervalIntegral.integral_nonneg h fun _ _ => (exp_pos _).le)
@[fun_prop] theorem erf_meas : Measurable erf := erf_mono.measurable
theorem erf_zero : erf 0 = 0 := by simp [erf]
theorem erf_le_one (x : ℝ) : erf x ≤ 1 := …  -- left out, as it's proved elsewhere
theorem erfc_ge {z h : ℝ} (hz : 0 ≤ z) (hh : 0 ≤ h) : 2 / √π * (h * exp (-(z + h) ^ 2)) ≤ 1 - erf z := by
  refine le_trans ?_ (sub_le_sub_right (erf_le_one (z + h)) _)
  --> ⊢ 2 / √π * (h * rexp (-(z + h) ^ 2)) ≤ erf (z + h) - erf z
  rw [erf_sub]; gcongr
  --> ⊢ h * rexp (-(z + h) ^ 2) ≤ ∫ (t : ℝ) in z..z + h, rexp (-t ^ 2)
  have := intervalIntegral.integral_mono_on (μ := volume) (a := z) (b := z + h) (f := fun _ => exp (-(z + h) ^ 2)) (g := fun t => exp (-t ^ 2))
    (by linarith) (by simp) (Continuous.intervalIntegrable (by fun_prop) _ _) fun t ht => exp_le_exp.2 (by nlinarith [ht.1, ht.2])
  --> this : ∫ (u : ℝ) in z..z + h, rexp (-(z + h) ^ 2) ≤ ∫ (u : ℝ) in z..z + h, rexp (-u ^ 2)
  simpa using this
theorem rV_nonneg (A : ℕ) (r : ℝ) : 0 ≤ rV A r := sum_nonneg fun _ _ => mul_nonneg (abs_nonneg _) (sub_nonneg.2 (erf_le_one _))
theorem rV_anti (A : ℕ) {x y : ℝ} (h : x ≤ y) : rV A y ≤ rV A x :=
  sum_le_sum fun _ _ => mul_le_mul_of_nonneg_left (sub_le_sub_left (erf_mono (by gcongr)) _) (abs_nonneg _)
theorem Vt_nonneg (A : ℕ) {r : ℝ} (h : 0 ≤ r) : 0 ≤ Vt A r := div_nonneg (rV_nonneg _ _) h
theorem Vt_anti (A : ℕ) {x y : ℝ} (h0 : 0 < x) (h : x ≤ y) : Vt A y ≤ Vt A x :=
  div_le_div₀ (rV_nonneg _ _) (rV_anti A h) h0 h
theorem Nn_nonneg (A B : ℕ) {r : ℝ} (h : 0 ≤ r) : 0 ≤ Nn A B r :=
  div_nonneg (sum_nonneg fun _ _ => sum_nonneg fun _ _ => mul_nonneg (by positivity) (sub_nonneg.2 (erf_le_one _))) h
theorem Nn_anti (A B : ℕ) {x y : ℝ} (h0 : 0 < x) (h : x ≤ y) : Nn A B y ≤ Nn A B x :=
  div_le_div₀ (sum_nonneg fun _ _ => sum_nonneg fun _ _ => mul_nonneg (by positivity) (sub_nonneg.2 (erf_le_one _)))
    (sum_le_sum fun _ _ => sum_le_sum fun _ _ => mul_le_mul_of_nonneg_left (sub_le_sub_left (erf_mono (by gcongr)) _) (by positivity)) h0 h
/-- the screened attraction of nucleus `A` at `P` -/
def VT (A : ℕ) (P x : Space) : ℝ := Vt A ‖x - P‖
theorem VT_nonneg (A : ℕ) (P x : Space) : 0 ≤ VT A P x := Vt_nonneg A (norm_nonneg _)
@[fun_prop] theorem VT_weight (A : ℕ) (P : Space) : Weight fun x => VT A P x := by
  refine weight_le (g := fun x => rV A 0 / ‖x - P‖) (by fun_prop) (by unfold VT Vt rV; fun_prop) fun x => ?_
  --> x : Space  ⊢ |VT A P x| ≤ |rV A 0 / ‖x - P‖|
  rw [abs_of_nonneg (VT_nonneg _ _ _)]
  --> ⊢ VT A P x ≤ |rV A 0 / ‖x - P‖|
  exact (div_le_div_of_nonneg_right (rV_anti A (norm_nonneg _)) (norm_nonneg _)).trans (le_abs_self _)
def W (r : ℝ) : ℝ := (1 - erf (r / 2)) / r
theorem repW : Rep W := ⟨by unfold W; fun_prop, fun r h => div_nonneg (sub_nonneg.2 (erf_le_one _)) h, fun r h =>
  div_le_div_of_nonneg_right (by linarith [erf_zero, erf_mono (show 0 ≤ r / 2 by linarith)]) h⟩

structure In (G i : ℕ) (r : ℝ) : Prop where
  lt : i < gN G
  x0 : 0 ≤ rx G i
  lo : rx G i ≤ r
  hi : i + 1 < gN G → r ≤ rx G (i + 1)
  last : ¬ i + 1 < gN G → 100 ≤ rx G i

theorem cell (F : Rad.Facts) {G : ℕ} (hG : G < 3) {r : ℝ} (hr : 0 ≤ r) : ∃ i, In G i r := by
  obtain ⟨h0, hN, hl⟩ := F.1.2.2 G hG
  --> h0 : 0 ≤ gr0 G;  hN : 0 < gN G;  hl : 100 ≤ rx G (gN G - 1)
  have : ∀ k, ∃ i ≤ k, rx G i ≤ r ∧ (i < k → r ≤ rx G (i + 1)) := by
    intro k; induction k with
    --> ⊢ ∃ i ≤ 0, rx G i ≤ r ∧ (i < 0 → r ≤ rx G (i + 1))
    | zero => exact ⟨0, le_rfl, by simpa [rx], by simp⟩
    | succ k ih =>
      --> k : ℕ;  ih : ∃ i ≤ k, rx G i ≤ r ∧ (i < k → r ≤ rx G (i + 1))
      --> ⊢ ∃ i ≤ k + 1, rx G i ≤ r ∧ (i < k + 1 → r ≤ rx G (i + 1))
      by_cases h : rx G (k + 1) ≤ r
      --> h : rx G (k + 1) ≤ r
      · exact ⟨k + 1, le_rfl, h, by simp⟩
      --> h : ¬rx G (k + 1) ≤ r
      obtain ⟨i, a, b, c⟩ := ih
      --> i : ℕ;  a : i ≤ k;  b : rx G i ≤ r;  c : i < k → r ≤ rx G (i + 1)
      refine ⟨i, by omega, b, fun _ => ?_⟩
      --> x✝ : i < k + 1  ⊢ r ≤ rx G (i + 1)
      rcases a.eq_or_lt with rfl | a
      --> h : ¬rx G (i + 1) ≤ r;  a : i ≤ i;  c : i < i → r ≤ rx G (i + 1);  x✝ : i < i + 1
      exacts [by linarith, c a]
  obtain ⟨i, a, b, c⟩ := this (gN G - 1)
  --> i : ℕ;  a : i ≤ gN G - 1;  b : rx G i ≤ r;  c : i < gN G - 1 → r ≤ rx G (i + 1)
  refine ⟨i, by omega, div_nonneg (by positivity) (sub_nonneg.2 (by exact_mod_cast (by omega))), b, fun _ => c (by omega), fun _ => ?_⟩
  --> x✝ : ¬i + 1 < gN G  ⊢ 100 ≤ rx G i
  rwa [show i = gN G - 1 by omega]

variable {G i : ℕ} {r : ℝ}
theorem In.el (h : In G i r) (n : ℕ) {a : ℝ} (ha : 0 ≤ a) : el G i n a ≤ r ^ n * exp (-a * r ^ 2) := by
  have hr := h.x0.trans h.lo
  --> hr : 0 ≤ r
  unfold Numerics.el; split_ifs with a1 a2
  --> a1 : i + 1 < gN G  ⊢ rx G i ^ n * rexp (-a * rx G (i + 1) ^ 2) ≤ r ^ n * rexp (-a * r ^ 2)
  · exact mul_le_mul (pow_le_pow_left₀ h.x0 h.lo _) (exp_le_exp.2 (by nlinarith [pow_le_pow_left₀ hr (h.hi a1) 2])) (exp_pos _).le (by positivity)
  --> a1 : ¬i + 1 < gN G;  a2 : n = 0 ∧ a ≤ 0  ⊢ ↑1 ≤ r ^ n * rexp (-a * r ^ 2)
  · simp [a2.1, le_antisymm a2.2 ha]
  --> a1 : ¬i + 1 < gN G;  a2 : ¬(n = 0 ∧ a ≤ 0)  ⊢ ↑0 ≤ r ^ n * rexp (-a * r ^ 2)
  · push_cast; /-> ⊢ 0 ≤ r ^ n * rexp (-a * r ^ 2) -/ positivity
theorem In.eh (h : In G i r) (n : ℕ) {a : ℝ} (hn : n ≤ 100 * a) : r ^ n * exp (-a * r ^ 2) ≤ eh G i n a := by
  have hr := h.x0.trans h.lo
  --> hr : 0 ≤ r
  have ha : 0 ≤ a := by linarith [n.cast_nonneg (α := ℝ)]
  unfold Numerics.eh; split_ifs with a1
  --> a1 : i + 1 < gN G  ⊢ r ^ n * rexp (-a * r ^ 2) ≤ rx G (i + 1) ^ n * rexp (-a * rx G i ^ 2)
  · exact mul_le_mul (pow_le_pow_left₀ hr (h.hi a1) _) (exp_le_exp.2 (by nlinarith [pow_le_pow_left₀ h.x0 h.lo 2])) (exp_pos _).le (pow_nonneg (hr.trans (h.hi a1)) _)
  --> a1 : ¬i + 1 < gN G  ⊢ r ^ n * rexp (-a * r ^ 2) ≤ rexp (↑n * rx G i - a * rx G i ^ 2)
  · calc _ ≤ exp r ^ n * exp (-a * r ^ 2) := by gcongr; /-> ⊢ r ≤ rexp r -/ linarith [add_one_le_exp r]
      _ ≤ _ := by
        rw [← exp_nat_mul, ← exp_add, exp_le_exp]
        --> ⊢ ↑n * r + -a * r ^ 2 ≤ ↑n * rx G i - a * rx G i ^ 2
        have := h.last a1; have := h.lo
        --> this✝ : 100 ≤ rx G i;  this : rx G i ≤ r
        nlinarith [mul_nonneg (sub_nonneg.2 h.lo) (show 0 ≤ a * (r + rx G i) - n by nlinarith)]
theorem In.mn (h : In G i r) (c : ℝ) (n : ℕ) {a : ℝ} (hn : n ≤ 100 * a) : mn G i c n a ≤ c * (r ^ n * exp (-a * r ^ 2)) := by
  unfold Numerics.mn; split_ifs with a1
  --> a1 : 0 ≤ c  ⊢ c * Numerics.el G i n a ≤ c * (r ^ n * rexp (-a * r ^ 2))
  · exact mul_le_mul_of_nonneg_left (h.el n (by linarith [n.cast_nonneg (α := ℝ)])) a1
  --> a1 : ¬0 ≤ c  ⊢ c * Numerics.eh G i n a ≤ c * (r ^ n * rexp (-a * r ^ 2))
  · exact mul_le_mul_of_nonpos_left (h.eh n hn) (by linarith)
theorem In.glo (h : In G i r) (s : ℕ) : glo G i s ≤ gs s r :=
  sum_le_sum fun m _ => by simpa using h.mn (gc s m) 0 (a := ga s m) (by simp [ga_nonneg])
theorem In.ghi (h : In G i r) (s : ℕ) : gs s r ≤ ghi G i s := by
  rw [Numerics.ghi, le_neg, gs, ← sum_neg_distrib]
  --> ⊢ ∑ m ∈ range (gl s), Numerics.mn G i (-gc s m) 0 (ga s m) ≤ ∑ x ∈ range (gl s), -(gc s x * rexp (-ga s x * r ^ 2))
  exact sum_le_sum fun m _ => by simpa using h.mn (-gc s m) 0 (a := ga s m) (by simp [ga_nonneg])
theorem sq_le_min {x a b : ℝ} (h1 : a ≤ x) (h2 : b ≤ -x) : x ^ 2 ≤ min a b ^ 2 := by
  nlinarith [min_le_left a b, min_le_right a b]

theorem base_le (F : Rad.Facts) {b : ℕ} (hb : b < nbase) (P : Space) {z m : ℝ} (hz : z ≤ bz b) (hm : bm b ≤ m) {u : Space → ℝ} (hu : Test u) :
    ∫ x, (z * VT (bA b) P x - GS (bV b) P x) * u x ^ 2 ≤ ∫ x, m * GX (bga b) P x * gradSq u x := by
  obtain ⟨hA, hg, hm0, hz0, h4, hn, hc⟩ := F.2.1 b hb
  --> hA : bA b < 3;  hg : 0 < bga b;  hm0 : 0 < bm b;  hz0 : 0 ≤ bz b;  h4 : 4 ≤ 100 * bga b
  --> hn : ∀ m < gl (bG b), ↑(gn (bG b) m) ≤ 100 * ga (bG b) m
  --> hc : ∀ i < gN (bA b), i + 1 < gN (bA b) ∧ 0 ≤ lin2 (bAl b i) (bBl b i) (rx (bA b) i) (rx (bA b) (i + 1)) ∨ 0 ≤ bBl b i ∧ 0 ≤ bAl b i + rx (bA b) i * bBl b i
  set s := bG b with hs
  let e : ℕ → ℝ := fun k => ga s k + bga b / 2
  have he k : 0 < e k := by have := ga_nonneg s k; simp only [e]; /-> this : 0 ≤ ga s k  ⊢ 0 < ga s k + bga b / 2 -/ linarith
  have sl k := slow_exp (he k).le P
  --> sl : ∀ (k : ℕ), Slow fun x => rexp (-e k * ‖x - P‖ ^ 2)
  have sn (n : ℕ) : Slow fun x : Space => ‖x - P‖ ^ n := by fun_prop
  let g : ℝ → ℝ := fun r => ∑ k ∈ range (gl s), gc s k * (r ^ gn s k * exp (-e k * r ^ 2))
  let g' : ℝ → ℝ := fun r => ∑ k ∈ range (gl s), gc s k * ((gn s k * r ^ (gn s k - 1) - 2 * e k * r ^ (gn s k + 1)) * exp (-e k * r ^ 2))
  have s1 : Slow fun x : Space => g ‖x - P‖ := by simp only [g, ← GX_eq (he _).le]; /-> ⊢ Slow fun x => ∑ x_1 ∈ range (gl s), gc s x_1 * (‖x - P‖ ^ gn s x_1 * GX (e x_1) P x) -/ fun_prop
  have s2 : Slow fun x : Space => g' ‖x - P‖ := by simp only [g', ← GX_eq (he _).le]; /-> ⊢ Slow fun x => ∑ x_1 ∈ range (gl s), gc s x_1 * ((↑(gn s x_1) * ‖x - P‖ ^ (gn s x_1 - 1) - 2 * e x_1 * ‖x - P‖ ^ (gn s x_1 + 1)) * GX (e x_1) P x) -/ fun_prop
  refine barta_radial (g := g) (g' := g') (C := ∅) hu P Set.countable_empty (Continuous.continuousOn (by fun_prop)) (fun r _ _ => ?_)
    (by simpa [div_eq_mul_inv] using Weight.slow_mul (f := fun x : Space => 1 / ‖x - P‖) (by fun_prop) s1)
    (by simpa using (Weight.const 1).mul_slow s2) (by fun_prop) (by fun_prop) fun x r hr hx => ?_
  --> r : ℝ;  x✝¹ : r > 0;  x✝ : r ∉ ∅  ⊢ HasDerivAt g (g' r) r
  · refine HasDerivAt.fun_sum fun k _ => HasDerivAt.const_mul _ ?_
    --> k : ℕ;  x✝ : k ∈ range (gl s)
    --> ⊢ HasDerivAt (fun r => r ^ gn s k * rexp (-e k * r ^ 2)) ((↑(gn s k) * r ^ (gn s k - 1) - 2 * e k * r ^ (gn s k + 1)) * rexp (-e k * r ^ 2)) r
    refine ((hasDerivAt_pow (gn s k) r).fun_mul ((hasDerivAt_pow 2 r).const_mul (-e k)).exp).congr_deriv ?_
    --> ⊢ ↑(gn s k) * r ^ (gn s k - 1) * rexp (-e k * r ^ 2) + r ^ gn s k * (rexp (-e k * r ^ 2) * (-e k * (↑2 * r ^ (2 - 1)))) = … * rexp (-e k * r ^ 2)
    norm_num; /-> ⊢ ↑(gn s k) * r ^ (gn s k - 1) * rexp (-(e k * r ^ 2)) + -(r ^ gn s k * (rexp (-(e k * r ^ 2)) * (e k * (2 * r)))) = … * rexp (-(e k * r ^ 2)) -/ ring
  --> x : Space;  r : ℝ;  hr : r > 0;  hx : ‖x - P‖ = r
  --> ⊢ 0 ≤ m * GX (bga b) P x ∧ (m * GX (bga b) P x = 0 → g r = 0) ∧ z * VT (bA b) P x - GS (bV b) P x ≤ g' r + 2 * g r / r - g r ^ 2 / (m * GX (bga b) P x)
  have hw : 0 < m * GX (bga b) P x := mul_pos (by linarith) (GX_pos _ _ _)
  refine ⟨hw.le, fun h => absurd h hw.ne', ?_⟩
  --> ⊢ z * VT (bA b) P x - GS (bV b) P x ≤ g' r + 2 * g r / r - g r ^ 2 / (m * GX (bga b) P x)
  obtain ⟨i, h⟩ := cell F hA hr.le
  --> i : ℕ;  h : In (bA b) i r
  let t := ∑ k ∈ range (gl s), gc s k * (r ^ gn s k * exp (-ga s k * r ^ 2))
  have ht (c : ℝ) : gsg (bA b) i s c ≤ c * t := by
    simp only [t, mul_sum]; /-> ⊢ gsg (bA b) i s c ≤ ∑ i ∈ range (gl s), c * (gc s i * (r ^ gn s i * rexp (-ga s i * r ^ 2))) -/ exact sum_le_sum fun k hk => (h.mn _ _ (hn k (mem_range.1 hk))).trans_eq (by ring)
  have t2 := sq_le_min (x := t) (by simpa using ht 1) (by simpa using ht (-1))
  --> t2 : t ^ 2 ≤ min (gsg (bA b) i s 1) (gsg (bA b) i s (-1)) ^ 2
  have gt : g r = t * exp (-(bga b / 2) * r ^ 2) := by
    simp only [t, g, sum_mul, mul_assoc, ← exp_add, e]; congr! 4; /-> a✝ : x✝ ∈ range (gl s)  ⊢ -(ga s x✝ + bga b / 2) * r ^ 2 = -ga s x✝ * r ^ 2 + -(bga b / 2) * r ^ 2 -/ ring
  have g2 : g r ^ 2 / (m * GX (bga b) P x) = t ^ 2 / m := by
    rw [gt, GX_eq hg.le, hx, mul_pow, ← exp_nat_mul, show ((2:ℕ):ℝ) * (-(bga b / 2) * r ^ 2) = -bga b * r ^ 2 by push_cast; /-> ⊢ 2 * (-(bga b / 2) * r ^ 2) = -bga b * r ^ 2 -/ ring,
      mul_div_mul_right _ _ (exp_pos _).ne']
  have hB : bBl b i ≤ gs (bV b) r - t ^ 2 / m := sub_le_sub (h.glo _) (div_le_div₀ (sq_nonneg _) t2 hm0 hm)
  have hAl : bAl b i ≤ (r * g' r + 2 * g r) - z * rV (bA b) r := by
    refine sub_le_sub ?_ (mul_le_mul hz (rV_anti _ h.lo) (rV_nonneg _ _) hz0)
    --> ⊢ ∑ m ∈ range (gl (bG b)), (mn (bA b) i (gc (bG b) m * (↑(gn (bG b) m) + 2)) (gn (bG b) m) (ga (bG b) m + bga b / 2) + mn (bA b) i (-2 * (ga (bG b) m + bga b / 2) * gc (bG b) m) (gn (bG b) m + 2) (ga (bG b) m + bga b / 2)) ≤ r * g' r + 2 * g r
    simp only [g, g', mul_sum, ← sum_add_distrib]
    --> ⊢ … ≤ ∑ x ∈ range (gl s), (r * (gc s x * ((↑(gn s x) * r ^ (gn s x - 1) - 2 * e x * r ^ (gn s x + 1)) * rexp (-e x * r ^ 2))) + 2 * (gc s x * (r ^ gn s x * rexp (-e x * r ^ 2))))
    refine sum_le_sum fun k hk => ?_
    --> k : ℕ;  hk : k ∈ range (gl (bG b))
    --> ⊢ mn (bA b) i (gc (bG b) k * (↑(gn (bG b) k) + 2)) (gn (bG b) k) (ga (bG b) k + bga b / 2) + mn (bA b) i (-2 * (ga (bG b) k + bga b / 2) * gc (bG b) k) (gn (bG b) k + 2) (ga (bG b) k + bga b / 2) ≤ r * (gc s k * ((↑(gn s k) * r ^ (gn s k - 1) - 2 * e k * r ^ (gn s k + 1)) * rexp (-e k * r ^ 2))) + 2 * (gc s k * (r ^ gn s k * rexp (-e k * r ^ 2)))
    have := hn k (mem_range.1 hk)
    --> this : ↑(gn s k) ≤ 100 * ga s k
    refine (add_le_add (h.mn _ _ (by linarith)) (h.mn _ _ (by push_cast; linarith))).trans_eq ?_
    --> ⊢ gc (bG b) k * (↑(gn (bG b) k) + 2) * (r ^ gn (bG b) k * rexp (-(ga (bG b) k + bga b / 2) * r ^ 2)) + -2 * (ga (bG b) k + bga b / 2) * gc (bG b) k * (r ^ (gn (bG b) k + 2) * rexp (-(ga (bG b) k + bga b / 2) * r ^ 2)) = …
    simp only [← hs, e]
    --> ⊢ gc s k * (↑(gn s k) + 2) * (r ^ gn s k * rexp (-(ga s k + bga b / 2) * r ^ 2)) + -2 * (ga s k + bga b / 2) * gc s k * (r ^ (gn s k + 2) * rexp (-(ga s k + bga b / 2) * r ^ 2)) = r * (gc s k * ((↑(gn s k) * r ^ (gn s k - 1) - 2 * (ga s k + bga b / 2) * r ^ (gn s k + 1)) * rexp (-(ga s k + bga b / 2) * r ^ 2))) + 2 * (gc s k * (r ^ gn s k * rexp (-(ga s k + bga b / 2) * r ^ 2)))
    rcases gn s k with _ | n <;> simp <;> ring
  have h0 : 0 ≤ bAl b i + r * bBl b i := by
    have := h.lo
    --> this : rx (bA b) i ≤ r
    rcases hc i h.lt with ⟨a, c⟩ | ⟨a, c⟩
    --> a : i + 1 < gN (bA b);  c : 0 ≤ lin2 (bAl b i) (bBl b i) (rx (bA b) i) (rx (bA b) (i + 1))
    · have := h.hi a
      --> this : r ≤ rx (bA b) (i + 1)
      have a1 := min_le_left (rx (bA b) i * bBl b i) (rx (bA b) (i + 1) * bBl b i)
      --> a1 : min (rx (bA b) i * bBl b i) (rx (bA b) (i + 1) * bBl b i) ≤ rx (bA b) i * bBl b i
      have a2 := min_le_right (rx (bA b) i * bBl b i) (rx (bA b) (i + 1) * bBl b i)
      --> a2 : min (rx (bA b) i * bBl b i) (rx (bA b) (i + 1) * bBl b i) ≤ rx (bA b) (i + 1) * bBl b i
      unfold lin2 at c
      --> c : 0 ≤ bAl b i + min (rx (bA b) i * bBl b i) (rx (bA b) (i + 1) * bBl b i)
      rcases le_total 0 (bBl b i) with p | p <;> nlinarith
    --> a : 0 ≤ bBl b i;  c : 0 ≤ bAl b i + rx (bA b) i * bBl b i
    · nlinarith
  rw [g2, VT, GS, Vt, hx]
  --> ⊢ z * (rV (bA b) r / r) - gs (bV b) r ≤ g' r + 2 * g r / r - t ^ 2 / m
  refine le_of_mul_le_mul_left ?_ hr
  --> ⊢ r * (z * (rV (bA b) r / r) - gs (bV b) r) ≤ r * (g' r + 2 * g r / r - t ^ 2 / m)
  have e1 : r * (z * (rV (bA b) r / r) - gs (bV b) r) = z * rV (bA b) r - r * gs (bV b) r := by field_simp
  have e2 : r * (2 * g r / r) = 2 * g r := by field_simp
  nlinarith [mul_le_mul_of_nonneg_left hB hr.le]

theorem form3_le {a b0 b1 d V O a' b d' V' O' : ℝ} (h : 0 < form3 a b0 b1 d V O) (ha : a ≤ a') (h0 : b0 ≤ b) (h1 : b ≤ b1)
    (hd : d ≤ d') (hV : V' ≤ V) (hO : O ≤ O') (u c f : ℝ) :
    V' * (u + c) ^ 2 ≤ a' * u ^ 2 + O' * c ^ 2 - 2 * (f * (b * u + c)) + d' * f ^ 2 := by
  simp only [form3, lt_min_iff] at h
  --> h : (0 < O - V ∧ 0 < d - 1 / (O - V)) ∧ 0 < (a - V - V ^ 2 / (O - V)) * (d - 1 / (O - V)) - min (b0 + V / (O - V)) (-(b1 + V / (O - V))) ^ 2
  obtain ⟨⟨hG, hy⟩, h⟩ := h
  --> h : 0 < (a - V - V ^ 2 / (O - V)) * (d - 1 / (O - V)) - min (b0 + V / (O - V)) (-(b1 + V / (O - V))) ^ 2
  --> hG : 0 < O - V;  hy : 0 < d - 1 / (O - V)
  obtain ⟨G, rfl⟩ : ∃ G, O = G + V := ⟨O - V, by ring⟩
  simp only [add_sub_cancel_right] at *
  --> h : 0 < (a - V - V ^ 2 / G) * (d - 1 / G) - min (b0 + V / G) (-(b1 + V / G)) ^ 2;  hG : 0 < G
  --> hy : 0 < d - 1 / G
  have q := sq_le_min (x := b + V / G) (a := b0 + V / G) (b := -(b1 + V / G)) (by linarith) (by linarith)
  --> q : (b + V / G) ^ 2 ≤ min (b0 + V / G) (-(b1 + V / G)) ^ 2
  have e : a * u ^ 2 + (G + V) * c ^ 2 - 2 * (f * (b * u + c)) + d * f ^ 2 - V * (u + c) ^ 2 =
    (G * c - V * u - f) ^ 2 / G + ((a - V - V ^ 2 / G) * u ^ 2 - 2 * (b + V / G) * u * f + (d - 1 / G) * f ^ 2) := by field_simp; /-> ⊢ G * (a * u ^ 2 + (G + V) * c ^ 2 - 2 * f * (u * b + c) + f ^ 2 * d - V * (u + c) ^ 2) = (G * c - u * V - f) ^ 2 + (u * (u * (G * (a - V) - V ^ 2) - 2 * f * (G * b + V)) + f ^ 2 * (G * d - 1)) -/ ring
  generalize a - V - V ^ 2 / G = x, d - 1 / G = y, b + V / G = z at h q e hy
  --> x y z : ℝ;  h : 0 < x * y - min (b0 + V / G) (-(b1 + V / G)) ^ 2
  --> q : z ^ 2 ≤ min (b0 + V / G) (-(b1 + V / G)) ^ 2
  --> e : … = (G * c - V * u - f) ^ 2 / G + (x * u ^ 2 - 2 * z * u * f + y * f ^ 2);  hy : 0 < y
  have p : 0 ≤ x * u ^ 2 - 2 * z * u * f + y * f ^ 2 :=
    le_of_mul_le_mul_left (by nlinarith [sq_nonneg (y * f - z * u), mul_nonneg (show 0 ≤ x * y - z ^ 2 by linarith) (sq_nonneg u)]) hy
  have : 0 ≤ (G * c - V * u - f) ^ 2 / G := by positivity
  linarith [mul_le_mul_of_nonneg_right ha (sq_nonneg u), mul_le_mul_of_nonneg_right hd (sq_nonneg f),
    mul_le_mul_of_nonneg_right hO (sq_nonneg c), mul_le_mul_of_nonneg_right hV (sq_nonneg (u + c))]
theorem type_form (F : Rad.Facts) {t : ℕ} (ht : t < ntype) (P x : Space) (u c f : ℝ) :
    GS (tV t) P x * (u + c) ^ 2 ≤ GS (ta t) P x * u ^ 2 + ts t * GS (tO t) P x * c ^ 2 - 2 * (f * (GS (tb t) P x * u + c)) + GS (td t) P x * f ^ 2 := by
  obtain ⟨hb, hs, -, -, -, hc⟩ := F.2.2.2.1 t ht
  --> hb : tB t < nbase;  hs : 0 ≤ ts t
  --> hc : ∀ i < gN (bA (tB t)), 0 < form3 (glo (bA (tB t)) i (ta t)) (glo (bA (tB t)) i (tb t)) (ghi (bA (tB t)) i (tb t)) (glo (bA (tB t)) i (td t)) (ghi (bA (tB t)) i (tV t)) (ts t * glo (bA (tB t)) i (tO t))
  obtain ⟨i, h⟩ := cell F (F.2.1 _ hb).1 (norm_nonneg (x - P))
  --> i : ℕ;  h : In (bA (tB t)) i ‖x - P‖
  exact form3_le (hc i h.lt) (h.glo _) (h.glo _) (h.ghi _) (h.glo _) (h.ghi _) (mul_le_mul_of_nonneg_left (h.glo _) hs) u c f
theorem type_mass (F : Rad.Facts) {t : ℕ} (ht : t < ntype) (P x : Space) (u c : ℝ) :
    tm t * GX (bga (tB t)) P x * (u + c) ^ 2 ≤ GS (tE t) P x * u ^ 2 + tsm t * c ^ 2 := by
  obtain ⟨hb, -, h0, h1, h, -⟩ := F.2.2.2.1 t ht
  --> hb : tB t < nbase;  h0 : 0 ≤ tm t;  h1 : tm t ≤ tsm t
  --> h : gl (tE t) = 0 ∧ tm t = 0 ∨ gl (tE t) = 1 ∧ ga (tE t) 0 = bga (tB t) ∧ tm t < gc (tE t) 0 ∧ tm t ^ 2 ≤ (gc (tE t) 0 - tm t) * (tsm t - tm t)
  have hg := (F.2.1 _ hb).2.1.le
  --> hg : 0 ≤ bga (tB t)
  have h2 := mul_nonneg (h0.trans h1) (sq_nonneg c)
  --> h2 : 0 ≤ tsm t * c ^ 2
  rcases h with ⟨a, b⟩ | ⟨a, b, p, q⟩
  --> a : gl (tE t) = 0;  b : tm t = 0
  · simpa [GS, gs, a, b]
  --> a : gl (tE t) = 1;  b : ga (tE t) 0 = bga (tB t);  p : tm t < gc (tE t) 0
  --> q : tm t ^ 2 ≤ (gc (tE t) 0 - tm t) * (tsm t - tm t)
  rw [GS, gs, a, sum_range_one, b, GX_eq hg]
  --> ⊢ tm t * rexp (-bga (tB t) * ‖x - P‖ ^ 2) * (u + c) ^ 2 ≤ gc (tE t) 0 * rexp (-bga (tB t) * ‖x - P‖ ^ 2) * u ^ 2 + tsm t * c ^ 2
  have : tm t * (u + c) ^ 2 ≤ gc (tE t) 0 * u ^ 2 + tsm t * c ^ 2 :=
    le_of_mul_le_mul_left (by nlinarith [sq_nonneg ((gc (tE t) 0 - tm t) * u - tm t * c), mul_le_mul_of_nonneg_right q (sq_nonneg c)]) (sub_pos.2 p)
  nlinarith [mul_le_mul_of_nonneg_left this (exp_pos (-bga (tB t) * ‖x - P‖ ^ 2)).le, mul_le_mul_of_nonneg_left (exp_le1 hg ‖x - P‖) h2]

theorem WY (F : Rad.Facts) (hr : 0 < r) : 1 ≤ W r * (exp (Yg * r ^ 2) * gs Ys r) := by
  obtain ⟨hg, hc⟩ := F.2.2.2.2.2.1
  --> hg : 0.27 ≤ Yg
  --> hc : ∀ i < gN 1, 4e-2 ≤ glo 1 i Ys ∧ (gN 1 ≤ i + 1 ∨ rx 1 (i + 1) ≤ (if rx 1 (i + 1) < 11.0001 then 1 - erf (rx 1 (i + 1) / 2) else 2 / √π * (1 / rx 1 (i + 1) * rexp (-(rx 1 (i + 1) / 2 + 1 / rx 1 (i + 1)) ^ 2))) * (rexp (Yg * rx 1 i ^ 2) * glo 1 i Ys) ∨ 100 ≤ rx 1 i)
  obtain ⟨i, h⟩ := cell F (G := 1) (by norm_num) hr.le
  --> i : ℕ;  h : In 1 i r
  obtain ⟨h1, h2⟩ := hc i h.lt
  --> h1 : 4e-2 ≤ glo 1 i Ys
  --> h2 : gN 1 ≤ i + 1 ∨ rx 1 (i + 1) ≤ (if rx 1 (i + 1) < 11.0001 then 1 - erf (rx 1 (i + 1) / 2) else 2 / √π * (1 / rx 1 (i + 1) * rexp (-(rx 1 (i + 1) / 2 + 1 / rx 1 (i + 1)) ^ 2))) * (rexp (Yg * rx 1 i ^ 2) * glo 1 i Ys) ∨ 100 ≤ rx 1 i
  have h3 := h1.trans (h.glo Ys)
  --> h3 : 4e-2 ≤ gs Ys r
  have p := sub_nonneg.2 (erf_le_one (r / 2))
  --> p : 0 ≤ 1 - erf (r / 2)
  rw [W, div_mul_eq_mul_div, one_le_div hr]
  --> ⊢ r ≤ (1 - erf (r / 2)) * (rexp (Yg * r ^ 2) * gs Ys r)
  rcases le_or_gt 100 r with b | b
  --> b : 100 ≤ r
  · have sp : √π ≤ 2 := sqrt_le_iff.2 ⟨by norm_num, by linarith [pi_le_four]⟩
    have e : 98 * r ≤ exp (-(r / 2 + 1 / 2) ^ 2) * exp (Yg * r ^ 2) := by
      rw [← exp_add]
      --> ⊢ 98 * r ≤ rexp (-(r / 2 + 1 / 2) ^ 2 + Yg * r ^ 2)
      refine le_trans ?_ (exp_le_exp.2 (show 1.4 * r ≤ _ by nlinarith [mul_le_mul_of_nonneg_right hg (sq_nonneg r)]))
      --> ⊢ 98 * r ≤ rexp (1.4 * r)
      nlinarith [quadratic_le_exp_of_nonneg (show 0 ≤ 1.4 * r by positivity)]
    have q := (le_mul_of_one_le_left (by positivity) ((one_le_div (by positivity)).2 sp)).trans (erfc_ge (z := r / 2) (h := 1 / 2) (by linarith) (by norm_num))
    --> q : 1 / 2 * rexp (-(r / 2 + 1 / 2) ^ 2) ≤ 1 - erf (r / 2)
    refine le_trans ?_ (mul_le_mul q (mul_le_mul_of_nonneg_left h3 (exp_pos _).le) (by positivity) p)
    --> ⊢ r ≤ 1 / 2 * rexp (-(r / 2 + 1 / 2) ^ 2) * (rexp (Yg * r ^ 2) * 4e-2)
    nlinarith
  --> b : r < 100
  have f : i + 1 < gN 1 := by by_contra c; /-> c : ¬i + 1 < gN 1  ⊢ False -/ linarith [h.last c, h.lo]
  rcases h2 with h2 | h2 | h2
  --> h2 : gN 1 ≤ i + 1
  · omega
  swap; /-> h2 : 100 ≤ rx 1 i -/ linarith [h.lo]
  --> h2 : rx 1 (i + 1) ≤ (if rx 1 (i + 1) < 11.0001 then 1 - erf (rx 1 (i + 1) / 2) else 2 / √π * (1 / rx 1 (i + 1) * rexp (-(rx 1 (i + 1) / 2 + 1 / rx 1 (i + 1)) ^ 2))) * (rexp (Yg * rx 1 i ^ 2) * glo 1 i Ys)
  have y := h.hi f
  --> y : r ≤ rx 1 (i + 1)
  have g0 : 0 ≤ glo 1 i Ys := by linarith
  refine (y.trans h2).trans (mul_le_mul ?_ (mul_le_mul (exp_le_exp.2 (mul_le_mul_of_nonneg_left (pow_le_pow_left₀ h.x0 h.lo 2) (by linarith))) (h.glo _) g0 (exp_pos _).le) (by positivity) p)
  --> ⊢ (if rx 1 (i + 1) < 11.0001 then 1 - erf (rx 1 (i + 1) / 2) else 2 / √π * (1 / rx 1 (i + 1) * rexp (-(rx 1 (i + 1) / 2 + 1 / rx 1 (i + 1)) ^ 2))) ≤ 1 - erf (r / 2)
  refine le_trans ?_ (sub_le_sub_left (erf_mono (show r / 2 ≤ rx 1 (i + 1) / 2 by linarith)) 1)
  --> ⊢ … ≤ 1 - erf (rx 1 (i + 1) / 2)
  split_ifs
  --> h✝ : rx 1 (i + 1) < 11.0001  ⊢ 1 - erf (rx 1 (i + 1) / 2) ≤ 1 - erf (rx 1 (i + 1) / 2)
  exacts [le_rfl, erfc_ge (by linarith) (one_div_nonneg.2 (by linarith))]

/-- `n` is at least the screened repulsion at distance `r` -/
def NB (A : ℕ) (r n : ℝ) : Prop := 0 ≤ n ∧ ∀ j < nline, n0 A j - n1 A j * r ^ 2 ≤ n
theorem NB_Nn (F : Rad.Facts) {A : ℕ} (hA : A < 2) (hr : 0 < r) : NB A r (Nn A 2 r) := by
  refine ⟨Nn_nonneg _ _ hr.le, fun j hj => ?_⟩
  --> j : ℕ;  hj : j < nline  ⊢ n0 A j - n1 A j * r ^ 2 ≤ Nn A 2 r
  obtain ⟨h1, hc⟩ := F.2.2.2.2.2.2.1 j hj A hA
  --> h1 : 0 ≤ n1 A j;  hc : ∀ i < gN 2, n0 A j - n1 A j * rx 2 i ^ 2 ≤ Nlo A i
  obtain ⟨i, h⟩ := cell F (G := 2) (by norm_num) hr.le
  --> i : ℕ;  h : In 2 i r
  have : Nlo A i ≤ Nn A 2 r := by
    unfold Nlo; split_ifs with a
    --> a : i + 1 < gN 2  ⊢ Nn A 2 (rx 2 (i + 1)) ≤ Nn A 2 r
    exacts [Nn_anti _ _ hr (h.hi a), Nn_nonneg _ _ hr.le]
  nlinarith [hc i h.lt, pow_le_pow_left₀ h.x0 h.lo 2]

theorem leak (F : Rad.Facts) {j A : ℕ} (hj : j < nglue) (hA : A < 3) (hr : 0 ≤ r) {w t : ℝ} (w1 : w ≤ 1)
    (w2 : w ≤ (uT j * max t 0) ^ 2) (ht : t ≤ r - ud j A) : w * Vt A r ≤ ue j A := by
  obtain ⟨he, hc⟩ := (F.2.2.2.2.2.2.2.1 j hj).2.2 A hA
  --> he : 0 ≤ ue j A
  --> hc : ∀ i < gN 2, i + 1 < gN 2 ∧ (rx 2 (i + 1) ≤ ud j A ∨ (uT j * (rx 2 (i + 1) - ud j A)) ^ 2 * rV A (rx 2 i) ≤ ue j A * rx 2 i) ∨ rV A (rx 2 i) ≤ ue j A * rx 2 i
  obtain ⟨i, h⟩ := cell F (G := 2) (by norm_num) hr
  --> i : ℕ;  h : In 2 i r
  rw [Vt, ← mul_div_assoc]
  --> ⊢ w * rV A r / r ≤ ue j A
  refine div_le_of_le_mul₀ hr he (le_trans ?_ (mul_le_mul_of_nonneg_left h.lo he))
  --> ⊢ w * rV A r ≤ ue j A * rx 2 i
  rcases hc i h.lt with ⟨a, b | b⟩ | b
  --> a : i + 1 < gN 2;  b : rx 2 (i + 1) ≤ ud j A
  · rw [max_eq_right (by linarith [h.hi a])] at w2
    --> w2 : w ≤ (uT j * 0) ^ 2
    exact (mul_nonpos_of_nonpos_of_nonneg (by simpa using w2) (rV_nonneg _ _)).trans (mul_nonneg he h.x0)
  --> a : i + 1 < gN 2;  b : (uT j * (rx 2 (i + 1) - ud j A)) ^ 2 * rV A (rx 2 i) ≤ ue j A * rx 2 i
  · refine le_trans (mul_le_mul (w2.trans ?_) (rV_anti A h.lo) (rV_nonneg _ _) (sq_nonneg _)) b
    --> ⊢ (uT j * max t 0) ^ 2 ≤ (uT j * (rx 2 (i + 1) - ud j A)) ^ 2
    rw [mul_pow, mul_pow]; refine mul_le_mul_of_nonneg_left ?_ (sq_nonneg _)
    --> ⊢ max t 0 ^ 2 ≤ (rx 2 (i + 1) - ud j A) ^ 2
    rcases le_total t 0 with c | c
    --> c : t ≤ 0
    · rw [max_eq_right c]; /-> ⊢ 0 ^ 2 ≤ (rx 2 (i + 1) - ud j A) ^ 2 -/ simp [sq_nonneg]
    --> c : 0 ≤ t
    · rw [max_eq_left c]; /-> ⊢ t ^ 2 ≤ (rx 2 (i + 1) - ud j A) ^ 2 -/ exact pow_le_pow_left₀ c (by linarith [h.hi a]) 2
  --> b : rV A (rx 2 i) ≤ ue j A * rx 2 i
  · exact le_trans (by simpa using mul_le_mul w1 (rV_anti A h.lo) (rV_nonneg _ _) zero_le_one) b
end LB
end
end

-- Module Cor
section
noncomputable section
open MeasureTheory Finset QM Numerics
namespace LB
open Real

theorem gradSq_nn (u : Space → ℝ) (x : Space) : 0 ≤ gradSq u x := sum_nonneg fun _ _ => sq_nonneg _
theorem q1_mono {k v k' v' u : Space → ℝ} (hk : Weight k) (hv : Weight v) (hk' : Weight k') (hv' : Weight v') (hu : Test u)
    (h1 : ∀ x, k' x ≤ k x) (h2 : ∀ x, v' x ≤ v x) : q1 k' v' u ≤ q1 k v u :=
  add_le_add (integral_mono (by fun_prop) (by fun_prop) fun x => mul_le_mul_of_nonneg_right (h1 x) (gradSq_nn _ _))
    (integral_mono (by fun_prop) (by fun_prop) fun x => mul_le_mul_of_nonneg_right (h2 x) (sq_nonneg _))
theorem Good.pw {k v k' v' : Space → ℝ} {c : ℝ} (h : Good W k' v' c) (hk : Weight k) (hv : Weight v)
    (h1 : ∀ x, k' x ≤ k x) (h2 : ∀ x, v' x ≤ v x) : Good W k v c :=
  h.mono hk hv fun _ hu => q1_mono hk hv h.wk h.wv hu h1 h2

theorem Good.base (F : Rad.Facts) {b : ℕ} (hb : b < nbase) {P : Space} {z m c : ℝ} (hz : z ≤ bz b) (hm : bm b ≤ m)
    {k v : Space → ℝ} (hk : Weight k) (hv : Weight v)
    (h : Good W (fun x => k x - m * GX (bga b) P x) (fun x => v x - GS (bV b) P x) c) :
    Good W k (fun x => v x - z * VT (bA b) P x) c := by
  refine h.mono hk (by fun_prop) fun u hu => ?_
  --> u : Space → ℝ;  hu : Test u
  --> ⊢ q1 (fun x => k x - m * GX (bga b) P x) (fun x => v x - GS (bV b) P x) u ≤ q1 k (fun x => v x - z * VT (bA b) P x) u
  have := base_le F hb P hz hm hu
  --> this : ∫ (x : Space), (z * VT (bA b) P x - GS (bV b) P x) * u x ^ 2 ≤ ∫ (x : Space), m * GX (bga b) P x * gradSq u x
  simp (disch := fun_prop) only [q1, sub_mul, integral_sub] at this ⊢
  --> this : (∫ (a : Space), z * VT (bA b) P a * u a ^ 2) - ∫ (a : Space), GS (bV b) P a * u a ^ 2 ≤ …
  --> ⊢ ((∫ (a : Space), k a * gradSq u a) - ∫ (a : Space), m * GX (bga b) P a * gradSq u a) + ((∫ (a : Space), v a * u a ^ 2) - ∫ (a : Space), GS (bV b) P a * u a ^ 2) ≤ (∫ (y : Space), k y * gradSq u y) + ((∫ (a : Space), v a * u a ^ 2) - ∫ (a : Space), z * VT (bA b) P a * u a ^ 2)
  linarith

theorem good_zero : Good W (fun _ => 0) (fun _ => 0) 0 := ⟨by fun_prop, by fun_prop, fun J _ ψ _ _ _ => by
  --> ⊢ 0 ≤ ∑ i, qN (fun x => 0) (fun x => 0) J ψ i + ∑ i, ∑ j < i, pN W J ψ i j
  simp only [qN, zero_mul, integral_zero, add_zero, sum_const_zero, zero_add]
  --> ⊢ 0 ≤ ∑ i, ∑ j < i, pN W J ψ i j
  exact sum_nonneg fun i _ => sum_nonneg fun j _ => integral_nonneg fun x => mul_nonneg (repW.nonneg _ (norm_nonneg _)) (sq_nonneg _)⟩

theorem norm_sq3 (x : Space) : ‖x‖ ^ 2 = x 0 ^ 2 + x 1 ^ 2 + x 2 ^ 2 := by
  simp [EuclideanSpace.norm_sq_eq, Fin.sum_univ_three]

theorem Good.btrans {v v' : Space → ℝ} {c m g : ℝ} (P : Space) (h : Good W (fun _ => 1 / 2) v' c) (hv : Weight v)
    (m0 : 0 < m) (m1 : 2 * m < 1) (hg : 0 ≤ g)
    (H : ∀ x n, n = 2 * m * exp (-g * ‖x - P‖ ^ 2) →
      (1 - n) * v' x - 3 / 2 * g * n + g ^ 2 * (‖x - P‖ ^ 2 * n) * (1 + n / (2 * (1 - n))) ≤ v x) :
    Good W (fun x => 1 / 2 - m * GX g P x) v c := by
  obtain ⟨n, hn⟩ : ∃ n : Space → ℝ, n = fun x => 2 * m * exp (-g * ‖x - P‖ ^ 2) := ⟨_, rfl⟩
  have sq : ContDiff ℝ (⊤ : ℕ∞) fun x : Space => ‖x - P‖ ^ 2 := (contDiff_id.sub contDiff_const).norm_sq ℝ
  have sn : ContDiff ℝ (⊤ : ℕ∞) n := hn ▸ contDiff_const.mul (contDiff_const.mul sq).exp
  have n0 x : 0 < n x := by rw [hn]; /-> ⊢ 0 < (fun x => 2 * m * rexp (-g * ‖x - P‖ ^ 2)) x -/ positivity
  have n1 x : 0 < 1 - n x := by rw [hn]; /-> ⊢ 0 < 1 - (fun x => 2 * m * rexp (-g * ‖x - P‖ ^ 2)) x -/ nlinarith [exp_le1 hg ‖x - P‖]
  obtain ⟨B, hB⟩ : ∃ B : Space → ℝ, B = fun x => √(1 - n x) := ⟨_, rfl⟩
  have B2 x : B x ^ 2 = 1 - n x := by rw [hB]; /-> ⊢ (fun x => √(1 - n x)) x ^ 2 = 1 - n x -/ exact sq_sqrt (n1 x).le
  have B0 x : 0 < B x := by rw [hB]; /-> ⊢ 0 < (fun x => √(1 - n x)) x -/ exact sqrt_pos.2 (n1 x)
  have cB : Cut B := ⟨hB ▸ (contDiff_const.sub sn).sqrt fun x => (n1 x).ne', fun x => by linarith [B2 x, n0 x]⟩
  have cA : Cut fun x => √(n x) := ⟨sn.sqrt fun x => (n0 x).ne', fun x => by rw [sq_sqrt (n0 x).le]; /-> x : Space  ⊢ n x ≤ 1 -/ linarith [n1 x]⟩
  have dq := sq.differentiable (by simp)
  --> dq : Differentiable ℝ fun x => ‖x - P‖ ^ 2
  have dn := sn.differentiable (by simp)
  --> dn : Differentiable ℝ n
  have dB := cB.smooth.differentiable (by simp)
  --> dB : Differentiable ℝ B
  have pn k x : pd (unit k) n x = -2 * g * (x k - P k) * n x := by
    rw [hn, pd_const_mul, pd_exp ((dq x).const_mul _), pd_const_mul, pd_norm_sq]; /-> ⊢ 2 * m * (rexp (-g * ‖x - P‖ ^ 2) * (-g * (2 * (x.ofLp k - P.ofLp k)))) = -2 * g * (x.ofLp k - P.ofLp k) * (fun x => 2 * m * rexp (-g * ‖x - P‖ ^ 2)) x -/ ring
  have pB k : pd (unit k) B = fun x => g * ((x k - P k) * n x * (B x)⁻¹) := by
    ext x
    --> x : Space  ⊢ pd (unit k) B x = g * ((x.ofLp k - P.ofLp k) * n x * (B x)⁻¹)
    have := pd_comp (v := unit k) (((hasDerivAt_id' (n x)).const_sub 1).sqrt (n1 x).ne') (dn x)
    --> this : pd (unit k) (fun y => √(1 - n y)) x = -1 / (2 * √(1 - n x)) * pd (unit k) n x
    rw [hB, this, pn]; /-> ⊢ -1 / (2 * √(1 - n x)) * (-2 * g * (x.ofLp k - P.ofLp k) * n x) = g * ((x.ofLp k - P.ofLp k) * n x * ((fun x => √(1 - n x)) x)⁻¹) -/ ring
  have pc (k : Fin 3) (x : Space) : pd (unit k) (fun x : Space => x k - P k) x = 1 :=
    pd_of_line (by fun_prop) (by simpa [unit] using ((hasDerivAt_id' (0:ℝ)).const_add (x k)).sub_const (P k))
  have ppB k x : B x * pd (unit k) (pd (unit k) B) x = g * n x - 2 * g ^ 2 * ((x k - P k) ^ 2 * n x) * (1 + n x / (2 * (1 - n x))) := by
    have := B0 x
    --> this : 0 < B x
    rw [pB, pd_const_mul, pd_mul (by fun_prop) ((dB x).fun_inv this.ne'), pd_mul (by fun_prop) (dn x), pc, pn,
      pd_comp (hasDerivAt_inv this.ne') (dB x), pB, ← B2]
    --> ⊢ B x * (g * ((1 * n x + (x.ofLp k - P.ofLp k) * (-2 * g * (x.ofLp k - P.ofLp k) * n x)) * (B x)⁻¹ + (x.ofLp k - P.ofLp k) * n x * (-(B x ^ 2)⁻¹ * (fun x => g * ((x.ofLp k - P.ofLp k) * n x * (B x)⁻¹)) x))) = g * n x - … * (1 + n x / (2 * B x ^ 2))
    field_simp; /-> ⊢ g * n x * (B x ^ 2 * (1 + -(g * (x.ofLp k - P.ofLp k) ^ 2 * 2)) + -(g * n x * (x.ofLp k - P.ofLp k) ^ 2)) = g * n x * (B x ^ 2 - g * (x.ofLp k - P.ofLp k) ^ 2 * (B x ^ 2 * 2 + n x)) -/ ring
  have := h.glue (e := 0) (k := fun x => 1 / 2 - m * GX g P x) repW good_zero (by fun_prop) hv cB cA
    (fun x => by rw [B2, sq_sqrt (n0 x).le]; ring) (fun u hu => ?_) le_rfl
  --> this : Good W (fun x => 1 / 2 - m * GX g P x) v (c + 0 - 10 * 0)
  · simpa using this
  --> u : Space → ℝ;  hu : Test u
  --> ⊢ ((q1 (fun x => 1 / 2) v' fun x => B x * u x) + q1 (fun x => 0) (fun x => 0) fun x => √(n x) * u x) ≤ q1 (fun x => 1 / 2 - m * GX g P x) v u + 0 * ∫ (x : Space), u x ^ 2
  have hv' := h.wv
  --> hv' : Weight v'
  have tB := cB.test hu
  --> tB : Test fun x => B x * u x
  have i1 k : Integrable fun x => B x ^ 2 * pd (unit k) u x ^ 2 := by
    simp only [B2, hn, ← GX_eq hg]; /-> ⊢ Integrable (fun x => (1 - 2 * m * GX g P x) * pd (unit k) u x ^ 2) volume -/ fun_prop
  have i2 k : Integrable fun x => B x * pd (unit k) (pd (unit k) B) x * u x ^ 2 := by
    have := sn.continuous; have := hu.continuous
    --> this✝ : Continuous n;  this : Continuous u
    simp only [ppB, pow_two (u _), ← mul_assoc _ (u _)]
    --> ⊢ Integrable (fun x => (g * n x - 2 * g ^ 2 * ((x.ofLp k - P.ofLp k) ^ 2 * n x) * (1 + n x / (2 * (1 - n x)))) * u x * u x) volume
    exact hu.integrable_mul (by fun_prop (disch := exact fun x => (mul_pos two_pos (n1 x)).ne'))
  have i3 : Integrable fun x => v' x * (B x * u x) ^ 2 := by
    generalize hw : (fun x => B x * u x) = w at tB
    --> w : Space → ℝ;  hw : (fun x => B x * u x) = w;  tB : Test w
    simp only [congrFun hw]; /-> ⊢ Integrable (fun x => v' x * w x ^ 2) volume -/ fun_prop
  have e1 : ∫ x, 1 / 2 * gradSq (fun x => B x * u x) x = (∫ x, (1 / 2 - m * GX g P x) * gradSq u x) -
      ∫ x, 1 / 2 * ∑ k, B x * pd (unit k) (pd (unit k) B) x * u x ^ 2 := by
    have e x : (1 / 2 - m * GX g P x) * gradSq u x = 1 / 2 * ∑ k, B x ^ 2 * pd (unit k) u x ^ 2 := by
      rw [← mul_sum, B2, hn, GX_eq hg, gradSq]; /-> ⊢ (1 / 2 - m * rexp (-g * ‖x - P‖ ^ 2)) * ∑ k, pd (unit k) u x ^ 2 = 1 / 2 * ((1 - (fun x => 2 * m * rexp (-g * ‖x - P‖ ^ 2)) x) * ∑ i, pd (unit i) u x ^ 2) -/ ring
    simp only [e, integral_const_mul]
    --> ⊢ 1 / 2 * ∫ (a : Space), gradSq (fun x => B x * u x) a = (1 / 2 * ∫ (a : Space), ∑ k, B a ^ 2 * pd (unit k) u a ^ 2) - 1 / 2 * ∫ (a : Space), ∑ k, B a * pd (unit k) (pd (unit k) B) a * u a ^ 2
    unfold gradSq
    --> ⊢ 1 / 2 * ∫ (a : Space), ∑ k, pd (unit k) (fun x => B x * u x) a ^ 2 = …
    rw [integral_finsetSum _ fun k _ => i1 k, integral_finsetSum _ fun k _ => i2 k, integral_finsetSum _ fun k _ => by
      --> k : Fin 3;  x✝ : k ∈ univ  ⊢ Integrable (fun a => pd (unit k) (fun x => B x * u x) a ^ 2) volume
      generalize (fun x => B x * u x) = w at tB; /-> w : Space → ℝ;  tB : Test w  ⊢ Integrable (fun a => pd (unit k) w a ^ 2) volume -/ fun_prop]
    --> ⊢ 1 / 2 * ∑ i, ∫ (a : Space), pd (unit i) (fun x => B x * u x) a ^ 2 = (1 / 2 * ∑ i, ∫ (a : Space), B a ^ 2 * pd (unit i) u a ^ 2) - 1 / 2 * ∑ i, ∫ (a : Space), B a * pd (unit i) (pd (unit i) B) a * u a ^ 2
    simp only [integral_pd_mul_sq cB.smooth hu, sum_sub_distrib, mul_sub]
  have i4 := (integrable_finsetSum univ fun k _ => i2 k).const_mul (1 / 2)
  --> i4 : Integrable (fun x => 1 / 2 * ∑ i, B x * pd (unit i) (pd (unit i) B) x * u x ^ 2) volume
  have e2 := integral_mono (i3.sub i4) (g := fun x => v x * u x ^ 2) (by fun_prop) fun x => by
    --> x : Space
    --> ⊢ ((fun x => v' x * (B x * u x) ^ 2) - fun x => 1 / 2 * ∑ i, B x * pd (unit i) (pd (unit i) B) x * u x ^ 2) x ≤ (fun x => v x * u x ^ 2) x
    have := mul_le_mul_of_nonneg_right (H x (n x) (by rw [hn])) (sq_nonneg (u x))
    --> this : ((1 - n x) * v' x - 3 / 2 * g * n x + g ^ 2 * (‖x - P‖ ^ 2 * n x) * (1 + n x / (2 * (1 - n x)))) * u x ^ 2 ≤ v x * u x ^ 2
    refine le_trans (le_of_eq ?_) this
    --> ⊢ … = ((1 - n x) * v' x - 3 / 2 * g * n x + g ^ 2 * (‖x - P‖ ^ 2 * n x) * (1 + n x / (2 * (1 - n x)))) * u x ^ 2
    simp only [Pi.sub_apply, ppB, mul_pow, B2, Fin.sum_univ_three, norm_sq3, PiLp.sub_apply]; ring
  --> e2 : ∫ (x : Space), ((fun x => v' x * (B x * u x) ^ 2) - fun x => 1 / 2 * ∑ i, B x * pd (unit i) (pd (unit i) B) x * u x ^ 2) x ≤ ∫ (x : Space), v x * u x ^ 2
  rw [integral_sub' i3 i4] at e2
  --> e2 : (∫ (a : Space), v' a * (B a * u a) ^ 2) - ∫ (a : Space), 1 / 2 * ∑ i, B a * pd (unit i) (pd (unit i) B) a * u a ^ 2 ≤ ∫ (x : Space), v x * u x ^ 2
  simp only [q1, zero_mul, integral_zero]
  --> ⊢ ((∫ (y : Space), 1 / 2 * gradSq (fun x => B x * u x) y) + ∫ (y : Space), v' y * (B y * u y) ^ 2) + (0 + 0) ≤ ((∫ (y : Space), (1 / 2 - m * GX g P y) * gradSq u y) + ∫ (y : Space), v y * u y ^ 2) + 0
  linarith

def Corner (V : Space → ℝ) (b : ℕ) (P : Space) (c : ℝ) : Prop :=
  Good W (fun x => 1 / 2 - bmc b * GX (bga b) P x) (fun x => kap - V x - GS (bVc b) P x) c

theorem corner (F : Rad.Facts) {t : ℕ} (ht : t < ntype) (h2 : bA (tB t) = 2) {P0 P1 P : Space} {z0 z1 c : ℝ}
    (a0 : 0 ≤ z0) (a1 : z0 ≤ 1) (b0 : 0 ≤ z1) (b1 : z1 ≤ 1) (d0 : tdB t ≤ ‖P - P0‖) (d1 : tdL t ≤ ‖P - P1‖)
    (h : Good W (fun x => 1 / 2 - tm t * GX (bga (tB t)) P x)
      (fun x => kap - GS (tV t) P x - (1 + eta) * z0 * VT 0 P0 x - (1 + eta) * z1 * VT 1 P1 x) c) :
    Corner (fun x => z0 * VT 0 P0 x + z1 * VT 1 P1 x) (tB t) P c := by
  have V0 x : 0 ≤ z0 * VT 0 P0 x + z1 * VT 1 P1 x := add_nonneg (mul_nonneg a0 (VT_nonneg ..)) (mul_nonneg b0 (VT_nonneg ..))
  have e0 := F.1.2.1
  --> e0 : 0 ≤ eta
  obtain ⟨hb, -, tm0, -⟩ := F.2.2.2.1 t ht
  --> hb : tB t < nbase;  tm0 : 0 ≤ tm t
  obtain ⟨-, hg, hm0, -, g4, -⟩ := F.2.1 _ hb
  --> hg : 0 < bga (tB t);  hm0 : 0 < bm (tB t);  g4 : 4 ≤ 100 * bga (tB t)
  obtain ⟨a, -⟩ | ⟨-, ⟨a, b⟩ | ⟨m1, r0, r1, r2, rc, hc⟩⟩ := F.2.2.2.2.1 t ht
  --> a : bA (tB t) < 2
  · omega
  --> a : tV t = bVc (tB t);  b : bmc (tB t) ≤ tm t
  · exact h.pw (by fun_prop) (by fun_prop) (fun x => by nlinarith [GX_pos (bga (tB t)) P x]) fun x => by
      --> x : Space
      --> ⊢ kap - GS (tV t) P x - (1 + eta) * z0 * VT 0 P0 x - (1 + eta) * z1 * VT 1 P1 x ≤ kap - … x - GS (bVc (tB t)) P x
      rw [a]; /-> ⊢ kap - GS (bVc (tB t)) P x - (1 + eta) * z0 * VT 0 P0 x - (1 + eta) * z1 * VT 1 P1 x ≤ … -/ nlinarith [mul_nonneg e0 (V0 x)]
  --> m1 : 2 * bmc (tB t) < 1;  r0 : 0 ≤ trc t;  r1 : trc t < tdB t;  r2 : trc t < tdL t
  --> rc : 2 * bmc (tB t) * rexp (-bga (tB t) * trc t ^ 2) * (1 + eta) ≤ eta
  --> hc : ∀ i < gN 2, 0 ≤ btr t i (bga (tB t)) (bmc (tB t)) (2 * bmc (tB t) * el 2 i 0 (bga (tB t))) (2 * bmc (tB t) * eh 2 i 0 (bga (tB t))) (if i + 1 < gN 2 then min (rx 2 (i + 1)) (trc t) else trc t) (glo 2 i (tV t))
  have m0 : 0 < bmc (tB t) := lt_of_lt_of_le (by positivity) ((F.2.2.1 _ hb).resolve_left (by omega)).1
  refine (h.pw (k := fun _ => 1 / 2) (by fun_prop) h.wv (fun x => by nlinarith [GX_pos (bga (tB t)) P x]) fun _ => le_rfl).btrans P
    (by fun_prop) m0 m1 hg.le fun x n hn => ?_
  --> x : Space;  n : ℝ;  hn : n = 2 * bmc (tB t) * rexp (-bga (tB t) * ‖x - P‖ ^ 2)
  --> ⊢ (1 - n) * (kap - GS (tV t) P x - (1 + eta) * z0 * VT 0 P0 x - (1 + eta) * z1 * VT 1 P1 x) - 3 / 2 * bga (tB t) * n + bga (tB t) ^ 2 * (‖x - P‖ ^ 2 * n) * (1 + n / (2 * (1 - n))) ≤ kap - … x - GS (bVc (tB t)) P x
  have hr := norm_nonneg (x - P)
  --> hr : 0 ≤ ‖x - P‖
  obtain ⟨i, I⟩ := cell F (G := 2) (by norm_num) hr
  --> i : ℕ;  I : In 2 i ‖x - P‖
  have hc := hc i I.lt
  --> hc : 0 ≤ btr t i (bga (tB t)) (bmc (tB t)) (2 * bmc (tB t) * el 2 i 0 (bga (tB t))) (2 * bmc (tB t) * eh 2 i 0 (bga (tB t))) (if i + 1 < gN 2 then min (rx 2 (i + 1)) (trc t) else trc t) (glo 2 i (tV t))
  have t0 := norm_sub_le_norm_sub_add_norm_sub P x P0
  --> t0 : ‖P - P0‖ ≤ ‖P - x‖ + ‖x - P0‖
  have t1 := norm_sub_le_norm_sub_add_norm_sub P x P1
  --> t1 : ‖P - P1‖ ≤ ‖P - x‖ + ‖x - P1‖
  rw [norm_sub_rev P x] at t0 t1
  --> t0 : ‖P - P0‖ ≤ ‖x - P‖ + ‖x - P0‖;  t1 : ‖P - P1‖ ≤ ‖x - P‖ + ‖x - P1‖
  have V0 := V0 x
  --> V0 : 0 ≤ z0 * VT 0 P0 x + z1 * VT 1 P1 x
  simp only [GS]
  --> ⊢ (1 - n) * (kap - gs (tV t) ‖x - P‖ - (1 + eta) * z0 * VT 0 P0 x - (1 + eta) * z1 * VT 1 P1 x) - 3 / 2 * bga (tB t) * n + … ≤ kap - (z0 * VT 0 P0 x + z1 * VT 1 P1 x) - gs (bVc (tB t)) ‖x - P‖
  generalize ‖x - P‖ = r at *
  --> r : ℝ;  hn : n = 2 * bmc (tB t) * rexp (-bga (tB t) * r ^ 2);  hr : 0 ≤ r;  I : In 2 i r
  --> t0 : ‖P - P0‖ ≤ r + ‖x - P0‖;  t1 : ‖P - P1‖ ≤ r + ‖x - P1‖
  --> ⊢ (1 - n) * (kap - gs (tV t) r - (1 + eta) * z0 * VT 0 P0 x - (1 + eta) * z1 * VT 1 P1 x) - 3 / 2 * bga (tB t) * n + bga (tB t) ^ 2 * (r ^ 2 * n) * (1 + n / (2 * (1 - n))) ≤ … - gs (bVc (tB t)) r
  generalize bga (tB t) = g at *
  --> g : ℝ;  h : Good W (fun x => 1 / 2 - tm t * GX g P x) … c;  hg : 0 < g;  g4 : 4 ≤ 100 * g
  --> rc : 2 * bmc (tB t) * rexp (-g * trc t ^ 2) * (1 + eta) ≤ eta
  --> hc✝ : ∀ i < gN 2, 0 ≤ btr t i g (bmc (tB t)) (2 * bmc (tB t) * el 2 i 0 g) (2 * bmc (tB t) * eh 2 i 0 g) (if i + 1 < gN 2 then min (rx 2 (i + 1)) (trc t) else trc t) (glo 2 i (tV t))
  --> hc : 0 ≤ btr t i g (bmc (tB t)) (2 * bmc (tB t) * el 2 i 0 g) (2 * bmc (tB t) * eh 2 i 0 g) … (glo 2 i (tV t))
  --> hn : n = 2 * bmc (tB t) * rexp (-g * r ^ 2)
  --> ⊢ … - 3 / 2 * g * n + g ^ 2 * (r ^ 2 * n) * (1 + n / (2 * (1 - n))) ≤ …
  generalize bmc (tB t) = m at *
  --> m : ℝ;  m1 : 2 * m < 1;  m0 : 0 < m;  rc : 2 * m * rexp (-g * trc t ^ 2) * (1 + eta) ≤ eta
  --> hc✝ : ∀ i < gN 2, 0 ≤ btr t i g m (2 * m * el 2 i 0 g) (2 * m * eh 2 i 0 g) … (glo 2 i (tV t))
  --> hc : 0 ≤ btr t i g m (2 * m * el 2 i 0 g) (2 * m * eh 2 i 0 g) … (glo 2 i (tV t))
  --> hn : n = 2 * m * rexp (-g * r ^ 2)
  have hq : ∃ q, (if i + 1 < gN 2 then min (rx 2 (i + 1)) (trc t) else trc t) = q ∧ q ≤ trc t ∧ (r ≤ trc t → r ≤ q) := by
    refine ⟨_, rfl, ?_⟩; split_ifs with a
    --> a : i + 1 < gN 2  ⊢ min (rx 2 (i + 1)) (trc t) ≤ trc t ∧ (r ≤ trc t → r ≤ min (rx 2 (i + 1)) (trc t))
    exacts [⟨min_le_right _ _, le_min (I.hi a)⟩, ⟨le_rfl, id⟩]
  obtain ⟨q, q0, q1, q2⟩ := hq
  --> q : ℝ;  q0 : (if i + 1 < gN 2 then min (rx 2 (i + 1)) (trc t) else trc t) = q;  q1 : q ≤ trc t
  --> q2 : r ≤ trc t → r ≤ q
  rw [q0] at hc
  --> hc : 0 ≤ btr t i g m (2 * m * el 2 i 0 g) (2 * m * eh 2 i 0 g) q (glo 2 i (tV t))
  have l : 2 * m * el 2 i 0 g ≤ n := by have := I.el 0 hg.le; rw [hn]; simp only [pow_zero, one_mul] at this; /-> this : el 2 i 0 g ≤ rexp (-g * r ^ 2)  ⊢ 2 * m * el 2 i 0 g ≤ 2 * m * rexp (-g * r ^ 2) -/ gcongr
  have u : n ≤ 2 * m * eh 2 i 0 g := by
    have := I.eh 0 (a := g) (by simp [hg.le]); rw [hn]; simp only [pow_zero, one_mul] at this; /-> this : rexp (-g * r ^ 2) ≤ eh 2 i 0 g  ⊢ 2 * m * rexp (-g * r ^ 2) ≤ 2 * m * eh 2 i 0 g -/ gcongr
  have u1 : 2 * m * eh 2 i 0 g < 1 := by
    have : eh 2 i 0 g ≤ 1 := by unfold eh; /-> ⊢ (if i + 1 < gN 2 then rx 2 (i + 1) ^ 0 * rexp (-g * rx 2 i ^ 2) else rexp (↑0 * rx 2 i - g * rx 2 i ^ 2)) ≤ 1 -/ split_ifs <;> simpa using exp_le1 hg.le (rx 2 i)
    nlinarith
  have n0 : 0 < n := by rw [hn]; /-> ⊢ 0 < 2 * m * rexp (-g * r ^ 2) -/ positivity
  have u2 : r ^ 2 * n ≤ 2 * m * eh 2 i 2 g := by
    have := I.eh 2 (a := g) (by push_cast; linarith); rw [hn]; /-> this : r ^ 2 * rexp (-g * r ^ 2) ≤ eh 2 i 2 g  ⊢ r ^ 2 * (2 * m * rexp (-g * r ^ 2)) ≤ 2 * m * eh 2 i 2 g -/ nlinarith
  unfold btr at hc
  --> hc : 0 ≤ min ((1 - 2 * m * eh 2 i 0 g) * glo 2 i (tV t)) ((1 - 2 * m * el 2 i 0 g) * glo 2 i (tV t)) - (ghi 2 i (bVc (tB t)) + max (2 * m * eh 2 i 0 g - eta * (1 - 2 * m * eh 2 i 0 g)) 0 * (Vt 0 (tdB t - q) + Vt 1 (tdL t - q)) - 2 * m * el 2 i 0 g * (kap + 3 / 2 * g) + g ^ 2 * (2 * m * eh 2 i 2 g) * (1 + 2 * m * eh 2 i 0 g / (2 * (1 - 2 * m * eh 2 i 0 g))))
  generalize 2 * m * el 2 i 0 g = nl at *
  --> nl : ℝ;  hc : 0 ≤ min … ((1 - nl) * glo 2 i (tV t)) - (… - nl * (kap + 3 / 2 * g) + …);  l : nl ≤ n
  generalize 2 * m * eh 2 i 0 g = nh at *
  --> nh : ℝ;  u : n ≤ nh;  u1 : nh < 1
  --> hc : 0 ≤ min ((1 - nh) * glo 2 i (tV t)) ((1 - nl) * glo 2 i (tV t)) - (ghi 2 i (bVc (tB t)) + max (nh - eta * (1 - nh)) 0 * … - nl * (kap + 3 / 2 * g) + g ^ 2 * (2 * m * eh 2 i 2 g) * (1 + nh / (2 * (1 - nh))))
  have f1 : min ((1 - nh) * glo 2 i (tV t)) ((1 - nl) * glo 2 i (tV t)) ≤ (1 - n) * gs (tV t) r := by
    refine le_trans ?_ (mul_le_mul_of_nonneg_left (I.glo _) (by linarith))
    --> ⊢ min ((1 - nh) * glo 2 i (tV t)) ((1 - nl) * glo 2 i (tV t)) ≤ (1 - n) * glo 2 i (tV t)
    rcases le_total 0 (glo 2 i (tV t)) with p | p
    --> p : 0 ≤ glo 2 i (tV t)
    exacts [(min_le_left _ _).trans (mul_le_mul_of_nonneg_right (by linarith) p), (min_le_right _ _).trans (mul_le_mul_of_nonpos_right (by linarith) p)]
  have s0 := Vt_nonneg 0 (r := tdB t - q) (by linarith)
  --> s0 : 0 ≤ Vt 0 (tdB t - q)
  have s1 := Vt_nonneg 1 (r := tdL t - q) (by linarith)
  --> s1 : 0 ≤ Vt 1 (tdL t - q)
  have f2 : (n - eta * (1 - n)) * (z0 * VT 0 P0 x + z1 * VT 1 P1 x) ≤ max (nh - eta * (1 - nh)) 0 * (Vt 0 (tdB t - q) + Vt 1 (tdL t - q)) := by
    rcases le_total r (trc t) with p | p
    --> p : r ≤ trc t
    · have := q2 p
      --> this : r ≤ q
      exact mul_le_mul (le_max_of_le_left (by nlinarith)) (add_le_add
        ((mul_le_of_le_one_left (VT_nonneg ..) a1).trans (Vt_anti _ (by linarith) (by linarith)))
        ((mul_le_of_le_one_left (VT_nonneg ..) b1).trans (Vt_anti _ (by linarith) (by linarith)))) V0 (le_max_right _ _)
    --> p : trc t ≤ r
    · have : n ≤ 2 * m * exp (-g * trc t ^ 2) := by
        rw [hn]; /-> ⊢ 2 * m * rexp (-g * r ^ 2) ≤ 2 * m * rexp (-g * trc t ^ 2) -/ exact mul_le_mul_of_nonneg_left (exp_le_exp.2 (mul_le_mul_of_nonpos_left (pow_le_pow_left₀ r0 p 2) (by linarith))) (by linarith)
      have := mul_le_mul_of_nonneg_right this (show 0 ≤ 1 + eta by linarith)
      --> this : n * (1 + eta) ≤ 2 * m * rexp (-g * trc t ^ 2) * (1 + eta)
      exact (mul_nonpos_of_nonpos_of_nonneg (by linarith) V0).trans (by positivity)
  have f3 : g ^ 2 * (r ^ 2 * n) * (1 + n / (2 * (1 - n))) ≤ g ^ 2 * (2 * m * eh 2 i 2 g) * (1 + nh / (2 * (1 - nh))) := by
    have : 0 < 1 - nh := by linarith
    have : 0 < 1 - n := by linarith
    have : 0 ≤ nh := by linarith
    have : 0 ≤ 2 * m * eh 2 i 2 g := le_trans (by positivity) u2
    generalize 2 * m * eh 2 i 2 g = y at *
    --> y : ℝ;  u2 : r ^ 2 * n ≤ y;  hc : 0 ≤ … - (… + g ^ 2 * y * (1 + nh / (2 * (1 - nh))));  this : 0 ≤ y
    --> ⊢ g ^ 2 * (r ^ 2 * n) * (1 + n / (2 * (1 - n))) ≤ g ^ 2 * y * (1 + nh / (2 * (1 - nh)))
    gcongr
  have f4 := mul_le_mul_of_nonneg_right l (show 0 ≤ kap + 3 / 2 * g by linarith [F.1.1])
  --> f4 : nl * (kap + 3 / 2 * g) ≤ n * (kap + 3 / 2 * g)
  linarith [I.ghi (bVc (tB t))]

def GV (V : Space → ℝ) (c : ℝ) : Prop := Good W (fun _ => 1 / 2) (fun x => kap - V x) c
theorem GV.w {V c} (h : GV V c) : Weight V := by
  simpa using (Weight.const kap).sub h.wv
theorem GV.le {V V' : Space → ℝ} {c c'} (h : GV V' c') (hV : Weight V) (h1 : ∀ x, V x ≤ V' x) (h2 : c ≤ c') : GV V c :=
  (Good.pw h (by fun_prop) (by fun_prop) (fun _ => le_rfl) fun x => by linarith [h1 x]).weaken h2

theorem jensen (F : Rad.Facts) {b : ℕ} (hb : b < nbase) (h2 : bA b = 2) {V : Space → ℝ} (hV : Weight V) {ι : Type} (s : Finset ι)
    (l c : ι → ℝ) (Q : ι → Space) (P : Space) (h0 : ∀ a ∈ s, 0 ≤ l a) (h1 : ∑ a ∈ s, l a = 1)
    (hG : ∀ a ∈ s, Corner V b (Q a) (c a)) (hd : ∀ x, ∑ a ∈ s, l a * ‖x - Q a‖ ^ 2 ≤ ‖x - P‖ ^ 2 + bd b) (hz : 1 ≤ bz b) :
    GV (fun x => V x + VT 2 P x) (∑ a ∈ s, l a * c a) := by
  obtain ⟨-, hg, hm0, -⟩ := F.2.1 _ hb
  --> hg : 0 < bga b;  hm0 : 0 < bm b
  obtain ⟨j1, j2, j3⟩ := (F.2.2.1 _ hb).resolve_left (by omega)
  --> j1 : bm b * rexp (bga b * bd b) ≤ bmc b;  j2 : gl (bVc b) = gl (bV b)
  --> j3 : ∀ m < gl (bV b), gi (bVc b) m = gi (bV b) m ∧ 0 ≤ gc (bV b) m ∧ gc (bV b) m * rexp (ga (bV b) m * bd b) ≤ gc (bVc b) m
  have J {g m m' : ℝ} (hg : 0 ≤ g) (hm : 0 ≤ m) (h : m * exp (g * bd b) ≤ m') (x : Space) :
      m * exp (-g * ‖x - P‖ ^ 2) ≤ ∑ a ∈ s, l a * (m' * exp (-g * ‖x - Q a‖ ^ 2)) := by
    have := convexOn_exp.map_sum_le (p := fun a => -g * ‖x - Q a‖ ^ 2) h0 h1 fun _ _ => trivial
    --> this : rexp (∑ i ∈ s, l i • (-g * ‖x - Q i‖ ^ 2)) ≤ ∑ i ∈ s, l i • rexp (-g * ‖x - Q i‖ ^ 2)
    simp only [smul_eq_mul, mul_left_comm (l _), ← mul_sum] at this ⊢
    --> this : rexp (-g * ∑ i ∈ s, l i * ‖x - Q i‖ ^ 2) ≤ ∑ x_1 ∈ s, l x_1 * rexp (-g * ‖x - Q x_1‖ ^ 2)
    --> ⊢ m * rexp (-g * ‖x - P‖ ^ 2) ≤ m' * ∑ i ∈ s, l i * rexp (-g * ‖x - Q i‖ ^ 2)
    refine le_trans ?_ (mul_le_mul h this (exp_pos _).le (le_trans (by positivity) h))
    --> ⊢ m * rexp (-g * ‖x - P‖ ^ 2) ≤ m * rexp (g * bd b) * rexp (-g * ∑ i ∈ s, l i * ‖x - Q i‖ ^ 2)
    rw [mul_assoc, ← exp_add]
    --> ⊢ m * rexp (-g * ‖x - P‖ ^ 2) ≤ m * rexp (g * bd b + -g * ∑ i ∈ s, l i * ‖x - Q i‖ ^ 2)
    exact mul_le_mul_of_nonneg_left (exp_le_exp.2 (by nlinarith [hd x])) hm
  have := Good.comb (k := fun x => 1 / 2 - bm b * GX (bga b) P x) (v := fun x => kap - V x - GS (bV b) P x) s l _ _ c
    (by fun_prop) (by fun_prop) h0 h1 hG fun u hu => by
      --> u : Space → ℝ;  hu : Test u
      --> ⊢ ∑ a ∈ s, l a * q1 (fun x => 1 / 2 - bmc b * GX (bga b) (Q a) x) (fun x => kap - V x - GS (bVc b) (Q a) x) u ≤ q1 (fun x => 1 / 2 - bm b * GX (bga b) P x) (fun x => kap - V x - GS (bV b) P x) u
      refine le_trans (le_of_eq ?_) (q1_mono (k' := fun x => ∑ a ∈ s, l a * (1 / 2 - bmc b * GX (bga b) (Q a) x))
        (v' := fun x => ∑ a ∈ s, l a * (kap - V x - GS (bVc b) (Q a) x)) (by fun_prop) (by fun_prop) (by fun_prop) (by fun_prop) hu (fun x => ?_) fun x => ?_)
      --> ⊢ … = q1 (fun x => ∑ a ∈ s, l a * (1 / 2 - bmc b * GX (bga b) (Q a) x)) (fun x => ∑ a ∈ s, l a * (kap - V x - GS (bVc b) (Q a) x)) u
      · simp (disch := fun_prop) only [q1, sum_mul, integral_finsetSum]
        --> ⊢ ∑ a ∈ s, l a * ((∫ (y : Space), (1 / 2 - bmc b * GX (bga b) (Q a) y) * gradSq u y) + ∫ (y : Space), (kap - V y - GS (bVc b) (Q a) y) * u y ^ 2) = (∑ i ∈ s, ∫ (a : Space), l i * (1 / 2 - bmc b * GX (bga b) (Q i) a) * gradSq u a) + ∑ i ∈ s, ∫ (a : Space), l i * (kap - V a - GS (bVc b) (Q i) a) * u a ^ 2
        simp only [mul_assoc, integral_const_mul, mul_add, sum_add_distrib]
      --> x : Space  ⊢ ∑ a ∈ s, l a * (1 / 2 - bmc b * GX (bga b) (Q a) x) ≤ 1 / 2 - bm b * GX (bga b) P x
      · simp only [mul_sub, sum_sub_distrib, ← sum_mul, h1, GX_eq hg.le]
        --> ⊢ 1 * (1 / 2) - ∑ x_1 ∈ s, l x_1 * (bmc b * rexp (-bga b * ‖x - Q x_1‖ ^ 2)) ≤ 1 / 2 - bm b * rexp (-bga b * ‖x - P‖ ^ 2)
        linarith [J hg.le hm0.le j1 x]
      --> x : Space  ⊢ ∑ a ∈ s, l a * (kap - V x - GS (bVc b) (Q a) x) ≤ kap - V x - GS (bV b) P x
      · simp only [mul_sub, sum_sub_distrib, ← sum_mul, h1, one_mul]
        --> ⊢ kap - V x - ∑ x_1 ∈ s, l x_1 * GS (bVc b) (Q x_1) x ≤ kap - V x - GS (bV b) P x
        refine sub_le_sub_left ?_ _
        --> ⊢ GS (bV b) P x ≤ ∑ x_1 ∈ s, l x_1 * GS (bVc b) (Q x_1) x
        simp only [GS, gs, mul_sum, j2]; rw [sum_comm]
        --> ⊢ ∑ m ∈ range (gl (bV b)), gc (bV b) m * rexp (-ga (bV b) m * ‖x - P‖ ^ 2) ≤ ∑ y ∈ range (gl (bV b)), ∑ x_1 ∈ s, l x_1 * (gc (bVc b) y * rexp (-ga (bVc b) y * ‖x - Q x_1‖ ^ 2))
        refine sum_le_sum fun m hm => ?_
        --> m : ℕ;  hm : m ∈ range (gl (bV b))
        --> ⊢ … ≤ ∑ x_1 ∈ s, l x_1 * (gc (bVc b) m * rexp (-ga (bVc b) m * ‖x - Q x_1‖ ^ 2))
        obtain ⟨a, b1, b2⟩ := j3 m (mem_range.1 hm)
        --> a : gi (bVc b) m = gi (bV b) m;  b1 : 0 ≤ gc (bV b) m
        --> b2 : gc (bV b) m * rexp (ga (bV b) m * bd b) ≤ gc (bVc b) m
        rw [show ga (bVc b) m = ga (bV b) m by simp only [ga, a]]
        --> ⊢ … ≤ ∑ x_1 ∈ s, l x_1 * (gc (bVc b) m * rexp (-ga (bV b) m * ‖x - Q x_1‖ ^ 2))
        exact J (ga_nonneg _ _) b1 b2 x
  --> this : Good W (fun x => 1 / 2 - bm b * GX (bga b) P x) (fun x => kap - V x - GS (bV b) P x) (∑ a ∈ s, l a * c a)
  have := Good.base F hb hz le_rfl (k := fun _ => 1 / 2) (v := fun x => kap - V x) (by fun_prop) (by fun_prop) this
  --> this : Good W (fun x => 1 / 2) (fun x => kap - V x - 1 * VT (bA b) P x) (∑ a ∈ s, l a * c a)
  simpa only [GV, h2, one_mul, sub_sub] using this

theorem ramp {T L : ℝ} (hL : 0 < L) (h : π / 2 < T * L) : ∃ θ θ' : ℝ → ℝ, ContDiff ℝ (⊤ : ℕ∞) θ ∧ (∀ t, HasDerivAt θ (θ' t) t) ∧
    ∀ t, |θ' t| ≤ T ∧ |θ t| ≤ T * max t 0 ∧ |π / 2 - θ t| ≤ T * max (L - t) 0 := by
  have hT : 0 < T := by nlinarith [pi_pos]
  let f : ContDiffBump (L / 2) := ⟨π / 4 / T, L / 2, by positivity, by rw [div_lt_iff₀ hT]; /-> ⊢ π / 4 < L / 2 * T -/ linarith⟩
  have hI : π / 2 / T ≤ ∫ t, f t := by
    have := f.measure_closedBall_le_integral volume
    --> this : volume.real (Metric.closedBall (L / 2) f.rIn) ≤ ∫ (x : ℝ), ↑f x
    rw [Real.volume_real_closedBall f.rIn_pos.le] at this
    --> this : 2 * f.rIn ≤ ∫ (x : ℝ), ↑f x
    exact le_trans (le_of_eq (by simp only [f]; ring)) this
  have I0 : 0 < ∫ t, f t := lt_of_lt_of_le (by positivity) hI
  let g : ℝ → ℝ := fun t => π / 2 / (∫ t, f t) * f t
  have sg : ContDiff ℝ (⊤ : ℕ∞) g := contDiff_const.mul f.contDiff
  have cg := sg.continuous
  --> cg : Continuous g
  have gT t : |g t| ≤ T := by
    rw [abs_of_nonneg (mul_nonneg (by positivity) f.nonneg)]
    --> ⊢ (π / 2 / ∫ (t : ℝ), ↑f t) * ↑f t ≤ T
    exact (mul_le_of_le_one_right (by positivity) f.le_one).trans ((div_le_comm₀ I0 hT).2 hI)
  have g0 t (h : t ≤ 0 ∨ L ≤ t) : g t = 0 := by
    simp only [g]; rw [f.zero_of_le_dist (x := t), mul_zero]
    --> ⊢ f.rOut ≤ dist t (L / 2)
    rw [Real.dist_eq, le_abs]; simp only [f]; rcases h with h | h; (right; linarith); /-> h : L ≤ t  ⊢ L / 2 ≤ t - L / 2 ∨ L / 2 ≤ -(t - L / 2) -/ (left; /-> ⊢ L / 2 ≤ t - L / 2 -/ linarith)
  have gI : ∫ t in 0..L, g t = π / 2 := by
    rw [intervalIntegral.integral_eq_integral_of_support_subset, integral_const_mul, div_mul_cancel₀ _ I0.ne']
    --> ⊢ Function.support g ⊆ Set.Ioc 0 L
    intro t ht; constructor <;> by_contra c
    --> t : ℝ;  ht : t ∈ Function.support g;  c : ¬0 < t  ⊢ False
    exacts [ht (g0 t (.inl (not_lt.1 c))), ht (g0 t (.inr (not_le.1 c).le))]
  have d t := (cg.integral_hasStrictDerivAt 0 t).hasDerivAt
  --> d : ∀ (t : ℝ), HasDerivAt (fun u => ∫ (x : ℝ) in 0..u, g x) (g t) t
  have bd {a b : ℝ} (h : a ≤ b) : |∫ t in a..b, g t| ≤ T * (b - a) := by
    simpa [abs_of_nonneg (sub_nonneg.2 h)] using intervalIntegral.norm_integral_le_of_norm_le_const (a := a) (b := b) (f := g) fun t _ => gT t
  refine ⟨fun t => ∫ s in 0..t, g s, g, contDiff_infty_iff_deriv.2 ⟨fun t => (d t).differentiableAt, by rwa [funext fun t => (d t).deriv]⟩, d, fun t => ⟨gT t, ?_, ?_⟩⟩
  --> t : ℝ  ⊢ |(fun t => ∫ (s : ℝ) in 0..t, g s) t| ≤ T * max t 0
  · rcases le_total 0 t with c | c
    --> c : 0 ≤ t
    · simpa [c] using bd c
    --> c : t ≤ 0
    · simp only; rw [intervalIntegral.integral_congr (g := fun _ => 0) fun s hs => g0 s (.inl (by rw [Set.uIcc_of_ge c] at hs; exact hs.2))]; /-> ⊢ |∫ (x : ℝ) in 0..t, 0| ≤ T * max t 0 -/ simp [c]
  --> t : ℝ  ⊢ |π / 2 - (fun t => ∫ (s : ℝ) in 0..t, g s) t| ≤ T * max (L - t) 0
  · simp only; rw [← gI, intervalIntegral.integral_interval_sub_left (cg.intervalIntegrable _ _) (cg.intervalIntegrable _ _)]
    --> ⊢ |∫ (x : ℝ) in t..L, g x| ≤ T * max (L - t) 0
    rcases le_total t L with c | c
    --> c : t ≤ L
    · simpa [c] using bd c
    --> c : L ≤ t
    · rw [intervalIntegral.integral_congr (g := fun _ => 0) fun s hs => g0 s (.inr (by rw [Set.uIcc_of_ge c] at hs; exact hs.1))]; /-> ⊢ |∫ (x : ℝ) in t..L, 0| ≤ T * max (L - t) 0 -/ simp [c]

def Leak (j : ℕ) (k : Fin 3) (s t : ℝ) (V : Space → ℝ) (e : ℝ) : Prop :=
  ∀ x w, 0 ≤ w → w ≤ 1 → w ≤ (uT j * max (s * x k - t) 0) ^ 2 → w * V x ≤ e
theorem Leak.add {j k s t V V' e e'} (h : Leak j k s t V e) (h' : Leak j k s t V' e') : Leak j k s t (fun x => V x + V' x) (e + e') :=
  fun x w a b c => by linarith [h x w a b c, h' x w a b c]
theorem Leak.nn {j k s t V e} (h : Leak j k s t V e) : 0 ≤ e := by simpa using h 0 0 le_rfl zero_le_one (sq_nonneg _)
theorem Leak.mul {j k s t V e} {z : ℝ} (h : Leak j k s t V e) (h0 : 0 ≤ z) (h1 : z ≤ 1) : Leak j k s t (fun x => z * V x) e :=
  fun x w a b c => by nlinarith [h x w a b c, h.nn]
theorem leakA (F : Rad.Facts) {j : ℕ} (hj : j < nglue) (A : ℕ) (hA : A < 3) {k : Fin 3} {s t : ℝ} (hs : |s| = 1) (P : Space)
    (h : s * P k + ud j A ≤ t) : Leak j k s t (fun x => VT A P x) (ue j A) := fun x w _ b c =>
  leak F hj hA (norm_nonneg _) b c (by
    --> ⊢ s * x.ofLp k - t ≤ ‖x - P‖ - ud j A
    have := PiLp.norm_apply_le (x - P) k
    --> this : ‖(x - P).ofLp k‖ ≤ ‖x - P‖
    have h2 := le_abs_self (s * (x k - P k))
    --> h2 : s * (x.ofLp k - P.ofLp k) ≤ |s * (x.ofLp k - P.ofLp k)|
    rw [abs_mul, hs] at h2
    --> h2 : s * (x.ofLp k - P.ofLp k) ≤ 1 * |x.ofLp k - P.ofLp k|
    simp only [PiLp.sub_apply, norm_eq_abs] at this; /-> this : |x.ofLp k - P.ofLp k| ≤ ‖x - P‖ -/ linarith)

theorem GV.glue (F : Rad.Facts) {j : ℕ} (hj : j < nglue) {V V' : Space → ℝ} {c c' e e' s t : ℝ} {k : Fin 3} (h : GV V c) (h' : GV V' c')
    (hs : |s| = 1) (l : Leak j k s t V e) (l' : Leak j k (-s) (-t - uL j) V' e') :
    GV (fun x => V x + V' x) (c + c' - 10 * (uT j ^ 2 / 2 + e + e')) := by
  obtain ⟨a, b, -⟩ := F.2.2.2.2.2.2.2.1 j hj
  --> a : 0 < uL j;  b : π / 2 < uT j * uL j
  obtain ⟨θ, θ', sm, d, H⟩ := ramp a b
  --> θ θ' : ℝ → ℝ;  sm : ContDiff ℝ (↑⊤) θ;  d : ∀ (t : ℝ), HasDerivAt θ (θ' t) t
  --> H : ∀ (t : ℝ), |θ' t| ≤ uT j ∧ |θ t| ≤ uT j * max t 0 ∧ |π / 2 - θ t| ≤ uT j * max (uL j - t) 0
  have w := h.w; have w' := h'.w; have := l.nn; have := l'.nn
  --> w : Weight V;  w' : Weight V';  this✝ : 0 ≤ e;  this : 0 ≤ e'
  obtain ⟨f, hf⟩ : ∃ f : Space → ℝ, f = fun x => θ (s * x k - t) := ⟨_, rfl⟩
  have sf : ContDiff ℝ (⊤ : ℕ∞) f := by rw [hf]; /-> ⊢ ContDiff ℝ ↑⊤ fun x => θ (s * x.ofLp k - t) -/ fun_prop
  have df := sf.differentiable (by simp)
  --> df : Differentiable ℝ f
  have cA : Cut fun x => cos (f x) := ⟨sf.cos, fun x => cos_sq_le_one _⟩
  have cB : Cut fun x => sin (f x) := ⟨sf.sin, fun x => sin_sq_le_one _⟩
  have sq {a b : ℝ} (h : |a| ≤ b) : a ^ 2 ≤ b ^ 2 := sq_le_sq.2 (h.trans (le_abs_self _))
  have gf x : gradSq f x ≤ uT j ^ 2 := by
    have p m : pd (unit m) f x = θ' (s * x k - t) * (s * unit m k) := by
      rw [hf, pd_comp (f := fun x : Space => s * x k - t) (d _) (by fun_prop)]; congr 1
      --> ⊢ pd (unit m) (fun x => s * x.ofLp k - t) x = s * (unit m).ofLp k
      exact pd_of_line (by fun_prop) (by simpa using ((((hasDerivAt_id' (0:ℝ)).mul_const (unit m k)).const_add (x k)).const_mul s).sub_const t)
    have s2 : s ^ 2 = 1 := by rw [← sq_abs, hs, one_pow]
    simp only [gradSq, p]
    --> ⊢ ∑ x_1, (θ' (s * x.ofLp k - t) * (s * (unit x_1).ofLp k)) ^ 2 ≤ uT j ^ 2
    simpa [unit, mul_pow, s2] using sq (H (s * x k - t)).1
  refine Good.glue repW h h' (by fun_prop) (by fun_prop) cA cB (fun x => cos_sq_add_sin_sq _) (fun u hu => ?_) (by positivity)
  --> u : Space → ℝ;  hu : Test u
  --> ⊢ ((q1 (fun x => 1 / 2) (fun x => kap - V x) fun x => cos (f x) * u x) + q1 (fun x => 1 / 2) (fun x => kap - V' x) fun x => sin (f x) * u x) ≤ q1 (fun x => 1 / 2) (fun x => kap - (fun x => V x + V' x) x) u + (uT j ^ 2 / 2 + e + e') * ∫ (x : Space), u x ^ 2
  have key {p q : Space → ℝ} (hp : Test p) (hq : Test q) {E : ℝ}
      (h : ∀ x, (1 / 2 * gradSq p x + (kap - V x) * p x ^ 2) + (1 / 2 * gradSq q x + (kap - V' x) * q x ^ 2) ≤ 1 / 2 * gradSq u x + (kap - (V x + V' x)) * u x ^ 2 + E * u x ^ 2) :
      q1 (fun _ => 1 / 2) (fun x => kap - V x) p + q1 (fun _ => 1 / 2) (fun x => kap - V' x) q ≤ q1 (fun _ => 1 / 2) (fun x => kap - (V x + V' x)) u + E * ∫ x, u x ^ 2 := by
    have := integral_mono (μ := volume) (by fun_prop) (by fun_prop) h
    --> this : ∫ (x : Space), 1 / 2 * gradSq p x + (kap - V x) * p x ^ 2 + (1 / 2 * gradSq q x + (kap - V' x) * q x ^ 2) ≤ ∫ (x : Space), 1 / 2 * gradSq u x + (kap - (V x + V' x)) * u x ^ 2 + E * u x ^ 2
    simpa (disch := fun_prop) only [q1, integral_add, integral_const_mul] using this
  --> key : ∀ {p q : Space → ℝ}, Test p → Test q → ∀ {E : ℝ}, (∀ (x : Space), 1 / 2 * gradSq p x + (kap - V x) * p x ^ 2 + (1 / 2 * gradSq q x + (kap - V' x) * q x ^ 2) ≤ 1 / 2 * gradSq u x + (kap - (V x + V' x)) * u x ^ 2 + E * u x ^ 2) → q1 (fun x => 1 / 2) (fun x => kap - V x) p + q1 (fun x => 1 / 2) (fun x => kap - V' x) q ≤ q1 (fun x => 1 / 2) (fun x => kap - (V x + V' x)) u + E * ∫ (x : Space), u x ^ 2
  refine key (cA.test hu) (cB.test hu) fun x => ?_
  --> x : Space
  --> ⊢ 1 / 2 * gradSq (fun x => cos (f x) * u x) x + (kap - V x) * (cos (f x) * u x) ^ 2 + (1 / 2 * gradSq (fun x => sin (f x) * u x) x + (kap - V' x) * (sin (f x) * u x) ^ 2) ≤ 1 / 2 * gradSq u x + (kap - (V x + V' x)) * u x ^ 2 + (uT j ^ 2 / 2 + e + e') * u x ^ 2
  have du : DifferentiableAt ℝ u x := hu.smooth.differentiable (by simp) x
  have cs := cos_sq_add_sin_sq (f x)
  --> cs : cos (f x) ^ 2 + sin (f x) ^ 2 = 1
  have e1 : gradSq (fun x => cos (f x) * u x) x + gradSq (fun x => sin (f x) * u x) x = gradSq u x + gradSq f x * u x ^ 2 := by
    simp only [gradSq, sum_mul, ← sum_add_distrib]
    --> ⊢ ∑ x_1, (pd (unit x_1) (fun x => cos (f x) * u x) x ^ 2 + pd (unit x_1) (fun x => sin (f x) * u x) x ^ 2) = ∑ x_1, (pd (unit x_1) u x ^ 2 + pd (unit x_1) f x ^ 2 * u x ^ 2)
    refine sum_congr rfl fun m _ => ?_
    --> m : Fin 3;  x✝ : m ∈ univ
    --> ⊢ pd (unit m) (fun x => cos (f x) * u x) x ^ 2 + pd (unit m) (fun x => sin (f x) * u x) x ^ 2 = pd (unit m) u x ^ 2 + pd (unit m) f x ^ 2 * u x ^ 2
    rw [pd_mul (df x).cos du, pd_mul (df x).sin du, pd_comp (hasDerivAt_cos _) (df x), pd_comp (hasDerivAt_sin _) (df x)]
    --> ⊢ (-sin (f x) * pd (unit m) f x * u x + cos (f x) * pd (unit m) u x) ^ 2 + (cos (f x) * pd (unit m) f x * u x + sin (f x) * pd (unit m) u x) ^ 2 = …
    linear_combination (pd (unit m) u x ^ 2 + pd (unit m) f x ^ 2 * u x ^ 2) * cs
  have l1 := l x _ (sq_nonneg _) (sin_sq_le_one (f x)) (sin_sq_le_sq.trans (by rw [hf]; /-> ⊢ (fun x => θ (s * x.ofLp k - t)) x ^ 2 ≤ (uT j * max (s * x.ofLp k - t) 0) ^ 2 -/ exact sq (H _).2.1))
  --> l1 : sin (f x) ^ 2 * V x ≤ e
  have l2 := l' x _ (sq_nonneg _) (cos_sq_le_one (f x)) (by
    --> ⊢ cos (f x) ^ 2 ≤ (uT j * max (-s * x.ofLp k - (-t - uL j)) 0) ^ 2
    rw [← sin_pi_div_two_sub, hf, show -s * x k - (-t - uL j) = uL j - (s * x k - t) by ring]; /-> ⊢ sin (π / 2 - (fun x => θ (s * x.ofLp k - t)) x) ^ 2 ≤ (uT j * max (uL j - (s * x.ofLp k - t)) 0) ^ 2 -/ exact sin_sq_le_sq.trans (sq (H _).2.2))
  --> l2 : cos (f x) ^ 2 * V' x ≤ e'
  have l3 := mul_le_mul_of_nonneg_right (add_le_add (add_le_add l1 l2) (div_le_div_of_nonneg_right (gf x) two_pos.le)) (sq_nonneg (u x))
  --> l3 : (sin (f x) ^ 2 * V x + cos (f x) ^ 2 * V' x + gradSq f x / 2) * u x ^ 2 ≤ (e + e' + uT j ^ 2 / 2) * u x ^ 2
  simp only [mul_pow, cos_sq'] at l3 ⊢
  --> l3 : (sin (f x) ^ 2 * V x + (1 - sin (f x) ^ 2) * V' x + gradSq f x / 2) * u x ^ 2 ≤ (e + e' + uT j ^ 2 / 2) * u x ^ 2
  --> ⊢ … + (kap - V x) * ((1 - sin (f x) ^ 2) * u x ^ 2) + (… + (kap - V' x) * (sin (f x) ^ 2 * u x ^ 2)) ≤ …
  linarith

theorem GV.shift {V V' : Space → ℝ} {c : ℝ} (h : GV V' c) (t : Space) (hV : Weight V) (e : ∀ x, V' x = V (x + t)) : GV V c :=
  Good.motion h (.refl ℝ _) t (by fun_prop) (by fun_prop) (fun _ => rfl) fun x => by simp [e]
end LB
end
end

-- Module Cov
def Cov.Facts : Prop :=
  (∀ «r» : ℕ, «r» < (Numerics.«ninst») → (∀ «A» : ℕ, «A» < (2 : ℕ) → (((Numerics.«iT» «r» «A») < (Numerics.«ntype»)) ∧ (((Numerics.«bA» (Numerics.«tB» (Numerics.«iT» «r» «A»))) = «A») ∧ (((0 : ℝ) ≤ (Numerics.«iz» «r» «A»)) ∧ (((Numerics.«iz» «r» «A») ≤ (1 : ℝ)) ∧ ((((1 : ℝ) … (the rest restates the numerics in Lean)
section
noncomputable section
open MeasureTheory Finset QM Numerics
namespace LB
open Real

def pt (x y : ℝ) : Space := !₂[x, y, 0]
@[simp] theorem pt0 (x y) : pt x y 0 = x := rfl
@[simp] theorem pt1 (x y) : pt x y 1 = y := rfl
@[simp] theorem pt2 (x y) : pt x y 2 = 0 := rfl
theorem pt_dist (x y a b) : ‖pt x y - pt a b‖ ^ 2 = (x - a) ^ 2 + (y - b) ^ 2 := by simp [norm_sq3]
def PG (p : ℕ) : Prop := Good W
  (fun x => 1 / 2 - tm (pT p) * GX (bga (tB (pT p))) (pt (px p) (py p)) x - tm (iT (pI p) 0) * GX (bga (tB (iT (pI p) 0))) (pt 0 0) x
    - tm (iT (pI p) 1) * GX (bga (tB (iT (pI p) 1))) (pt (iR (pI p)) 0) x)
  (fun x => kap - GS (tV (pT p)) (pt (px p) (py p)) x - GS (tV (iT (pI p) 0)) (pt 0 0) x - GS (tV (iT (pI p) 1)) (pt (iR (pI p)) 0) x) (pc p)
def Vcl (r : ℕ) (x : Space) : ℝ := iz r 0 * VT 0 (pt 0 0) x + iz r 1 * VT 1 (pt (iR r) 0) x
@[fun_prop] theorem Vcl_w (r : ℕ) : Weight fun x => Vcl r x := by unfold Vcl; /-> ⊢ Weight fun x => iz r 0 * VT 0 (pt 0 0) x + iz r 1 * VT 1 (pt (iR r) 0) x -/ fun_prop
def NZ (z : ℝ) (A : ℕ) (s n : ℝ) : Prop := 0 ≤ n ∧ ∀ j < nline, z * (n0 A j - n1 A j * s) ≤ n
def At (r : ℕ) (x y : ℝ) : Prop := ∀ a b, NZ (iz r 0) 0 (x ^ 2 + y ^ 2) a → NZ (iz r 1) 1 ((x - iR r) ^ 2 + y ^ 2) b →
  GV (fun z => Vcl r z + VT 2 (pt x y) z) (iE r - a - b)
variable (F : Rad.Facts) (C : Cov.Facts) (HP : ∀ p < npt, PG p)
include F C HP

theorem pcorner {p : ℕ} (hp : p < npt) : Corner (Vcl (pI p)) (tB (pT p)) (pt (px p) (py p)) (pc p) := by
  obtain ⟨hr, ht, h2, d0, d1⟩ := C.2.1 p hp
  --> hr : pI p < ninst;  ht : pT p < ntype;  h2 : bA (tB (pT p)) = 2
  --> d0 : tdB (pT p) ^ 2 ≤ px p ^ 2 + py p ^ 2;  d1 : tdL (pT p) ^ 2 ≤ (px p - iR (pI p)) ^ 2 + py p ^ 2
  have st A (hA : A < 2) {P c} {k v : Space → ℝ} (h : Good W (fun x => k x - tm (iT (pI p) A) * GX (bga (tB (iT (pI p) A))) P x)
      (fun x => v x - GS (tV (iT (pI p) A)) P x) c) (hk : Weight k) (hv : Weight v) : Good W k (fun x => v x - (1 + eta) * iz (pI p) A * VT A P x) c := by
    obtain ⟨a, b, -, -, z⟩ := C.1 _ hr A hA
    --> a : iT (pI p) A < ntype;  b : bA (tB (iT (pI p) A)) = A
    --> z : (1 + eta) * iz (pI p) A ≤ bz (tB (iT (pI p) A))
    obtain ⟨-, e, m⟩ := (F.2.2.2.2.1 _ a).resolve_right (fun h => by have := h.1; /-> this : bA (tB (iT (pI p) A)) = 2  ⊢ False -/ omega)
    --> e : tV (iT (pI p) A) = bV (tB (iT (pI p) A));  m : bm (tB (iT (pI p) A)) ≤ tm (iT (pI p) A)
    rw [e] at h
    --> h : Good W … (fun x => v x - GS (bV (tB (iT (pI p) A))) P x) c
    simpa only [b] using Good.base F (F.2.2.2.1 _ a).1 z m hk hv h
  obtain ⟨-, -, a0, a1, -⟩ := C.1 _ hr 0 (by norm_num)
  --> a0 : 0 ≤ iz (pI p) 0;  a1 : iz (pI p) 0 ≤ 1
  obtain ⟨-, -, b0, b1, -⟩ := C.1 _ hr 1 (by norm_num)
  --> b0 : 0 ≤ iz (pI p) 1;  b1 : iz (pI p) 1 ≤ 1
  have s1 := st 1 (by norm_num) (HP p hp) (by fun_prop) (by fun_prop)
  --> s1 : Good W (fun x => 1 / 2 - tm (pT p) * GX (bga (tB (pT p))) (pt (px p) (py p)) x - tm (iT (pI p) 0) * GX (bga (tB (iT (pI p) 0))) (pt 0 0) x) (fun x => kap - GS (tV (pT p)) (pt (px p) (py p)) x - GS (tV (iT (pI p) 0)) (pt 0 0) x - (1 + eta) * iz (pI p) 1 * VT 1 (pt (iR (pI p)) 0) x) (pc p)
  have s0 := st 0 (by norm_num) (k := fun x => 1 / 2 - tm (pT p) * GX (bga (tB (pT p))) (pt (px p) (py p)) x) (v := fun x => kap - GS (tV (pT p)) (pt (px p) (py p)) x - (1 + eta) * iz (pI p) 1 * VT 1 (pt (iR (pI p)) 0) x) (P := pt 0 0) (c := pc p) (by convert s1 using 2; ring) (by fun_prop) (by fun_prop)
  --> s0 : Good W (fun x => 1 / 2 - tm (pT p) * GX (bga (tB (pT p))) (pt (px p) (py p)) x) (fun x => kap - GS (tV (pT p)) (pt (px p) (py p)) x - (1 + eta) * iz (pI p) 1 * VT 1 (pt (iR (pI p)) 0) x - (1 + eta) * iz (pI p) 0 * VT 0 (pt 0 0) x) (pc p)
  exact corner F ht h2 a0 a1 b0 b1 (le_of_pow_le_pow_left₀ two_ne_zero (norm_nonneg _) (by simpa [pt_dist] using d0))
    (le_of_pow_le_pow_left₀ two_ne_zero (norm_nonneg _) (by simpa [pt_dist] using d1))
    (by convert s0 using 2; /-> x✝ : Space  ⊢ kap - GS (tV (pT p)) (pt (px p) (py p)) x✝ - (1 + eta) * iz (pI p) 0 * VT 0 (pt 0 0) x✝ - (1 + eta) * iz (pI p) 1 * VT 1 (pt (iR (pI p)) 0) x✝ = kap - GS (tV (pT p)) (pt (px p) (py p)) x✝ - (1 + eta) * iz (pI p) 1 * VT 1 (pt (iR (pI p)) 0) x✝ - (1 + eta) * iz (pI p) 0 * VT 0 (pt 0 0) x✝ -/ ring)

theorem node (k : ℕ) : k < nnode → ∀ x y, ox k 0 ≤ x → x ≤ ox k 1 → oy k 0 ≤ y → y ≤ oy k 1 → At (oI k) x y := by
  induction k using Nat.strong_induction_on with | _ k ih =>
  --> ih : ∀ m < k, m < nnode → ∀ (x y : ℝ), ox m 0 ≤ x → x ≤ ox m 1 → oy m 0 ≤ y → y ≤ oy m 1 → At (oI m) x y
  intro hk x y x0 x1 y0 y1
  --> hk : k < nnode;  x y : ℝ;  x0 : ox k 0 ≤ x;  x1 : x ≤ ox k 1;  y0 : oy k 0 ≤ y;  y1 : y ≤ oy k 1
  obtain ⟨-, l0, l1, hz, hd, H⟩ | ⟨H, e⟩ := C.2.2.1 k hk
  swap
  --> H : ∀ a < 2, oL k a < k ∧ oI (oL k a) = oI k ∧ ox (oL k a) a = ox k a ∧ oy (oL k a) a = oy k a
  --> e : ox (oL k 0) 1 = ox (oL k 1) 0 ∧ oy (oL k 0) 1 = oy k 1 ∧ oy (oL k 1) 0 = oy k 0 ∨ oy (oL k 0) 1 = oy (oL k 1) 0 ∧ ox (oL k 0) 1 = ox k 1 ∧ ox (oL k 1) 0 = ox k 0
  · obtain ⟨a, a1, a2, a3⟩ := H 0 (by norm_num)
    --> a : oL k 0 < k;  a1 : oI (oL k 0) = oI k;  a2 : ox (oL k 0) 0 = ox k 0;  a3 : oy (oL k 0) 0 = oy k 0
    obtain ⟨b, b1, b2, b3⟩ := H 1 (by norm_num)
    --> b : oL k 1 < k;  b1 : oI (oL k 1) = oI k;  b2 : ox (oL k 1) 1 = ox k 1;  b3 : oy (oL k 1) 1 = oy k 1
    have A := ih _ a (by omega) x y; have B := ih _ b (by omega) x y
    --> A : ox (oL k 0) 0 ≤ x → x ≤ ox (oL k 0) 1 → oy (oL k 0) 0 ≤ y → y ≤ oy (oL k 0) 1 → At (oI (oL k 0)) x y
    --> B : ox (oL k 1) 0 ≤ x → x ≤ ox (oL k 1) 1 → oy (oL k 1) 0 ≤ y → y ≤ oy (oL k 1) 1 → At (oI (oL k 1)) x y
    rw [a1] at A; rw [b1] at B
    --> A : ox (oL k 0) 0 ≤ x → x ≤ ox (oL k 0) 1 → oy (oL k 0) 0 ≤ y → y ≤ oy (oL k 0) 1 → At (oI k) x y
    --> B : ox (oL k 1) 0 ≤ x → x ≤ ox (oL k 1) 1 → oy (oL k 1) 0 ≤ y → y ≤ oy (oL k 1) 1 → At (oI k) x y
    obtain ⟨e1, e2, e3⟩ | ⟨e1, e2, e3⟩ := e
    --> e1 : ox (oL k 0) 1 = ox (oL k 1) 0;  e2 : oy (oL k 0) 1 = oy k 1;  e3 : oy (oL k 1) 0 = oy k 0
    · rcases le_total x (ox (oL k 0) 1) with c | c; (apply A <;> linarith); /-> c : ox (oL k 0) 1 ≤ x -/ (apply B <;> linarith)
    --> e1 : oy (oL k 0) 1 = oy (oL k 1) 0;  e2 : ox (oL k 0) 1 = ox k 1;  e3 : ox (oL k 1) 0 = ox k 0
    · rcases le_total y (oy (oL k 0) 1) with c | c; (apply A <;> linarith); /-> c : oy (oL k 0) 1 ≤ y -/ (apply B <;> linarith)
  --> l0 : oL k 0 < nline;  l1 : oL k 1 < nline;  hz : 1 ≤ bz (oB k)
  --> hd : (ox k 1 - ox k 0) ^ 2 + (oy k 1 - oy k 0) ^ 2 ≤ 4 * bd (oB k)
  --> H : ∀ a < 2, ∀ b < 2, oP k a b < npt ∧ pI (oP k a b) = oI k ∧ tB (pT (oP k a b)) = oB k ∧ px (oP k a b) = ox k a ∧ py (oP k a b) = oy k b ∧ iE (oI k) ≤ pc (oP k a b) + lines k (ox k a) (oy k b)
  intro na nb ha hb
  --> na nb : ℝ;  ha : NZ (iz (oI k) 0) 0 (x ^ 2 + y ^ 2) na
  --> hb : NZ (iz (oI k) 1) 1 ((x - iR (oI k)) ^ 2 + y ^ 2) nb
  --> ⊢ GV (fun z => Vcl (oI k) z + VT 2 (pt x y) z) (iE (oI k) - na - nb)
  obtain ⟨p0, e1, e2, -⟩ := H 0 (by norm_num) 0 (by norm_num)
  --> p0 : oP k 0 0 < npt;  e1 : pI (oP k 0 0) = oI k;  e2 : tB (pT (oP k 0 0)) = oB k
  obtain ⟨hr, ht, h2, -⟩ := C.2.1 _ p0
  --> hr : pI (oP k 0 0) < ninst;  ht : pT (oP k 0 0) < ntype;  h2 : bA (tB (pT (oP k 0 0))) = 2
  have hB := (F.2.2.2.1 _ ht).1
  --> hB : tB (pT (oP k 0 0)) < nbase
  rw [e1] at hr; rw [e2] at h2 hB
  --> hr : oI k < ninst;  h2 : bA (oB k) = 2;  hB : oB k < nbase
  obtain ⟨s', s, s1, s0, es, ex⟩ := Icc_subset_segment (𝕜 := ℝ) ⟨x0, x1⟩
  --> s' s : ℝ;  s1 : 0 ≤ s';  s0 : 0 ≤ s;  es : s' + s = 1;  ex : s' • ox k 0 + s • ox k 1 = x
  obtain ⟨t', t, t1, t0, et, ey⟩ := Icc_subset_segment (𝕜 := ℝ) ⟨y0, y1⟩
  --> t' t : ℝ;  t1 : 0 ≤ t';  t0 : 0 ≤ t;  et : t' + t = 1;  ey : t' • oy k 0 + t • oy k 1 = y
  obtain rfl := eq_sub_of_add_eq es
  --> s1 : 0 ≤ 1 - s;  es : 1 - s + s = 1;  ex : (1 - s) • ox k 0 + s • ox k 1 = x
  obtain rfl := eq_sub_of_add_eq et
  --> t1 : 0 ≤ 1 - t;  et : 1 - t + t = 1;  ey : (1 - t) • oy k 0 + t • oy k 1 = y
  simp only [smul_eq_mul] at ex ey
  --> ex : (1 - s) * ox k 0 + s * ox k 1 = x;  ey : (1 - t) * oy k 0 + t * oy k 1 = y
  let l : ℕ × ℕ → ℝ := fun a => (if a.1 = 0 then 1 - s else s) * (if a.2 = 0 then 1 - t else t)
  have h0 a : 0 ≤ l a := by simp only [l]; /-> ⊢ 0 ≤ (if a.1 = 0 then 1 - s else s) * if a.2 = 0 then 1 - t else t -/ split_ifs <;> positivity
  obtain ⟨v, hv⟩ : ∃ v, v = (1 - s) * s * (ox k 1 - ox k 0) ^ 2 + (1 - t) * t * (oy k 1 - oy k 0) ^ 2 := ⟨_, rfl⟩
  have v0 : 0 ≤ v := by rw [hv]; /-> ⊢ 0 ≤ (1 - s) * s * (ox k 1 - ox k 0) ^ 2 + (1 - t) * t * (oy k 1 - oy k 0) ^ 2 -/ positivity
  have v1 : v ≤ bd (oB k) := by linarith [sq_nonneg ((1 - 2 * s) * (ox k 1 - ox k 0)), sq_nonneg ((1 - 2 * t) * (oy k 1 - oy k 0))]
  have H' (a : ℕ × ℕ) (h : a ∈ range 2 ×ˢ range 2) := H a.1 (mem_range.1 (mem_product.1 h).1) a.2 (mem_range.1 (mem_product.1 h).2)
  --> H' : ∀ a ∈ range 2 ×ˢ range 2, oP k a.1 a.2 < npt ∧ pI (oP k a.1 a.2) = oI k ∧ tB (pT (oP k a.1 a.2)) = oB k ∧ px (oP k a.1 a.2) = ox k a.1 ∧ py (oP k a.1 a.2) = oy k a.2 ∧ iE (oI k) ≤ pc (oP k a.1 a.2) + lines k (ox k a.1) (oy k a.2)
  refine Good.weaken (jensen F hB h2 (Vcl_w (oI k)) (range 2 ×ˢ range 2) l (fun a => iE (oI k) - lines k (ox k a.1) (oy k a.2))
    (fun a => pt (ox k a.1) (oy k a.2)) (pt x y) (fun a _ => h0 a) ?_ (fun a h => ?_) (fun z => ?_) hz) ?_
  --> ⊢ ∑ a ∈ range 2 ×ˢ range 2, l a = 1
  · simp [l, sum_product, sum_range_succ]; /-> ⊢ (1 - s) * (1 - t) + (1 - s) * t + (s * (1 - t) + s * t) = 1 -/ ring
  --> a : ℕ × ℕ;  h : a ∈ range 2 ×ˢ range 2
  --> ⊢ Corner (fun x => Vcl (oI k) x) (oB k) (pt (ox k a.1) (oy k a.2)) (iE (oI k) - lines k (ox k a.1) (oy k a.2))
  · obtain ⟨p, a1, a2, a3, a4, a5⟩ := H' a h
    --> p : oP k a.1 a.2 < npt;  a1 : pI (oP k a.1 a.2) = oI k;  a2 : tB (pT (oP k a.1 a.2)) = oB k
    --> a3 : px (oP k a.1 a.2) = ox k a.1;  a4 : py (oP k a.1 a.2) = oy k a.2
    --> a5 : iE (oI k) ≤ pc (oP k a.1 a.2) + lines k (ox k a.1) (oy k a.2)
    have := pcorner F C HP p
    --> this : Corner (Vcl (pI (oP k a.1 a.2))) (tB (pT (oP k a.1 a.2))) (pt (px (oP k a.1 a.2)) (py (oP k a.1 a.2))) (pc (oP k a.1 a.2))
    rw [a1, a2, a3, a4] at this
    --> this : Corner (Vcl (oI k)) (oB k) (pt (ox k a.1) (oy k a.2)) (pc (oP k a.1 a.2))
    exact Good.weaken this (by linarith)
  --> z : Space
  --> ⊢ ∑ a ∈ range 2 ×ˢ range 2, l a * ‖z - pt (ox k a.1) (oy k a.2)‖ ^ 2 ≤ ‖z - pt x y‖ ^ 2 + bd (oB k)
  · refine le_trans (le_of_eq ?_) (add_le_add le_rfl v1)
    --> ⊢ ∑ a ∈ range 2 ×ˢ range 2, l a * ‖z - pt (ox k a.1) (oy k a.2)‖ ^ 2 = ‖z - pt x y‖ ^ 2 + v
    simp [l, sum_product, sum_range_succ, norm_sq3, ← ex, ← ey, hv]; ring
  --> ⊢ iE (oI k) - na - nb ≤ ∑ a ∈ range 2 ×ˢ range 2, l a * (iE (oI k) - lines k (ox k a.1) (oy k a.2))
  · refine le_trans (b := iE (oI k) - lines k x y + iz (oI k) 0 * n1 0 (oL k 0) * v + iz (oI k) 1 * n1 1 (oL k 1) * v) ?_ (le_of_eq ?_)
    --> ⊢ iE (oI k) - na - nb ≤ iE (oI k) - lines k x y + iz (oI k) 0 * n1 0 (oL k 0) * v + iz (oI k) 1 * n1 1 (oL k 1) * v
    · have q A (hA : A < 2) j hj := mul_nonneg (mul_nonneg (C.1 _ hr A hA).2.2.1 (F.2.2.2.2.2.2.1 j hj A hA).1) v0
      --> q : ∀ A < 2, ∀ j < nline, 0 ≤ iz (oI k) A * n1 A j * v
      unfold lines; /-> ⊢ iE (oI k) - na - nb ≤ iE (oI k) - (iz (oI k) 0 * (n0 0 (oL k 0) - n1 0 (oL k 0) * (x ^ 2 + y ^ 2)) + iz (oI k) 1 * (n0 1 (oL k 1) - n1 1 (oL k 1) * ((x - iR (oI k)) ^ 2 + y ^ 2))) + iz (oI k) 0 * n1 0 (oL k 0) * v + iz (oI k) 1 * n1 1 (oL k 1) * v -/ linarith [ha.2 _ l0, hb.2 _ l1, q 0 (by norm_num) _ l0, q 1 (by norm_num) _ l1]
    --> ⊢ iE (oI k) - lines k x y + iz (oI k) 0 * n1 0 (oL k 0) * v + iz (oI k) 1 * n1 1 (oL k 1) * v = …
    · simp [l, sum_product, sum_range_succ, lines, ← ex, ← ey, hv]; ring

theorem cluster {r : ℕ} (hr : r < ncov) : GV (Vcl r) (pc (iP r)) := by
  obtain ⟨hp, e, g, -⟩ := C.2.2.2.2.1 r hr
  --> hp : iP r < npt;  e : pI (iP r) = r;  g : gl (bVc (tB (pT (iP r)))) = 0
  have := pcorner F C HP hp
  --> this : Corner (Vcl (pI (iP r))) (tB (pT (iP r))) (pt (px (iP r)) (py (iP r))) (pc (iP r))
  obtain ⟨-, ht, h2, -⟩ := C.2.1 _ hp
  --> ht : pT (iP r) < ntype;  h2 : bA (tB (pT (iP r))) = 2
  have hb := (F.2.2.2.1 _ ht).1
  --> hb : tB (pT (iP r)) < nbase
  have m := (F.2.1 _ hb).2.2.1
  --> m : 0 < bm (tB (pT (iP r)))
  have m0 : 0 < bmc _ := lt_of_lt_of_le (by positivity) ((F.2.2.1 _ hb).resolve_left (by omega)).1
  --> m0 : 0 < bmc (tB (pT (iP r)))
  exact Good.pw this (by fun_prop) (by fun_prop) (fun x => sub_le_self _ (mul_pos m0 (GX_pos ..)).le) fun x => by simp [e, GS, gs, g]

theorem inst {r : ℕ} (hr : r < ncov) (x y : ℝ) (hy : 0 ≤ y) : At r x y := by
  obtain ⟨hp, e, -, hk, ek, hj, y0, hE, hD⟩ := C.2.2.2.2.1 r hr
  --> hp : iP r < npt;  e : pI (iP r) = r;  hk : iK r < nnode;  ek : oI (iK r) = r;  hj : iJ r < nglue
  --> y0 : oy (iK r) 0 ≤ 0;  hE : iE r ≤ pc (iP r) + pc pH - ucost (iJ r)
  --> hD : ∀ A < 2, iz r A = 0 ∨ ox (iK r) 0 + uD (iJ r) A ≤ ↑A * iR r ∧ ↑A * iR r + uD (iJ r) A ≤ ox (iK r) 1 ∧ uD (iJ r) A ≤ oy (iK r) 1
  have hi := (C.2.1 _ hp).1; rw [e] at hi
  --> hi : r < ninst
  have H : GV (fun z => VT 2 (pt x y) z) (pc pH) := by
    obtain ⟨hp, z, d⟩ := C.2.2.2.1
    --> hp : pH < npt;  z : 1 ≤ bz (tB (pT pH));  d : 0 ≤ bd (tB (pT pH))
    obtain ⟨hi, ht, h2, -⟩ := C.2.1 _ hp
    --> hi : pI pH < ninst;  ht : pT pH < ntype;  h2 : bA (tB (pT pH)) = 2
    have := jensen F (F.2.2.2.1 _ ht).1 h2 (Vcl_w _) {()} (fun _ => 1) _ _ (pt (px pH) (py pH)) (by simp) (by simp) (fun _ _ => pcorner F C HP hp) (by simp [d]) z
    --> this : GV (fun x => Vcl (pI pH) x + VT 2 (pt (px pH) (py pH)) x) (∑ a ∈ {()}, 1 * pc pH)
    refine (this.le (VT_weight 2 (pt (px pH) (py pH))) (fun x => le_add_of_nonneg_left ?_) (by simp)).shift (pt x y - pt (px pH) (py pH)) (by fun_prop) fun z => ?_
    --> x : Space  ⊢ 0 ≤ Vcl (pI pH) x
    · exact add_nonneg (mul_nonneg (C.1 _ hi 0 (by norm_num)).2.2.1 (VT_nonneg ..)) (mul_nonneg (C.1 _ hi 1 (by norm_num)).2.2.1 (VT_nonneg ..))
    --> z : Space  ⊢ VT 2 (pt (px pH) (py pH)) z = VT 2 (pt x y) (z + (pt x y - pt (px pH) (py pH)))
    · simp only [VT]; congr 2; /-> ⊢ z - pt (px pH) (py pH) = z + (pt x y - pt (px pH) (py pH)) - pt x y -/ abel
  have far (k : Fin 3) (s : ℝ) (hs : |s| = 1) (h : ∀ A : ℕ, A < 2 → iz r A = 0 ∨ s * pt (A * iR r) 0 k + uD (iJ r) A ≤ s * pt x y k) : At r x y := by
    intro a b ha hb
    --> a b : ℝ;  ha : NZ (iz r 0) 0 (x ^ 2 + y ^ 2) a;  hb : NZ (iz r 1) 1 ((x - iR r) ^ 2 + y ^ 2) b
    --> ⊢ GV (fun z => Vcl r z + VT 2 (pt x y) z) (iE r - a - b)
    have L A (hA : A < 2) : Leak (iJ r) k s (s * pt x y k - ud (iJ r) 2 - uL (iJ r)) (fun z => iz r A * VT A (pt (A * iR r) 0) z) (ue (iJ r) A) := by
      obtain ⟨-, -, a0, a1, -⟩ := C.1 _ hi A hA
      --> a0 : 0 ≤ iz r A;  a1 : iz r A ≤ 1
      rcases h A hA with h | h
      --> h : iz r A = 0
      · intro _ _ _ _ _; /-> x✝ : Space;  a✝² : 0 ≤ w✝;  a✝¹ : w✝ ≤ 1;  a✝ : w✝ ≤ (uT (iJ r) * max (s * x✝.ofLp k - (s * (pt x y).ofLp k - ud (iJ r) 2 - uL (iJ r))) 0) ^ 2  ⊢ w✝ * (fun z => iz r A * VT A (pt (↑A * iR r) 0) z) x✝ ≤ ue (iJ r) A -/ simpa [h] using ((F.2.2.2.2.2.2.2.1 _ hj).2.2 A (by omega)).1
      --> h : s * (pt (↑A * iR r) 0).ofLp k + uD (iJ r) A ≤ s * (pt x y).ofLp k
      · exact (leakA F hj A (by omega) hs _ (by unfold uD at h; linarith)).mul a0 a1
    have L := (L 0 (by norm_num)).add (L 1 (by norm_num))
    --> L : Leak (iJ r) k s … (fun x => iz r 0 * VT 0 (pt (↑0 * iR r) 0) x + iz r 1 * VT 1 (pt (↑1 * iR r) 0) x) (ue (iJ r) 0 + ue (iJ r) 1)
    simp only [Nat.cast_zero, Nat.cast_one, zero_mul, one_mul] at L
    --> L : Leak (iJ r) k s … (fun x => iz r 0 * VT 0 (pt 0 0) x + iz r 1 * VT 1 (pt (iR r) 0) x) (ue (iJ r) 0 + ue (iJ r) 1)
    exact Good.weaken (GV.glue F hj (cluster F C HP hr) H hs L (leakA F hj 2 (by norm_num) (by rwa [abs_neg]) _ (by linarith)))
      (by unfold ucost at hE; /-> hE : iE r ≤ pc (iP r) + pc pH - 10 * (uT (iJ r) ^ 2 / 2 + ue (iJ r) 0 + ue (iJ r) 1 + ue (iJ r) 2)  ⊢ iE r - a - b ≤ pc (iP r) + pc pH - 10 * (uT (iJ r) ^ 2 / 2 + (ue (iJ r) 0 + ue (iJ r) 1) + ue (iJ r) 2) -/ linarith [ha.1, hb.1])
  rcases le_total x (ox (iK r) 0) with a | a
  --> a : x ≤ ox (iK r) 0
  · exact far 0 (-1) (by simp) fun A hA => (hD A hA).imp id fun h => by simp only [pt0]; /-> A : ℕ;  hA : A < 2;  h : ox (iK r) 0 + uD (iJ r) A ≤ ↑A * iR r ∧ ↑A * iR r + uD (iJ r) A ≤ ox (iK r) 1 ∧ uD (iJ r) A ≤ oy (iK r) 1  ⊢ -1 * (↑A * iR r) + uD (iJ r) A ≤ -1 * x -/ linarith [h.1]
  --> a : ox (iK r) 0 ≤ x
  rcases le_total (ox (iK r) 1) x with b | b
  --> b : ox (iK r) 1 ≤ x
  · exact far 0 1 (by simp) fun A hA => (hD A hA).imp id fun h => by simp only [pt0]; /-> A : ℕ;  hA : A < 2;  h : ox (iK r) 0 + uD (iJ r) A ≤ ↑A * iR r ∧ ↑A * iR r + uD (iJ r) A ≤ ox (iK r) 1 ∧ uD (iJ r) A ≤ oy (iK r) 1  ⊢ 1 * (↑A * iR r) + uD (iJ r) A ≤ 1 * x -/ linarith [h.2.1]
  --> b : x ≤ ox (iK r) 1
  rcases le_total (oy (iK r) 1) y with c | c
  --> c : oy (iK r) 1 ≤ y
  · exact far 1 1 (by simp) fun A hA => (hD A hA).imp id fun h => by simp only [pt1]; /-> A : ℕ;  hA : A < 2;  h : ox (iK r) 0 + uD (iJ r) A ≤ ↑A * iR r ∧ ↑A * iR r + uD (iJ r) A ≤ ox (iK r) 1 ∧ uD (iJ r) A ≤ oy (iK r) 1  ⊢ 1 * 0 + uD (iJ r) A ≤ 1 * y -/ linarith [h.2.2]
  --> c : y ≤ oy (iK r) 1
  simpa only [ek] using node F C HP _ hk x y a b (by linarith) c
end LB
end
end

-- Module Top
def Top.Facts : Prop :=
  ((∀ «A» : ℕ, «A» < (3 : ℕ) → (∀ «j» : ℕ, «j» < (2 : ℕ) → ((0 : ℝ) < (Numerics.«cv» «A» «j»)))) ∧ (∀ «A» : ℕ, «A» < (3 : ℕ) → (((|(Numerics.«cq» «A» (0 : ℕ))|) + (|(Numerics.«cq» «A» (1 : ℕ))|)) = ((5 : ℝ) - ((2 : ℝ) * ((Nat.cast «A» : ℝ))))))) ∧
  ((((Numerics.«nR») + (2 : … (the rest restates the numerics in Lean)
section
noncomputable section
open MeasureTheory Finset QM Numerics
namespace LB
open Real
set_option maxHeartbeats 200000

def mol (a b c : Space) : Particles 10 := molecule 10 5 [(5, a), (3, b), (1, c)]
theorem mol_pot (a b c : Space) (x : Config 10) : (mol a b c).potential x =
    ∑ i, ∑ j ∈ Iio i, 1 / ‖x i - x j‖ - ∑ i, (5 / ‖x i - a‖ + 3 / ‖x i - b‖ + 1 / ‖x i - c‖) + (15 / ‖b - a‖ + 5 / ‖c - a‖ + 3 / ‖c - b‖) := by
  simp [mol, molecule, coulomb, nuclearRepulsion, add_assoc, norm_sub_rev a, norm_sub_rev b c]; /-> ⊢ 5 * 3 / ‖b - a‖ = 15 / ‖b - a‖ -/ norm_num
theorem mol_w (a b c : Space) : Weight (mol a b c).potential := by rw [funext (mol_pot a b c)]; /-> ⊢ Weight fun x => ∑ i, ∑ j < i, 1 / ‖x i - x j‖ - ∑ i, (5 / ‖x i - a‖ + 3 / ‖x i - b‖ + 1 / ‖x i - c‖) + (15 / ‖b - a‖ + 5 / ‖c - a‖ + 3 / ‖c - b‖) -/ fun_prop
theorem mol_energy (a b c : Space) {ψ : Config 10 → ℝ} (h : Test ψ) :
    (mol a b c).energy ψ = (∑ i, ∫ x, gradSqOf i ψ x) / 2 + ∫ x, (mol a b c).potential x * ψ x ^ 2 := by
  rw [energy_eq (mol_w a b c) (by fun_prop)]; /-> ⊢ ∑ i, (∫ (x : Config 10), gradSqOf i ψ x) / (2 * (mol a b c).mass i) + … = (∑ i, ∫ (x : Config 10), gradSqOf i ψ x) / 2 + ∫ (x : Fin 10 → Space), (mol a b c).potential x * ψ x ^ 2 -/ simp [mol, molecule, sum_div]

theorem onsager (T : Top.Facts) {a b c : Space} (h1 : b ≠ a) (h2 : c ≠ a) (h3 : c ≠ b) {E : ℝ}
    (h : GV (fun x => VT 0 a x + VT 1 b x + VT 2 c x) E) :
    E + Nn 0 1 ‖b - a‖ + Nn 0 2 ‖c - a‖ + Nn 1 2 ‖c - b‖ - C0 ≤ (mol a b c).groundEnergy := by
  refine (regular_molecule _ _ _).le_groundEnergy_iff_states.2 fun ψ ⟨s1, s2, s3, s4⟩ => ?_
  --> ψ : (Fin 10 → Space) → ℝ;  x✝ : (molecule 10 5 [(5, a), (3, b), (1, c)]).IsState ψ
  --> s1 : ContDiff ℝ (↑⊤) ψ;  s2 : HasCompactSupport ψ
  --> s3 : (molecule 10 5 [(5, a), (3, b), (1, c)]).Allowed ψ;  s4 : ∫ (x : Fin 10 → Space), ψ x ^ 2 = 1
  --> ⊢ E + Nn 0 1 ‖b - a‖ + Nn 0 2 ‖c - a‖ + Nn 1 2 ‖c - b‖ - C0 ≤ (molecule 10 5 [(5, a), (3, b), (1, c)]).energy ψ
  have hψ : Test ψ := ⟨s1, s2⟩
  have g := Good.le h (fun _ => 1) ⟨contDiff_const, by simp⟩ ψ hψ s3 s4
  --> g : E ≤ ∑ i, qN (fun x => 1 / 2) (fun x => kap - (fun x => VT 0 a x + VT 1 b x + VT 2 c x) x) (fun x => 1) ψ i + ∑ i, ∑ j < i, pN W (fun x => 1) ψ i j
  have nz {x y : Space} (h : x ≠ y) : ‖x - y‖ ≠ 0 := norm_ne_zero_iff.2 (sub_ne_zero.2 h)
  let P : ℕ → Space := fun A => if A = 0 then a else if A = 1 then b else c
  have e1 A (hA : A < 3) {r : ℝ} (hr : r ≠ 0) : ∑ j ∈ range 2, |cq A j| * softCoulomb (1 / √(2 + cv A j)) r = (5 - 2 * A) / r - Vt A r := by
    simp only [softCoulomb_eq_erf _ hr, ← T.1.2 A hA, Vt, rV, sum_range_succ, sum_range_zero]; /-> ⊢ 0 + |cq A 0| * (erf (1 / √(2 + cv A 0) * r) / r) + |cq A 1| * (erf (1 / √(2 + cv A 1) * r) / r) = (|cq A 0| + |cq A 1|) / r - (0 + |cq A 0| * (1 - erf (1 / √(2 + cv A 0) * r)) + |cq A 1| * (1 - erf (1 / √(2 + cv A 1) * r))) / r -/ ring
  let S (A B : ℕ) (r : ℝ) := ∑ j ∈ range 2, ∑ k ∈ range 2, |cq A j| * softCoulomb (1 / √(cv A j + cv B k)) r * |cq B k|
  have e2 A B (hA : A < 3) (hB : B < 3) {r : ℝ} (hr : r ≠ 0) : S A B r = (5 - 2 * A) * (5 - 2 * B) / r - Nn A B r := by
    simp only [S, softCoulomb_eq_erf _ hr, ← T.1.2 A hA, ← T.1.2 B hB, Nn, sum_range_succ, sum_range_zero]; ring
  have e3 A B r : S A B r = S B A r := by
    simp only [S]; rw [sum_comm]; congr! 2; rw [add_comm]; /-> a✝¹ : x✝¹ ∈ range 2;  a✝ : x✝ ∈ range 2  ⊢ |cq A x✝| * softCoulomb (1 / √(cv B x✝¹ + cv A x✝)) r * |cq B x✝¹| = |cq B x✝¹| * softCoulomb (1 / √(cv B x✝¹ + cv A x✝)) r * |cq A x✝| -/ ring
  have e4 A : S A A 0 = self0 A := by simp only [S, softCoulomb_zero, self0]
  have ne (i : Fin 10) (p : Space) : ∀ᵐ x : Config 10, x i ≠ p := Measure.ae_eval_ne (fun _ : Fin 10 => (volume : Measure Space)) i p
  have w := mol_w a b c
  --> w : Weight (mol a b c).potential
  have w2 := @Rep.weight W repW 10
  --> w2 : ∀ (i j : Fin 10), Weight fun x => W ‖x i - x j‖
  have := integral_mono_ae (μ := volume) (f := fun x : Config 10 => (∑ i, (kap - (VT 0 a (x i) + VT 1 b (x i) + VT 2 c (x i))) * ψ x ^ 2) + (∑ i, ∑ j ∈ Iio i, W ‖x i - x j‖ * ψ x ^ 2) +
    (Nn 0 1 ‖b - a‖ + Nn 0 2 ‖c - a‖ + Nn 1 2 ‖c - b‖ - C0) * ψ x ^ 2) (g := fun x => (mol a b c).potential x * ψ x ^ 2)
  have i2 i j : Integrable fun x : Config 10 => W ‖x i - x j‖ * ψ x ^ 2 := by
    have : ∀ V : Config 10 → ℝ, Weight V → Integrable fun x => V x * ψ x ^ 2 := fun V h => by fun_prop
    exact this _ (w2 i j)
  have i1 i : Integrable fun x : Config 10 => (kap - (VT 0 a (x i) + VT 1 b (x i) + VT 2 c (x i))) * ψ x ^ 2 := by
    have : ∀ V : Space → ℝ, Weight V → Integrable fun x : Config 10 => V (x i) * ψ x ^ 2 := fun V h => by fun_prop
    exact this _ h.wv
  have j1 := integrable_finsetSum univ fun i _ => i1 i
  --> j1 : Integrable (fun a_1 => ∑ i, (kap - (VT 0 a (a_1 i) + VT 1 b (a_1 i) + VT 2 c (a_1 i))) * ψ a_1 ^ 2) volume
  have j3 i := integrable_finsetSum (Iio i) fun j _ => i2 i j
  --> j3 : ∀ (i : Fin 10), Integrable (fun a => ∑ i_1 < i, W ‖a i - a i_1‖ * ψ a ^ 2) volume
  have j2 := integrable_finsetSum univ fun i _ => j3 i
  --> j2 : Integrable (fun a => ∑ i, ∑ i_1 < i, W ‖a i - a i_1‖ * ψ a ^ 2) volume
  specialize this ((j1.add j2).add (by fun_prop)) (by fun_prop) (by
    --> ⊢ (fun x => ∑ i, (kap - (VT 0 a (x i) + VT 1 b (x i) + VT 2 c (x i))) * ψ x ^ 2 + ∑ i, ∑ j < i, W ‖x i - x j‖ * ψ x ^ 2 + (Nn 0 1 ‖b - a‖ + Nn 0 2 ‖c - a‖ + Nn 1 2 ‖c - b‖ - C0) * ψ x ^ 2) ≤ᵐ[volume] fun x => (mol a b c).potential x * ψ x ^ 2
    filter_upwards [ae_distinct, Filter.eventually_all.2 (ne · a), Filter.eventually_all.2 (ne · b), Filter.eventually_all.2 (ne · c)] with x d na nb nc
    --> x : Config 10;  d : ∀ (i j : Fin 10), i ≠ j → x i ≠ x j;  na : ∀ (i : Fin 10), x i ≠ a
    --> nb : ∀ (i : Fin 10), x i ≠ b;  nc : ∀ (i : Fin 10), x i ≠ c  ⊢ … ≤ (mol a b c).potential x * ψ x ^ 2
    simp only [← sum_mul, ← add_mul]
    --> ⊢ (∑ i, … + ∑ i, ∑ i_1 < i, W ‖x i - x i_1‖ + …) * ψ x ^ 2 ≤ (mol a b c).potential x * ψ x ^ 2
    refine mul_le_mul_of_nonneg_right ?_ (sq_nonneg _)
    --> ⊢ … + … ≤ (mol a b c).potential x
    have O := onsager_clouds x (w := fun _ => 2) (fun _ => two_pos) (range 3 ×ˢ range 2) (fun k => |cq k.1 k.2|) (fun k => P k.1) (v := fun k => cv k.1 k.2)
      fun k hk => T.1.1 _ (mem_range.1 (mem_product.1 hk).1) _ (mem_range.1 (mem_product.1 hk).2)
    --> O : ∑ i, (∑ a ∈ range 3 ×ˢ range 2, |cq a.1 a.2| * softCoulomb (1 / √(2 + cv a.1 a.2)) ‖x i - P a.1‖ - 1 / √(2 * π * 2)) - (∑ a ∈ range 3 ×ˢ range 2, ∑ b ∈ range 3 ×ˢ range 2, |cq a.1 a.2| * softCoulomb (1 / √(cv a.1 a.2 + cv b.1 b.2)) ‖P a.1 - P b.1‖ * |cq b.1 b.2|) / 2 ≤ ∑ i, ∑ j < i, softCoulomb (1 / √(2 + 2)) ‖x i - x j‖
    have o1 i : ∑ k ∈ range 3 ×ˢ range 2, |cq k.1 k.2| * softCoulomb (1 / √(2 + cv k.1 k.2)) ‖x i - P k.1‖ =
        (5 / ‖x i - a‖ + 3 / ‖x i - b‖ + 1 / ‖x i - c‖) - (VT 0 a (x i) + VT 1 b (x i) + VT 2 c (x i)) := by
      rw [sum_product, sum_range_succ, sum_range_succ, sum_range_one]
      --> ⊢ ∑ y ∈ range 2, |cq (0, y).1 (0, y).2| * softCoulomb (1 / √(2 + cv (0, y).1 (0, y).2)) ‖x i - P (0, y).1‖ + ∑ y ∈ range 2, |cq (1, y).1 (1, y).2| * softCoulomb (1 / √(2 + cv (1, y).1 (1, y).2)) ‖x i - P (1, y).1‖ + ∑ y ∈ range 2, |cq (2, y).1 (2, y).2| * softCoulomb (1 / √(2 + cv (2, y).1 (2, y).2)) ‖x i - P (2, y).1‖ = …
      simp only [show P 0 = a from rfl, show P 1 = b from rfl, show P 2 = c from rfl]
      --> ⊢ ∑ x_1 ∈ range 2, |cq 0 x_1| * softCoulomb (1 / √(2 + cv 0 x_1)) ‖x i - a‖ + ∑ x_1 ∈ range 2, |cq 1 x_1| * softCoulomb (1 / √(2 + cv 1 x_1)) ‖x i - b‖ + ∑ x_1 ∈ range 2, |cq 2 x_1| * softCoulomb (1 / √(2 + cv 2 x_1)) ‖x i - c‖ = …
      rw [e1 0 (by norm_num) (nz (na i)), e1 1 (by norm_num) (nz (nb i)), e1 2 (by norm_num) (nz (nc i))]; simp only [VT]; push_cast; /-> ⊢ (5 - 2 * 0) / ‖x i - a‖ - Vt 0 ‖x i - a‖ + ((5 - 2 * 1) / ‖x i - b‖ - Vt 1 ‖x i - b‖) + ((5 - 2 * 2) / ‖x i - c‖ - Vt 2 ‖x i - c‖) = … - (Vt 0 ‖x i - a‖ + Vt 1 ‖x i - b‖ + Vt 2 ‖x i - c‖) -/ ring
    have o2 : ∑ k ∈ range 3 ×ˢ range 2, ∑ l ∈ range 3 ×ˢ range 2, |cq k.1 k.2| * softCoulomb (1 / √(cv k.1 k.2 + cv l.1 l.2)) ‖P k.1 - P l.1‖ * |cq l.1 l.2| =
        ∑ A ∈ range 3, ∑ B ∈ range 3, S A B ‖P A - P B‖ := by
      simp only [sum_product]; /-> ⊢ ∑ x ∈ range 3, ∑ x_1 ∈ range 2, ∑ x_2 ∈ range 3, ∑ x_3 ∈ range 2, |cq x x_1| * softCoulomb (1 / √(cv x x_1 + cv x_2 x_3)) ‖P x - P x_2‖ * |cq x_2 x_3| = … -/ exact sum_congr rfl fun A _ => sum_comm
    have o3 : ∑ i, ∑ j ∈ Iio i, softCoulomb (1 / √(2 + 2)) ‖x i - x j‖ = ∑ i, ∑ j ∈ Iio i, (1 / ‖x i - x j‖ - W ‖x i - x j‖) :=
      sum_congr rfl fun i _ => sum_congr rfl fun j hj => by
        --> i : Fin 10;  x✝ : i ∈ univ;  j : Fin 10;  hj : j ∈ Iio i
        --> ⊢ softCoulomb (1 / √(2 + 2)) ‖x i - x j‖ = 1 / ‖x i - x j‖ - W ‖x i - x j‖
        rw [softCoulomb_eq_erf _ (nz (d i j (mem_Iio.1 hj).ne')), show (2 + 2 : ℝ) = 2 ^ 2 by norm_num, sqrt_sq two_pos.le, W, one_div_mul_eq_div]; /-> ⊢ erf (‖x i - x j‖ / 2) / ‖x i - x j‖ = 1 / ‖x i - x j‖ - (1 - erf (‖x i - x j‖ / 2)) / ‖x i - x j‖ -/ ring
    rw [o2, o3] at O
    --> O : … - (∑ A ∈ range 3, ∑ B ∈ range 3, S A B ‖P A - P B‖) / 2 ≤ ∑ i, ∑ j < i, (1 / ‖x i - x j‖ - W ‖x i - x j‖)
    simp only [o1] at O
    --> O : ∑ x_1, (5 / ‖x x_1 - a‖ + 3 / ‖x x_1 - b‖ + 1 / ‖x x_1 - c‖ - (VT 0 a (x x_1) + VT 1 b (x x_1) + VT 2 c (x x_1)) - 1 / √(2 * π * 2)) - … ≤ …
    simp only [sum_range_succ, sum_range_zero, show P 0 = a from rfl, show P 1 = b from rfl, show P 2 = c from rfl, sub_self, norm_zero, e4, e3 1 0, e3 2 0, e3 2 1,
      norm_sub_rev a b, norm_sub_rev a c, norm_sub_rev b c] at O
    --> O : … - (0 + (0 + self0 0 + S 0 1 ‖b - a‖ + S 0 2 ‖c - a‖) + (0 + S 0 1 ‖b - a‖ + self0 1 + S 1 2 ‖c - b‖) + (0 + S 0 2 ‖c - a‖ + S 1 2 ‖c - b‖ + self0 2)) / 2 ≤ …
    rw [e2 0 1 (by norm_num) (by norm_num) (nz h1), e2 0 2 (by norm_num) (by norm_num) (nz h2), e2 1 2 (by norm_num) (by norm_num) (nz h3)] at O
    --> O : … - (0 + (0 + self0 0 + ((5 - 2 * ↑0) * (5 - 2 * ↑1) / ‖b - a‖ - Nn 0 1 ‖b - a‖) + ((5 - 2 * ↑0) * (5 - 2 * ↑2) / ‖c - a‖ - Nn 0 2 ‖c - a‖)) + (0 + ((5 - 2 * ↑0) * (5 - 2 * ↑1) / ‖b - a‖ - Nn 0 1 ‖b - a‖) + self0 1 + ((5 - 2 * ↑1) * (5 - 2 * ↑2) / ‖c - b‖ - Nn 1 2 ‖c - b‖)) + (0 + ((5 - 2 * ↑0) * (5 - 2 * ↑2) / ‖c - a‖ - Nn 0 2 ‖c - a‖) + ((5 - 2 * ↑1) * (5 - 2 * ↑2) / ‖c - b‖ - Nn 1 2 ‖c - b‖) + self0 2)) / 2 ≤ …
    rw [mol_pot, C0]
    --> ⊢ … + (… - (10 * kap + 10 * (1 / √(2 * π * 2)) + (self0 0 + self0 1 + self0 2) / 2)) ≤ ∑ i, ∑ j < i, 1 / ‖x i - x j‖ - ∑ i, (5 / ‖x i - a‖ + 3 / ‖x i - b‖ + 1 / ‖x i - c‖) + (15 / ‖b - a‖ + 5 / ‖c - a‖ + 3 / ‖c - b‖)
    simp only [sum_sub_distrib, sum_const, card_univ, Fintype.card_fin, nsmul_eq_mul] at O ⊢
    --> O : ∑ x_1, (5 / ‖x x_1 - a‖ + 3 / ‖x x_1 - b‖ + 1 / ‖x x_1 - c‖) - ∑ x_1, … - ↑10 * (1 / √(2 * π * 2)) - … ≤ ∑ x_1, ∑ x_2 < x_1, 1 / ‖x x_1 - x x_2‖ - ∑ x_1, ∑ x_2 < x_1, W ‖x x_1 - x x_2‖
    --> ⊢ ↑10 * kap - ∑ x_1, (VT 0 a (x x_1) + VT 1 b (x x_1) + VT 2 c (x x_1)) + ∑ i, ∑ i_1 < i, W ‖x i - x i_1‖ + … ≤ …
    push_cast at O ⊢
    --> ⊢ 10 * kap - … + ∑ i, ∑ i_1 < i, W ‖x i - x i_1‖ + … ≤ …
    linear_combination O)
  --> this : ∫ (x : Config 10), ∑ i, (kap - (VT 0 a (x i) + VT 1 b (x i) + VT 2 c (x i))) * ψ x ^ 2 + ∑ i, ∑ j < i, W ‖x i - x j‖ * ψ x ^ 2 + (Nn 0 1 ‖b - a‖ + Nn 0 2 ‖c - a‖ + Nn 1 2 ‖c - b‖ - C0) * ψ x ^ 2 ≤ ∫ (x : Config 10), (mol a b c).potential x * ψ x ^ 2
  rw [integral_add (by exact j1.add j2) (by fun_prop), integral_add j1 j2, integral_const_mul, s4, integral_finsetSum _ fun i _ => i1 i, integral_finsetSum _ fun i _ => j3 i] at this
  --> this : ((∑ i, ∫ (a_1 : Config 10), (kap - (VT 0 a (a_1 i) + VT 1 b (a_1 i) + VT 2 c (a_1 i))) * ψ a_1 ^ 2) + ∑ i, ∫ (a : Config 10), ∑ i_1 < i, W ‖a i - a i_1‖ * ψ a ^ 2) + … * 1 ≤ …
  simp only [integral_finsetSum _ fun j _ => i2 _ j] at this
  --> this : (… + ∑ x, ∑ i < x, ∫ (a : Config 10), W ‖a x - a i‖ * ψ a ^ 2) + … ≤ …
  simp only [qN, pN, one_mul, sum_add_distrib, integral_const_mul, ← mul_sum] at g
  --> g : E ≤ ((1 / 2 * ∑ i, ∫ (a : Config 10), gradSqOf i (fun x => ψ x) a) + ∑ x, ∫ (x_1 : Config 10), (kap - (VT 0 a (x_1 x) + VT 1 b (x_1 x) + VT 2 c (x_1 x))) * ψ x_1 ^ 2) + ∑ x, ∑ j < x, ∫ (x_1 : Config 10), W ‖x_1 x - x_1 j‖ * ψ x_1 ^ 2
  change _ ≤ (mol a b c).energy ψ
  --> ⊢ E + Nn 0 1 ‖b - a‖ + Nn 0 2 ‖c - a‖ + Nn 1 2 ‖c - b‖ - C0 ≤ (mol a b c).energy ψ
  rw [mol_energy _ _ _ hψ]; /-> ⊢ … ≤ (∑ i, ∫ (x : Config 10), gradSqOf i ψ x) / 2 + ∫ (x : Fin 10 → Space), (mol a b c).potential x * ψ x ^ 2 -/ linarith

theorem scaled {a b c : Space} {s E : ℝ} (hs : 0 < s) (h : E ≤ (mol a b c).groundEnergy) {ψ : Config 10 → ℝ} (hψ : Test ψ) (hP : Pauli 5 ψ) (h1 : ∫ x, ψ x ^ 2 = 1) :
    E ≤ s ^ 2 * ((∑ i, ∫ x, gradSqOf i ψ x) / 2) + s * ∫ x, (mol (s • a) (s • b) (s • c)).potential x * ψ x ^ 2 := by
  have S (f : Config 10 → ℝ) := similarity (Q := .refl ℝ Space) (a := 0) hs f
  have P := (pauli_similarity (Q := .refl ℝ Space) (a := 0) hs 5 ψ 1 one_pos).2 hP
  --> P : Pauli 5 fun x => 1 * ψ fun i => s • (LinearIsometryEquiv.refl ℝ Space) (x i) + 0
  simp only [LinearIsometryEquiv.coe_refl, id, add_zero, one_mul] at S P
  --> S : ∀ (f : Config 10 → ℝ), (∫ (x : Config 10), f fun i => s • x i) = (∫ (x : Config 10), f x) / s ^ (10 * 3) ∧ (Test f → Test fun x => f fun i => s • x i) ∧ ∀ (j : Fin 10) (x : Config 10), gradSqOf j (fun x => f fun i => s • x i) x = s ^ 2 * gradSqOf j f fun i => s • x i
  --> P : Pauli 5 fun x => ψ fun i => s • x i
  have := (regular_molecule _ _ _).le_groundEnergy_iff.1 h _ ((S ψ).2.1 hψ) P
  --> this : E * ∫ (x : Fin 10 → Space), (ψ fun i => s • x i) ^ 2 ≤ (molecule 10 5 [(5, a), (3, b), (1, c)]).energy fun x => ψ fun i => s • x i
  change _ ≤ (mol a b c).energy _ at this
  --> this : E * ∫ (x : Fin 10 → Space), (ψ fun i => s • x i) ^ 2 ≤ (mol a b c).energy fun x => ψ fun i => s • x i
  have e x : (mol a b c).potential x = s * (mol (s • a) (s • b) (s • c)).potential fun i => s • x i := by
    have (p q : ℝ) : s * (p / (s * q)) = p / q := by rw [← mul_div_assoc, mul_div_mul_left _ _ hs.ne']
    simp only [mol_pot, ← smul_sub, norm_smul, norm_of_nonneg hs.le, mul_add, mul_sub, mul_sum, this]
  rw [mol_energy _ _ _ ((S ψ).2.1 hψ), (S fun x => ψ x ^ 2).1, h1] at this
  --> this : E * (1 / s ^ (10 * 3)) ≤ (∑ i, ∫ (x : Config 10), gradSqOf i (fun x => ψ fun i => s • x i) x) / 2 + ∫ (x : Fin 10 → Space), (mol a b c).potential x * (ψ fun i => s • x i) ^ 2
  simp only [(S ψ).2.2, e, mul_assoc, integral_const_mul, fun i => (S (gradSqOf i ψ)).1, (S fun x => (mol (s • a) (s • b) (s • c)).potential x * ψ x ^ 2).1, ← mul_sum, ← sum_div] at this
  --> this : E * (1 / s ^ (10 * 3)) ≤ s ^ 2 * ((∑ i, ∫ (x : Config 10), gradSqOf i ψ x) / s ^ (10 * 3)) / 2 + s * ((∫ (x : Config 10), (mol (s • a) (s • b) (s • c)).potential x * ψ x ^ 2) / s ^ (10 * 3))
  refine (div_le_div_iff_of_pos_right (pow_pos hs (10 * 3))).1 ?_
  --> ⊢ E / s ^ (10 * 3) ≤ (… + …) / s ^ (10 * 3)
  linear_combination this

theorem smul_pt (s x y : ℝ) : s • pt x y = pt (s * x) (s * y) := by ext k; fin_cases k <;> simp
def Lev (R E : ℝ) : Prop := ∀ x y, 0 ≤ y → pt x y ≠ pt 0 0 → pt x y ≠ pt R 0 → E ≤ (mol (pt 0 0) (pt R 0) (pt x y)).groundEnergy
theorem lev_of {R E : ℝ} (hR : 0 < R) (h : ∀ K U, 0 ≤ K → (∀ R' E', 0 < R' → Lev R' E' → E' ≤ (R / R') ^ 2 * K + R / R' * U) → E ≤ K + U) : Lev R E := by
  intro x y hy n0 n1
  --> x y : ℝ;  hy : 0 ≤ y;  n0 : pt x y ≠ pt 0 0;  n1 : pt x y ≠ pt R 0
  --> ⊢ E ≤ (mol (pt 0 0) (pt R 0) (pt x y)).groundEnergy
  refine (regular_molecule _ _ _).le_groundEnergy_iff_states.2 fun ψ ⟨s1, s2, s3, s4⟩ => ?_
  --> ψ : (Fin 10 → Space) → ℝ;  x✝ : (molecule 10 5 [(5, pt 0 0), (3, pt R 0), (1, pt x y)]).IsState ψ
  --> s1 : ContDiff ℝ (↑⊤) ψ;  s2 : HasCompactSupport ψ
  --> s3 : (molecule 10 5 [(5, pt 0 0), (3, pt R 0), (1, pt x y)]).Allowed ψ
  --> s4 : ∫ (x : Fin 10 → Space), ψ x ^ 2 = 1
  --> ⊢ E ≤ (molecule 10 5 [(5, pt 0 0), (3, pt R 0), (1, pt x y)]).energy ψ
  refine (h _ _ ?_ fun R' E' p L => ?_).trans (mol_energy _ _ _ ⟨s1, s2⟩).ge
  --> ⊢ 0 ≤ (∑ i, ∫ (x : Config 10), gradSqOf i ψ x) / 2
  · exact div_nonneg (sum_nonneg fun i _ => integral_nonneg fun x => sum_nonneg fun _ _ => sq_nonneg _) two_pos.le
  --> R' E' : ℝ;  p : 0 < R';  L : Lev R' E'
  --> ⊢ E' ≤ (R / R') ^ 2 * ((∑ i, ∫ (x : Config 10), gradSqOf i ψ x) / 2) + R / R' * ∫ (x_1 : Fin 10 → Space), (mol (pt 0 0) (pt R 0) (pt x y)).potential x_1 * ψ x_1 ^ 2
  have s := div_pos hR p
  --> s : 0 < R / R'
  have e0 : (R / R') • pt 0 0 = pt 0 0 := by simp [smul_pt]
  have e1 : (R / R') • pt R' 0 = pt R 0 := by simp [smul_pt, p.ne']
  have e2 : (R / R') • pt (x / (R / R')) (y / (R / R')) = pt x y := by simp only [smul_pt, mul_div_cancel₀ _ s.ne']
  have := scaled s (L (x / (R / R')) (y / (R / R')) (by positivity) (fun h => n0 (by rw [← e2, h, e0])) (fun h => n1 (by rw [← e2, h, e1]))) ⟨s1, s2⟩ s3 s4
  --> this : E' ≤ (R / R') ^ 2 * ((∑ i, ∫ (x : Config 10), gradSqOf i ψ x) / 2) + R / R' * ∫ (x_1 : Fin 10 → Space), (mol ((R / R') • pt 0 0) ((R / R') • pt R' 0) ((R / R') • pt (x / (R / R')) (y / (R / R')))).potential x_1 * ψ x_1 ^ 2
  rwa [e0, e1, e2] at this

theorem refl_ex (v w : Space) (h : ‖v‖ = ‖w‖) : ∃ O : Space ≃ₗᵢ[ℝ] Space, O v = w ∧ ∀ u, inner ℝ u (v - w) = 0 → O u = u :=
  ⟨_, Submodule.reflection_sub h, fun _ hu => Submodule.reflection_mem_subspace_eq_self (Submodule.mem_orthogonal_singleton_iff_inner_left.2 hu)⟩
theorem planar (a b : Space) : ∃ (O : Space ≃ₗᵢ[ℝ] Space) (x y : ℝ), 0 ≤ y ∧ O a = pt ‖a‖ 0 ∧ O b = pt x y := by
  have ne {u v : Space} (h : ‖u‖ ^ 2 = ‖v‖ ^ 2) : ‖u‖ = ‖v‖ := (sq_eq_sq₀ (norm_nonneg _) (norm_nonneg _)).1 h
  obtain ⟨O, h⟩ : ∃ O : Space ≃ₗᵢ[ℝ] Space, O a = pt ‖a‖ 0 := ⟨_, Submodule.reflection_sub (ne (by rw [norm_sq3 (pt _ _)]; /-> ⊢ ‖a‖ ^ 2 = (pt ‖a‖ 0).ofLp 0 ^ 2 + (pt ‖a‖ 0).ofLp 1 ^ 2 + (pt ‖a‖ 0).ofLp 2 ^ 2 -/ simp))⟩
  obtain ⟨O2, h2, h3⟩ := refl_ex (O b) (pt (O b 0) √(O b 1 ^ 2 + O b 2 ^ 2)) (ne (by
    --> ⊢ ‖O b‖ ^ 2 = ‖pt ((O b).ofLp 0) √((O b).ofLp 1 ^ 2 + (O b).ofLp 2 ^ 2)‖ ^ 2
    simp only [norm_sq3, pt0, pt1, pt2]; rw [sq_sqrt (by positivity)]; /-> ⊢ (O b).ofLp 0 ^ 2 + (O b).ofLp 1 ^ 2 + (O b).ofLp 2 ^ 2 = (O b).ofLp 0 ^ 2 + … + 0 ^ 2 -/ ring))
  --> O2 : Space ≃ₗᵢ[ℝ] Space;  h2 : O2 (O b) = pt ((O b).ofLp 0) √((O b).ofLp 1 ^ 2 + (O b).ofLp 2 ^ 2)
  --> h3 : ∀ (u : Space), inner ℝ u (O b - pt ((O b).ofLp 0) √((O b).ofLp 1 ^ 2 + (O b).ofLp 2 ^ 2)) = 0 → O2 u = u
  refine ⟨O.trans O2, O b 0, √(O b 1 ^ 2 + O b 2 ^ 2), sqrt_nonneg _, ?_, by rw [LinearIsometryEquiv.trans_apply, h2]⟩
  --> ⊢ (O.trans O2) a = pt ‖a‖ 0
  rw [LinearIsometryEquiv.trans_apply, h]
  --> ⊢ O2 (pt ‖a‖ 0) = pt ‖a‖ 0
  apply h3
  --> ⊢ inner ℝ (pt ‖a‖ 0) (O b - pt ((O b).ofLp 0) √((O b).ofLp 1 ^ 2 + (O b).ofLp 2 ^ 2)) = 0
  simp [PiLp.inner_apply, Fin.sum_univ_three]

variable (F : Rad.Facts) (C : Cov.Facts) (HP : ∀ p < npt, PG p) (T : Top.Facts)
include F C HP T
theorem lev_all {R : ℝ} (hR : 0 < R) : Lev R Elow := by
  obtain ⟨hn, E0, E1, hI⟩ := T.2.1
  --> hn : nR + 2 < ncov;  E0 : Elow ≤ 0;  E1 : 0 ≤ Ein 0
  --> hI : ∀ r < nR + 1, 0 < iR r ∧ iz r 0 = 1 ∧ iz r 1 = 1
  have nz A (hA : A < 2) {x y a : ℝ} (h : pt x y ≠ pt a 0) {s : ℝ} (e : s = (x - a) ^ 2 + y ^ 2) : NZ 1 A s (Nn A 2 ‖pt x y - pt a 0‖) := by
    simpa only [NB, NZ, pt_dist, sub_zero, one_mul, e] using NB_Nn F hA (norm_pos_iff.2 (sub_ne_zero.2 h))
  have nR' {R : ℝ} (h : 0 < R) : pt R 0 ≠ pt 0 0 := fun e => h.ne' (congrArg (· 0) e)
  have L r (hr : r < nR + 1) : Lev (iR r) (Ein r) := by
    intro x y hy a b
    --> x y : ℝ;  hy : 0 ≤ y;  a : pt x y ≠ pt 0 0;  b : pt x y ≠ pt (iR r) 0
    --> ⊢ Ein r ≤ (mol (pt 0 0) (pt (iR r) 0) (pt x y)).groundEnergy
    obtain ⟨p, z0, z1⟩ := hI r hr
    --> p : 0 < iR r;  z0 : iz r 0 = 1;  z1 : iz r 1 = 1
    have := inst F C HP (r := r) (by omega) x y hy
    --> this : At r x y
    simp only [At, Vcl, z0, z1, one_mul] at this
    --> this : ∀ (a b : ℝ), NZ 1 0 (x ^ 2 + y ^ 2) a → NZ 1 1 ((x - iR r) ^ 2 + y ^ 2) b → GV (fun z => VT 0 (pt 0 0) z + VT 1 (pt (iR r) 0) z + VT 2 (pt x y) z) (iE r - a - b)
    have := onsager T (nR' p) a b (this _ _ (nz 0 (by norm_num) a (by ring)) (nz 1 (by norm_num) b rfl))
    --> this : iE r - Nn 0 2 ‖pt x y - pt 0 0‖ - Nn 1 2 ‖pt x y - pt (iR r) 0‖ + Nn 0 1 ‖pt (iR r) 0 - pt 0 0‖ + Nn 0 2 ‖pt x y - pt 0 0‖ + Nn 1 2 ‖pt x y - pt (iR r) 0‖ - C0 ≤ (mol (pt 0 0) (pt (iR r) 0) (pt x y)).groundEnergy
    rw [show ‖pt (iR r) 0 - pt 0 0‖ = iR r from (sq_eq_sq₀ (norm_nonneg _) p.le).1 (by simp [pt_dist])] at this
    --> this : … + Nn 0 1 (iR r) + Nn 0 2 ‖pt x y - pt 0 0‖ + Nn 1 2 ‖pt x y - pt (iR r) 0‖ - C0 ≤ …
    unfold Ein; /-> ⊢ iE r + Nn 0 1 (iR r) - C0 ≤ (mol (pt 0 0) (pt (iR r) 0) (pt x y)).groundEnergy -/ linarith
  rcases le_or_gt (iR nR) R with far | near
  --> far : iR nR ≤ R
  · intro x y hy a b
    --> x y : ℝ;  hy : 0 ≤ y;  a : pt x y ≠ pt 0 0;  b : pt x y ≠ pt R 0
    --> ⊢ Elow ≤ (mol (pt 0 0) (pt R 0) (pt x y)).groundEnergy
    obtain ⟨hj, z0, z1, z2, z3, d0, d1, c1, c2⟩ := T.2.2.2.1
    --> hj : fJ < nglue;  z0 : iz (nR + 1) 0 = 1;  z1 : iz (nR + 1) 1 = 0;  z2 : iz (nR + 2) 0 = 0
    --> z3 : iz (nR + 2) 1 = 1;  d0 : 0 ≤ ud fJ 2;  d1 : uD fJ 0 + uD fJ 1 ≤ iR nR
    --> c1 : Elow + C0 + ucost fJ ≤ iE (nR + 1) + pc (iP (nR + 2))
    --> c2 : Elow + C0 + ucost fJ ≤ iE (nR + 2) + pc (iP (nR + 1))
    have L0 := (F.2.2.2.2.2.2.2.1 _ hj).1
    --> L0 : 0 < uL fJ
    have n0 := Nn_nonneg 0 1 (norm_nonneg (pt R 0 - pt 0 0))
    --> n0 : 0 ≤ Nn 0 1 ‖pt R 0 - pt 0 0‖
    have n1 := Nn_nonneg 0 2 (norm_nonneg (pt x y - pt 0 0))
    --> n1 : 0 ≤ Nn 0 2 ‖pt x y - pt 0 0‖
    have n2 := Nn_nonneg 1 2 (norm_nonneg (pt x y - pt R 0))
    --> n2 : 0 ≤ Nn 1 2 ‖pt x y - pt R 0‖
    unfold uD at d1; unfold ucost at c1 c2
    --> d1 : ud fJ 0 + uL fJ + ud fJ 2 + (ud fJ 1 + uL fJ + ud fJ 2) ≤ iR nR
    --> c1 : Elow + C0 + 10 * (uT fJ ^ 2 / 2 + ue fJ 0 + ue fJ 1 + ue fJ 2) ≤ iE (nR + 1) + pc (iP (nR + 2))
    --> c2 : Elow + C0 + 10 * (uT fJ ^ 2 / 2 + ue fJ 0 + ue fJ 1 + ue fJ 2) ≤ iE (nR + 2) + pc (iP (nR + 1))
    have sh A (u v : ℝ) z : VT A (pt (u - R + iR (nR + 2)) v) z = VT A (pt u v) (z + pt (R - iR (nR + 2)) 0) := by
      simp only [VT]; congr 2; ext k; fin_cases k <;> simp; /-> ⊢ z.ofLp 0 - (u - R + iR (nR + 2)) = z.ofLp 0 + (R - iR (nR + 2)) - u -/ ring
    have m1 : |(-1 : ℝ)| = 1 := by simp
    rcases le_total (uD fJ 0) x with c | c <;> unfold uD at c
    --> c : ud fJ 0 + uL fJ + ud fJ 2 ≤ x
    · have A := cluster F C HP (r := nR + 1) (by omega)
      --> A : GV (Vcl (nR + 1)) (pc (iP (nR + 1)))
      have B := inst F C HP hn (x - R + iR (nR + 2)) y hy
      --> B : At (nR + 2) (x - R + iR (nR + 2)) y
      unfold Vcl at A
      --> A : GV (fun x => iz (nR + 1) 0 * VT 0 (pt 0 0) x + iz (nR + 1) 1 * VT 1 (pt (iR (nR + 1)) 0) x) (pc (iP (nR + 1)))
      simp only [At, Vcl, z0, z1, z2, z3, one_mul, zero_mul, add_zero, zero_add] at A B
      --> A : GV (fun x => VT 0 (pt 0 0) x) (pc (iP (nR + 1)))
      --> B : ∀ (a b : ℝ), NZ 0 0 ((x - R + iR (nR + 2)) ^ 2 + y ^ 2) a → NZ 1 1 ((x - R + iR (nR + 2) - iR (nR + 2)) ^ 2 + y ^ 2) b → GV (fun z => VT 1 (pt (iR (nR + 2)) 0) z + VT 2 (pt (x - R + iR (nR + 2)) y) z) (iE (nR + 2) - a - b)
      have B := (B 0 _ (by simp [NZ]) (nz 1 (by norm_num) b (by ring))).shift (V := fun z => VT 1 (pt R 0) z + VT 2 (pt x y) z) (pt (R - iR (nR + 2)) 0) (by fun_prop) (by simp [← sh])
      --> B : GV (fun z => VT 1 (pt R 0) z + VT 2 (pt x y) z) (iE (nR + 2) - 0 - Nn 1 2 ‖pt x y - pt R 0‖)
      have := GV.glue F hj (k := 0) (t := ud fJ 0) A B abs_one (leakA F hj 0 (by norm_num) abs_one _ (by simp))
        ((leakA F hj 1 (by norm_num) m1 _ (by simp only [pt0]; linarith)).add (leakA F hj 2 (by norm_num) m1 _ (by simp only [pt0]; /-> ⊢ -1 * x + ud fJ 2 ≤ -ud fJ 0 - uL fJ -/ linarith)))
      --> this : GV (fun x_1 => VT 0 (pt 0 0) x_1 + (VT 1 (pt R 0) x_1 + VT 2 (pt x y) x_1)) (pc (iP (nR + 1)) + (iE (nR + 2) - 0 - Nn 1 2 ‖pt x y - pt R 0‖) - 10 * (uT fJ ^ 2 / 2 + ue fJ 0 + (ue fJ 1 + ue fJ 2)))
      linarith [onsager T (nR' hR) a b (this.le (by fun_prop) (fun z => by linarith) le_rfl)]
    --> c : x ≤ ud fJ 0 + uL fJ + ud fJ 2
    · have A := cluster F C HP hn
      --> A : GV (Vcl (nR + 2)) (pc (iP (nR + 2)))
      have B := inst F C HP (r := nR + 1) (by omega) x y hy
      --> B : At (nR + 1) x y
      unfold Vcl at A
      --> A : GV (fun x => iz (nR + 2) 0 * VT 0 (pt 0 0) x + iz (nR + 2) 1 * VT 1 (pt (iR (nR + 2)) 0) x) (pc (iP (nR + 2)))
      simp only [At, Vcl, z0, z1, z2, z3, one_mul, zero_mul, add_zero, zero_add] at A B
      --> A : GV (fun x => VT 1 (pt (iR (nR + 2)) 0) x) (pc (iP (nR + 2)))
      --> B : ∀ (a b : ℝ), NZ 1 0 (x ^ 2 + y ^ 2) a → NZ 0 1 ((x - iR (nR + 1)) ^ 2 + y ^ 2) b → GV (fun z => VT 0 (pt 0 0) z + VT 2 (pt x y) z) (iE (nR + 1) - a - b)
      have B := B _ 0 (nz 0 (by norm_num) a (by ring)) (by simp [NZ])
      --> B : GV (fun z => VT 0 (pt 0 0) z + VT 2 (pt x y) z) (iE (nR + 1) - Nn 0 2 ‖pt x y - pt 0 0‖ - 0)
      have A := A.shift (V := fun z => VT 1 (pt R 0) z) (pt (R - iR (nR + 2)) 0) (by fun_prop) (by simp [← sh])
      --> A : GV (fun z => VT 1 (pt R 0) z) (pc (iP (nR + 2)))
      have := GV.glue F hj (k := 0) (t := R - ud fJ 1 - uL fJ) B A abs_one
        ((leakA F hj 0 (by norm_num) abs_one _ (by simp only [pt0]; linarith)).add (leakA F hj 2 (by norm_num) abs_one _ (by simp only [pt0]; /-> ⊢ 1 * x + ud fJ 2 ≤ R - ud fJ 1 - uL fJ -/ linarith)))
        (leakA F hj 1 (by norm_num) m1 _ (by simp only [pt0]; /-> ⊢ -1 * R + ud fJ 1 ≤ -(R - ud fJ 1 - uL fJ) - uL fJ -/ linarith))
      --> this : GV (fun x_1 => VT 0 (pt 0 0) x_1 + VT 2 (pt x y) x_1 + VT 1 (pt R 0) x_1) (iE (nR + 1) - Nn 0 2 ‖pt x y - pt 0 0‖ - 0 + pc (iP (nR + 2)) - 10 * (uT fJ ^ 2 / 2 + (ue fJ 0 + ue fJ 2) + ue fJ 1))
      linarith [onsager T (nR' hR) a b (this.le (by fun_prop) (fun z => by linarith) le_rfl)]
  --> near : R < iR nR
  refine lev_of hR fun K U K0 H => ?_
  --> K U : ℝ;  K0 : 0 ≤ K;  H : ∀ (R' E' : ℝ), 0 < R' → Lev R' E' → E' ≤ (R / R') ^ 2 * K + R / R' * U
  --> ⊢ Elow ≤ K + U
  have H r hr := H _ _ (hI r hr).1 (L r hr)
  --> H : ∀ r < nR + 1, Ein r ≤ (R / iR r) ^ 2 * K + R / iR r * U
  rcases le_total R (iR 0) with small | big
  --> small : R ≤ iR 0
  · have p := (hI 0 (by omega)).1
    --> p : 0 < iR 0
    have s0 := div_pos hR p; have s1 := (div_le_one p).2 small
    --> s0 : 0 < R / iR 0;  s1 : R / iR 0 ≤ 1
    have := H 0 (by omega)
    --> this : Ein 0 ≤ (R / iR 0) ^ 2 * K + R / iR 0 * U
    generalize R / iR 0 = s at *
    --> s : ℝ;  s0 : 0 < s;  s1 : s ≤ 1;  this : Ein 0 ≤ s ^ 2 * K + s * U
    exact E0.trans (le_of_mul_le_mul_left (by nlinarith [mul_nonneg s0.le K0]) s0)
  --> big : iR 0 ≤ R
  obtain ⟨r, hr, l, u⟩ : ∃ r < nR, iR r ≤ R ∧ R ≤ iR (r + 1) := by
    clear * - near big; generalize nR = n at *
    --> n : ℕ;  near : R < iR n  ⊢ ∃ r < n, iR r ≤ R ∧ R ≤ iR (r + 1)
    induction n with
    --> near : R < iR 0  ⊢ ∃ r < 0, iR r ≤ R ∧ R ≤ iR (r + 1)
    | zero => linarith
    | succ n ih =>
      --> ih : R < iR n → ∃ r < n, iR r ≤ R ∧ R ≤ iR (r + 1);  near : R < iR (n + 1)
      --> ⊢ ∃ r < n + 1, iR r ≤ R ∧ R ≤ iR (r + 1)
      rcases le_or_gt (iR n) R with c | c
      --> c : iR n ≤ R
      · exact ⟨n, by omega, c, near.le⟩
      --> c : R < iR n
      · obtain ⟨r, a, b⟩ := ih c; /-> r : ℕ;  a : r < n;  b : iR r ≤ R ∧ R ≤ iR (r + 1) -/ exact ⟨r, by omega, b⟩
  obtain ⟨p, hE⟩ := T.2.2.1 r hr
  --> p : 0 < rho r
  --> hE : ∀ a < 2, Elow * (2 * (rho r / iR (r + a)) - (rho r / iR (r + a)) ^ 2) ≤ Ein (r + a)
  have q a (ha : a < 2) : 2 * Elow * (rho r / R) - U ≤ R / iR (r + a) * (K + Elow * (rho r / R) ^ 2) := by
    have p := (hI (r + a) (by omega)).1
    --> p : 0 < iR (r + a)
    have := (hE a ha).trans (H (r + a) (by omega))
    --> this : Elow * (2 * (rho r / iR (r + a)) - (rho r / iR (r + a)) ^ 2) ≤ (R / iR (r + a)) ^ 2 * K + R / iR (r + a) * U
    rw [show rho r / iR (r + a) = rho r / R * (R / iR (r + a)) by field_simp] at this
    --> this : Elow * (2 * (rho r / R * (R / iR (r + a))) - (rho r / R * (R / iR (r + a))) ^ 2) ≤ …
    exact le_of_mul_le_mul_left (by linear_combination this) (div_pos hR p)
  have q0 := q 0 (by norm_num); have q1 := q 1 (by norm_num)
  --> q0 : 2 * Elow * (rho r / R) - U ≤ R / iR (r + 0) * (K + Elow * (rho r / R) ^ 2)
  --> q1 : 2 * Elow * (rho r / R) - U ≤ R / iR (r + 1) * (K + Elow * (rho r / R) ^ 2)
  have s0 := (one_le_div (hI r (by omega)).1).2 l
  --> s0 : 1 ≤ R / iR r
  have s1 := (div_le_one (hI (r + 1) (by omega)).1).2 u
  --> s1 : R / iR (r + 1) ≤ 1
  rw [add_zero] at q0
  --> q0 : 2 * Elow * (rho r / R) - U ≤ R / iR r * (K + Elow * (rho r / R) ^ 2)
  have : 2 * Elow * (rho r / R) - U ≤ K + Elow * (rho r / R) ^ 2 := by
    generalize K + Elow * (rho r / R) ^ 2 = z at q0 q1 ⊢
    --> z : ℝ;  q0 : 2 * Elow * (rho r / R) - U ≤ R / iR r * z
    --> q1 : 2 * Elow * (rho r / R) - U ≤ R / iR (r + 1) * z  ⊢ 2 * Elow * (rho r / R) - U ≤ z
    rcases le_total 0 z with c | c <;> nlinarith
  linarith [mul_nonpos_of_nonpos_of_nonneg E0 (sq_nonneg (1 - rho r / R))]

theorem lower (R : Fin 3 → Space) (hR : Function.Injective R) : Elow ≤ energyAt R := by
  obtain ⟨O, x, y, hy, a, b⟩ := planar (R 1 - R 0) (R 2 - R 0)
  --> O : Space ≃ₗᵢ[ℝ] Space;  x y : ℝ;  hy : 0 ≤ y;  a : O (R 1 - R 0) = pt ‖R 1 - R 0‖ 0
  --> b : O (R 2 - R 0) = pt x y
  have z : O (R 0 - R 0) = pt 0 0 := by ext k; /-> k : Fin 3  ⊢ (O (R 0 - R 0)).ofLp k = (pt 0 0).ofLp k -/ fin_cases k <;> simp
  have ne {i j} (h : i ≠ j) : O (R i - R 0) ≠ O (R j - R 0) := fun e => h (hR (sub_left_inj.1 (O.injective e)))
  have := lev_all F C HP T (R := ‖R 1 - R 0‖) (norm_pos_iff.2 (sub_ne_zero.2 (hR.ne (by decide)))) x y hy
  --> this : pt x y ≠ pt 0 0 → pt x y ≠ pt ‖R 1 - R 0‖ 0 → Elow ≤ (mol (pt 0 0) (pt ‖R 1 - R 0‖ 0) (pt x y)).groundEnergy
  rw [← a, ← b, ← z] at this
  --> this : O (R 2 - R 0) ≠ O (R 0 - R 0) → O (R 2 - R 0) ≠ O (R 1 - R 0) → Elow ≤ (mol (O (R 0 - R 0)) (O (R 1 - R 0)) (O (R 2 - R 0))).groundEnergy
  refine (this (ne (by decide)) (ne (by decide))).trans_eq ?_
  --> ⊢ (mol (O (R 0 - R 0)) (O (R 1 - R 0)) (O (R 2 - R 0))).groundEnergy = energyAt R
  rw [energyAt, surface, ← groundEnergy_rigid (Q := O) (a := -O (R 0))]
  --> ⊢ … = (molecule 10 5 (List.map (fun n => (n.1, O n.2 + -O (R 0))) (List.ofFn fun a => (![5, 3, 1] a, R a)))).groundEnergy
  simp [mol, List.ofFn_succ, sub_eq_add_neg]
end LB
end
end

-- Module Gs
def Gs.Facts : Prop :=
  (((Numerics.«gl» (0 : ℕ)) = (1 : ℕ)) ∧ (((Numerics.«gc» (0 : ℕ) (0 : ℕ)) = (1 : ℝ)) ∧ (((Numerics.«ga» (0 : ℕ) (0 : ℕ)) = (0 : ℝ)) ∧ ((Numerics.«nF») ≤ (Numerics.«n2»))))) ∧
  True
section
noncomputable section
open MeasureTheory Finset QM Numerics
namespace LB
open Real QM.HermiteGaussian
set_option maxHeartbeats 400000

def F1 (i j : ℕ) (a b g A B C x : ℝ) : ℝ := D i a (A - x) * D j b (B - x) * exp (-g * (x - C) ^ 2)
theorem D_fac (t : ℕ) (p A : ℝ) : ∃ f : ℝ → ℝ, Tempered f ∧ ∀ x, D t p (A - x) = f x * exp (-p * (A - x) ^ 2) := by
  induction t using two_steps with
  --> ⊢ ∃ f, Tempered f ∧ ∀ (x : ℝ), D 0 p (A - x) = f x * rexp (-p * (A - x) ^ 2)
  | zero => exact ⟨fun _ => 1, by fun_prop, fun x => by rw [D_zero, one_mul]⟩
  | succ t h h' =>
    --> h : ∃ f, Tempered f ∧ ∀ (x : ℝ), D t p (A - x) = f x * rexp (-p * (A - x) ^ 2)
    --> h' : ∃ f, Tempered f ∧ ∀ (x : ℝ), D (t - 1) p (A - x) = f x * rexp (-p * (A - x) ^ 2)
    --> ⊢ ∃ f, Tempered f ∧ ∀ (x : ℝ), D (t + 1) p (A - x) = f x * rexp (-p * (A - x) ^ 2)
    obtain ⟨f, hf, e⟩ := h; obtain ⟨g, hg, e'⟩ := h'
    --> f : ℝ → ℝ;  hf : Tempered f;  e : ∀ (x : ℝ), D t p (A - x) = f x * rexp (-p * (A - x) ^ 2);  g : ℝ → ℝ
    --> hg : Tempered g;  e' : ∀ (x : ℝ), D (t - 1) p (A - x) = g x * rexp (-p * (A - x) ^ 2)
    exact ⟨fun x => -2 * p * ((A - x) * f x + t * g x), by fun_prop, fun x => by rw [D_succ, e, e']; /-> x : ℝ  ⊢ -2 * p * ((A - x) * (f x * rexp (-p * (A - x) ^ 2)) + ↑t * (g x * rexp (-p * (A - x) ^ 2))) = (fun x => -2 * p * ((A - x) * f x + ↑t * g x)) x * rexp (-p * (A - x) ^ 2) -/ ring⟩
variable {a b g : ℝ}
theorem F1_00 (hp : 0 < a + b + g) (A B C x : ℝ) : F1 0 0 a b g A B C x = exp (-(a + b + g) * (x - (a * A + b * B + g * C) / (a + b + g)) ^ 2) *
    exp (-(2 * a * b / (a + b + g) * (A - B) * (A - B) + 2 * a * g / (a + b + g) * (A - C) * (A - C) + 2 * b * g / (a + b + g) * (B - C) * (B - C)) / 2) := by
  simp only [F1, D_zero, ← exp_add]; congr 1; field_simp; /-> ⊢ (-(a * (A - x) ^ 2) + -(b * (B - x) ^ 2) + -(g * (x - C) ^ 2)) * (a + b + g) = -(x * (a + b + g) - (a * A + b * B + g * C)) ^ 2 + -(a * (b * (A - B) ^ 2 + g * (A - C) ^ 2) + b * g * (B - C) ^ 2) -/ ring
theorem F1_int (hp : 0 < a + b + g) (A B C : ℝ) (i j : ℕ) : Integrable fun x => F1 i j a b g A B C x := by
  obtain ⟨f, hf, e⟩ := D_fac i a A; obtain ⟨h, hh, e'⟩ := D_fac j b B
  --> f : ℝ → ℝ;  hf : Tempered f;  e : ∀ (x : ℝ), D i a (A - x) = f x * rexp (-a * (A - x) ^ 2);  h : ℝ → ℝ
  --> hh : Tempered h;  e' : ∀ (x : ℝ), D j b (B - x) = h x * rexp (-b * (B - x) ^ 2)
  have t : Trial fun x => F1 0 0 a b g A B C x := by
    have := (trial_D hp 0).comp (Proper.id.const_sub ((a * A + b * B + g * C) / (a + b + g)))
    --> this : Trial fun x => D 0 (a + b + g) ((a * A + b * B + g * C) / (a + b + g) - x)
    simp only [F1_00 hp]
    --> ⊢ Trial fun x => rexp (-(a + b + g) * (x - (a * A + b * B + g * C) / (a + b + g)) ^ 2) * rexp (-(2 * a * b / (a + b + g) * (A - B) * (A - B) + 2 * a * g / (a + b + g) * (A - C) * (A - C) + 2 * b * g / (a + b + g) * (B - C) * (B - C)) / 2)
    refine Trial.mul_tempered ?_ (.const _)
    --> ⊢ Trial fun x => rexp (-(a + b + g) * (x - (a * A + b * B + g * C) / (a + b + g)) ^ 2)
    convert this using 2 with x
    --> x : ℝ  ⊢ … = D 0 (a + b + g) ((a * A + b * B + g * C) / (a + b + g) - x)
    simp only [D_zero, Function.comp, id]; congr 1; /-> ⊢ -(a + b + g) * … = -(a + b + g) * … ^ 2 -/ ring
  refine ((t.mul_tempered hf).mul_tempered hh).integrable.congr (.of_forall fun x => ?_)
  --> x : ℝ  ⊢ (fun x => F1 0 0 a b g A B C x * f x * h x) x = (fun x => F1 i j a b g A B C x) x
  simp only [F1]; rw [e, e', D_zero, D_zero]; /-> ⊢ rexp (-a * (A - x) ^ 2) * rexp (-b * (B - x) ^ 2) * rexp (-g * (x - C) ^ 2) * f x * h x = f x * rexp (-a * (A - x) ^ 2) * (h x * rexp (-b * (B - x) ^ 2)) * rexp (-g * (x - C) ^ 2) -/ ring
theorem F1_rec (hp : 0 < a + b + g) (A B C : ℝ) (i j : ℕ) : ∫ x, F1 (i + 1) j a b g A B C x =
    -(2 * a * b / (a + b + g) * (A - B) + 2 * a * g / (a + b + g) * (A - C)) * (∫ x, F1 i j a b g A B C x) +
    -(2 * a * b / (a + b + g) + 2 * a * g / (a + b + g)) * i * (∫ x, F1 (i - 1) j a b g A B C x) + 2 * a * b / (a + b + g) * j * ∫ x, F1 i (j - 1) a b g A B C x := by
  have I := F1_int hp A B C
  --> I : ∀ (i j : ℕ), Integrable (fun x => F1 i j a b g A B C x) volume
  have i1 := I (i + 1) j; have i2 := I i j; have i3 := I (i - 1) j; have i4 := I i (j - 1)
  --> i1 : Integrable (fun x => F1 (i + 1) j a b g A B C x) volume
  --> i2 : Integrable (fun x => F1 i j a b g A B C x) volume
  --> i3 : Integrable (fun x => F1 (i - 1) j a b g A B C x) volume
  --> i4 : Integrable (fun x => F1 i (j - 1) a b g A B C x) volume
  have : ∫ x, (-(2 * a * b * (A - B) + 2 * a * g * (A - C)) * F1 i j a b g A B C x + -(2 * a * b + 2 * a * g) * i * F1 (i - 1) j a b g A B C x
      + 2 * a * b * j * F1 i (j - 1) a b g A B C x - (a + b + g) * F1 (i + 1) j a b g A B C x) = 0 := by
    refine integral_eq_zero_of_hasDerivAt_of_integrable (fun x => ?_) (by fun_prop) (i2.const_mul a)
    --> x : ℝ  ⊢ HasDerivAt (fun x => a * F1 i j a b g A B C x) (… - …) x
    refine (((((hasDerivAt_D i a _).comp_const_sub A x).mul ((hasDerivAt_D j b _).comp_const_sub B x)).mul
      ((((hasDerivAt_id x).sub_const C).pow 2).const_mul (-g)).exp).const_mul a).congr_deriv ?_
    --> ⊢ a * ((-D (i + 1) a (A - x) * D j b (B - x) + D i a (A - x) * -D (j + 1) b (B - x)) * rexp (-g * ((fun x => id x - C) ^ 2) x) + ((fun x => D i a (A - x)) * fun x => D j b (B - x)) x * (rexp (-g * ((fun x => id x - C) ^ 2) x) * (-g * (↑2 * (id x - C) ^ (2 - 1) * 1)))) = … - …
    simp only [F1, D_succ, Pi.mul_apply, Pi.pow_apply, id]; push_cast; ring
  rw [integral_sub (by fun_prop) (by fun_prop), integral_add (by fun_prop) (by fun_prop), integral_add (by fun_prop) (by fun_prop)] at this
  --> this : (((∫ (a_1 : ℝ), … * F1 i j a b g A B C a_1) + ∫ (a_1 : ℝ), -(2 * a * b + 2 * a * g) * ↑i * F1 (i - 1) j a b g A B C a_1) + ∫ (a_1 : ℝ), 2 * a * b * ↑j * F1 i (j - 1) a b g A B C a_1) - ∫ (a_1 : ℝ), (a + b + g) * F1 (i + 1) j a b g A B C a_1 = 0
  simp only [integral_const_mul] at this
  --> this : (((… * ∫ (a_1 : ℝ), F1 i j a b g A B C a_1) + -(2 * a * b + 2 * a * g) * ↑i * ∫ (a_1 : ℝ), F1 (i - 1) j a b g A B C a_1) + 2 * a * b * ↑j * ∫ (a_1 : ℝ), F1 i (j - 1) a b g A B C a_1) - (a + b + g) * ∫ (a_1 : ℝ), F1 (i + 1) j a b g A B C a_1 = 0
  apply mul_left_cancel₀ hp.ne'
  --> ⊢ (a + b + g) * … = (a + b + g) * (… + …)
  rw [← sub_eq_zero.1 this]; /-> ⊢ ((-(2 * a * b * (A - B) + 2 * a * g * (A - C)) * ∫ (a_1 : ℝ), F1 i j a b g A B C a_1) + -(2 * a * b + 2 * a * g) * ↑i * ∫ (a_1 : ℝ), F1 (i - 1) j a b g A B C a_1) + 2 * a * b * ↑j * ∫ (a_1 : ℝ), F1 i (j - 1) a b g A B C a_1 = … -/ field_simp
theorem F1_symm (i j a b g A B C x) : F1 i j a b g A B C x = F1 j i b a g B A C x := by unfold F1; /-> ⊢ D i a (A - x) * D j b (B - x) * rexp (-g * (x - C) ^ 2) = D j b (B - x) * D i a (A - x) * rexp (-g * (x - C) ^ 2) -/ ring
theorem he2_rec {i j : ℕ} (hi : i < 5) (hj : j < 6) (x v y w c : ℝ) :
    he2 (i + 1) j x v y w c = x * he2 i j x v y w c + v * i * he2 (i - 1) j x v y w c + c * j * he2 i (j - 1) x v y w c := by
  interval_cases i <;> interval_cases j <;> simp [he2, he, sum_range_succ, Nat.choose, Nat.factorial] <;> first | ring1 | (left; ring1)
theorem he2_rec0 {j : ℕ} (hj : j < 5) (x v y w c : ℝ) :
    he2 0 (j + 1) x v y w c = y * he2 0 j x v y w c + w * j * he2 0 (j - 1) x v y w c := by
  interval_cases j <;> simp [he2, he] <;> ring
theorem I1_eq (hp : 0 < a + b + g) (A B C : ℝ) (i : ℕ) : ∀ j, i < 6 → j < 6 → ∫ x, F1 i j a b g A B C x = I1 i j a b g (A - B) (A - C) (B - C) := by
  induction i using two_steps with
  | succ i h h' =>
    --> h : ∀ (j : ℕ), i < 6 → j < 6 → ∫ (x : ℝ), F1 i j a b g A B C x = I1 i j a b g (A - B) (A - C) (B - C)
    --> h' : ∀ (j : ℕ), i - 1 < 6 → j < 6 → ∫ (x : ℝ), F1 (i - 1) j a b g A B C x = I1 (i - 1) j a b g (A - B) (A - C) (B - C)
    --> ⊢ ∀ (j : ℕ), i + 1 < 6 → j < 6 → ∫ (x : ℝ), F1 (i + 1) j a b g A B C x = I1 (i + 1) j a b g (A - B) (A - C) (B - C)
    intro j hi hj
    --> j : ℕ;  hi : i + 1 < 6;  hj : j < 6
    rw [F1_rec hp, h j (by omega) hj, h' j (by omega) hj, h (j - 1) (by omega) (by omega)]
    --> ⊢ -(2 * a * b / (a + b + g) * (A - B) + 2 * a * g / (a + b + g) * (A - C)) * I1 i j a b g (A - B) (A - C) (B - C) + -(2 * a * b / (a + b + g) + 2 * a * g / (a + b + g)) * ↑i * I1 (i - 1) j a b g (A - B) (A - C) (B - C) + 2 * a * b / (a + b + g) * ↑j * I1 i (j - 1) a b g (A - B) (A - C) (B - C) = …
    simp only [I1, I1b]; rw [he2_rec (by omega) hj]; generalize exp _ = e; generalize √_ = s; generalize he2 i j _ _ _ _ _ = x
    --> e s x : ℝ  ⊢ (long)
    generalize he2 (i - 1) j _ _ _ _ _ = y; generalize he2 i _ _ _ _ _ _ = z; /-> y z : ℝ  ⊢ … * (s * e * x) + … * (s * e * y) + 2 * a * b / (a + b + g) * ↑j * (s * e * z) = s * e * (-(2 * a * b / (a + b + g) * (A - B) + 2 * a * g / (a + b + g) * (A - C)) * x + -(2 * a * b / (a + b + g) + 2 * a * g / (a + b + g)) * ↑i * y + 2 * a * b / (a + b + g) * ↑j * z) -/ ring
  | zero =>
    --> ⊢ ∀ (j : ℕ), 0 < 6 → j < 6 → ∫ (x : ℝ), F1 0 j a b g A B C x = I1 0 j a b g (A - B) (A - C) (B - C)
    intro j _
    --> j : ℕ;  a✝ : 0 < 6
    induction j using two_steps with
    | zero =>
      --> ⊢ 0 < 6 → ∫ (x : ℝ), F1 0 0 a b g A B C x = I1 0 0 a b g (A - B) (A - C) (B - C)
      intro _
      simp only [F1_00 hp, integral_mul_const]
      --> ⊢ (∫ (a_1 : ℝ), rexp (-(a + b + g) * (a_1 - (a * A + b * B + g * C) / (a + b + g)) ^ 2)) * rexp (-(2 * a * b / (a + b + g) * (A - B) * (A - B) + 2 * a * g / (a + b + g) * (A - C) * (A - C) + 2 * b * g / (a + b + g) * (B - C) * (B - C)) / 2) = …
      rw [integral_sub_right_eq_self (fun x : ℝ => exp (-(a + b + g) * x ^ 2)), integral_gaussian]; /-> ⊢ √(π / (a + b + g)) * … = … -/ simp [I1, I1b, he2, he]
    | succ j h h' =>
      --> h : j < 6 → ∫ (x : ℝ), F1 0 j a b g A B C x = I1 0 j a b g (A - B) (A - C) (B - C)
      --> h' : j - 1 < 6 → ∫ (x : ℝ), F1 0 (j - 1) a b g A B C x = I1 0 (j - 1) a b g (A - B) (A - C) (B - C)
      --> ⊢ j + 1 < 6 → ∫ (x : ℝ), F1 0 (j + 1) a b g A B C x = I1 0 (j + 1) a b g (A - B) (A - C) (B - C)
      intro hj
      --> hj : j + 1 < 6
      have := F1_rec (a := b) (b := a) (g := g) (by linarith) B A C j 0
      --> this : ∫ (x : ℝ), F1 (j + 1) 0 b a g B A C x = ((-(2 * b * a / (b + a + g) * (B - A) + 2 * b * g / (b + a + g) * (B - C)) * ∫ (x : ℝ), F1 j 0 b a g B A C x) + -(2 * b * a / (b + a + g) + 2 * b * g / (b + a + g)) * ↑j * ∫ (x : ℝ), F1 (j - 1) 0 b a g B A C x) + 2 * b * a / (b + a + g) * ↑0 * ∫ (x : ℝ), F1 j (0 - 1) b a g B A C x
      simp only [← F1_symm _ _ a b, add_comm b a, Nat.cast_zero, mul_zero, zero_mul, add_zero] at this
      --> this : ∫ (x : ℝ), F1 0 (j + 1) a b g A B C x = (-(2 * b * a / (a + b + g) * (B - A) + 2 * b * g / (a + b + g) * (B - C)) * ∫ (x : ℝ), F1 0 j a b g A B C x) + -(2 * b * a / (a + b + g) + 2 * b * g / (a + b + g)) * ↑j * ∫ (x : ℝ), F1 0 (j - 1) a b g A B C x
      rw [this, h (by omega), h' (by omega)]
      --> ⊢ -(2 * b * a / (a + b + g) * (B - A) + 2 * b * g / (a + b + g) * (B - C)) * I1 0 j a b g (A - B) (A - C) (B - C) + -(2 * b * a / (a + b + g) + 2 * b * g / (a + b + g)) * ↑j * I1 0 (j - 1) a b g (A - B) (A - C) (B - C) = …
      simp only [I1, I1b]; rw [he2_rec0 (by omega)]; generalize exp _ = e; generalize √_ = s; generalize he2 0 j _ _ _ _ _ = x
      --> e s x : ℝ  ⊢ (long)
      generalize he2 0 _ _ _ _ _ _ = y; /-> y : ℝ  ⊢ … * (s * e * x) + … * (s * e * y) = s * e * ((2 * a * b / (a + b + g) * (A - B) - 2 * b * g / (a + b + g) * (B - C)) * x + -(2 * a * b / (a + b + g) + 2 * b * g / (a + b + g)) * ↑j * y) -/ ring

def f1 (w f : ℕ) (x : ℝ) : ℝ := D (f % 6) (sa (f / 6)) (wx w (ss (f / 6)) - x)
theorem sa_pos (s) : 0 < sa s := lt_max_of_lt_right (by norm_num)
theorem Im_eq (w g : ℕ) {f h : ℕ} (hf : f < 384) (hh : h < 384) :
    Im w g (fpair f h) = ∫ x, f1 w f x * f1 w h x * exp (-|gx (g / 3)| * (x - wx w (g % 3)) ^ 2) := by
  have e k : Im w g k = Ik w (g * 147456 + k) := by
    unfold Im Iq Tm0 Tm1; simp only [if_true, one_ne_zero, if_false]
    --> ⊢ (if w < nw0 then if kk 0 (kq 0 g k) = g * 147456 + k then Ik w (kk 0 (kq 0 g k)) else Ik w (g * 147456 + k) else if kk 1 (kq 1 g k) = g * 147456 + k then Ik (w - nw0 + nw0) (kk 1 (kq 1 g k)) else Ik w (g * 147456 + k)) = Ik w (g * 147456 + k)
    split_ifs with a b b
    --> a : w < nw0;  b : kk 0 (kq 0 g k) = g * 147456 + k  ⊢ Ik w (kk 0 (kq 0 g k)) = Ik w (g * 147456 + k)
    · rw [b]
    --> a : w < nw0;  b : ¬kk 0 (kq 0 g k) = g * 147456 + k  ⊢ Ik w (g * 147456 + k) = Ik w (g * 147456 + k)
    · rfl
    --> a : ¬w < nw0;  b : kk 1 (kq 1 g k) = g * 147456 + k
    --> ⊢ Ik (w - nw0 + nw0) (kk 1 (kq 1 g k)) = Ik w (g * 147456 + k)
    · rw [b, Nat.sub_add_cancel (by omega)]
    --> a : ¬w < nw0;  b : ¬kk 1 (kq 1 g k) = g * 147456 + k  ⊢ Ik w (g * 147456 + k) = Ik w (g * 147456 + k)
    · rfl
  have k {f h : ℕ} (hf : f < 384) (hh : h < 384) : Ik w (g * 147456 + (f * 384 + h)) = ∫ x, f1 w f x * f1 w h x * exp (-|gx (g / 3)| * (x - wx w (g % 3)) ^ 2) := by
    rw [Ik, show (g * 147456 + (f * 384 + h)) / 147456 = g by omega, show (g * 147456 + (f * 384 + h)) / 384 % 384 = f by omega,
      show (g * 147456 + (f * 384 + h)) % 384 = h by omega, Numerics.Id, ← I1_eq (by have := sa_pos (f / 6); have := sa_pos (h / 6); positivity) _ _ _ _ _ (by omega) (by omega)]
    --> ⊢ ∫ (x : ℝ), F1 (f % 6) (h % 6) (sa (f / 6)) (sa (h / 6)) |gx (g / 3)| (wx w (ss (f / 6))) (wx w (ss (h / 6))) (wx w (g % 3)) x = …
    rfl
  rw [e, fpair]; split_ifs
  --> h✝ : h ≤ f  ⊢ Ik w (g * 147456 + (f * 384 + h)) = …
  · exact k hf hh
  --> h✝ : ¬h ≤ f  ⊢ Ik w (g * 147456 + (h * 384 + f)) = …
  · simp only [k hh hf, mul_comm (f1 w h _)]
def pos (G A : ℕ) : Space := WithLp.toLp 2 fun k : Fin 3 => wx (gw G k) A
def gp (G i v : ℕ) (x : Space) : ℝ := hermiteGauss (sa (ps i)) (fun k => pl i k + dv v k) (pos G (ss (ps i)) - x)
@[fun_prop] theorem gp_trial (G i v) : Trial fun x => gp G i v x := by have := sa_pos (ps i); unfold gp; /-> this : 0 < sa (ps i)  ⊢ Trial fun x => hermiteGauss (sa (ps i)) (fun k => pl i ↑k + dv v ↑k) (pos G (ss (ps i)) - x) -/ fun_prop (disch := assumption)
theorem pf_lt (i v k) : pl i k + dv v k < 6 ∧ pf i v k < 384 := by unfold pf pl ps dv; /-> ⊢ (pl0 i k % 4 + if v = k + 1 then 2 else if v = k + 4 then 1 else 0) < 6 ∧ 6 * (ps0 i % 64) + (pl0 i k % 4 + if v = k + 1 then 2 else if v = k + 4 then 1 else 0) < 384 -/ split_ifs <;> omega
theorem f1_pf (w i v k x) : f1 w (pf i v k) x = D (pl i k + dv v k) (sa (ps i)) (wx w (ss (ps i)) - x) := by
  have := (pf_lt i v k).1
  --> this : pl i k + dv v k < 6
  rw [f1, show pf i v k % 6 = pl i k + dv v k by unfold pf; omega, show pf i v k / 6 = ps i by unfold pf; /-> ⊢ (6 * ps i + (pl i k + dv v k)) / 6 = ps i -/ omega]
theorem gp_prod (G i v x) : gp G i v x = ∏ k : Fin 3, f1 (gw G k) (pf i v k) (x k) := by
  simp only [gp, hermiteGauss_eq_prod, f1_pf]; /-> ⊢ ∏ x_1, D (pl i ↑x_1 + dv v ↑x_1) (sa (ps i)) ((pos G (ss (ps i)) - x).ofLp x_1) = ∏ x_1, D (pl i ↑x_1 + dv v ↑x_1) (sa (ps i)) (wx (gw G ↑x_1) (ss (ps i)) - x.ofLp x_1) -/ rfl
theorem J3_eq (G : ℕ) {A : ℕ} (hA : A < 3) (s i v j u) : J3 G A s i v j u = ∫ x, GS s (pos G A) x * (gp G i v x * gp G j u x) := by
  simp only [GS, gs, sum_mul, mul_assoc]
  --> ⊢ J3 G A s i v j u = ∫ (x : Space), ∑ x_1 ∈ range (gl s), gc s x_1 * (rexp (-ga s x_1 * ‖x - pos G A‖ ^ 2) * (gp G i v x * gp G j u x))
  rw [integral_finsetSum _ fun m _ => by simp only [← GX_eq (ga_nonneg s m)]; /-> m : ℕ;  x✝ : m ∈ range (gl s)  ⊢ Integrable (fun x => gc s m * (GX (ga s m) (pos G A) x * (gp G i v x * gp G j u x))) volume -/ fun_prop]
  --> ⊢ J3 G A s i v j u = ∑ i_1 ∈ range (gl s), ∫ (a : Space), gc s i_1 * (rexp (-ga s i_1 * ‖a - pos G A‖ ^ 2) * (gp G i v a * gp G j u a))
  unfold J3 Is3; refine sum_congr rfl fun m _ => ?_
  --> m : ℕ;  x✝ : m ∈ range (gl s)
  --> ⊢ gc s m * Im3 (gi s m * 3 + A) (gw G 0) (gw G 1) (gw G 2) (fpair (pf i v 0) (pf j u 0)) (fpair (pf i v 1) (pf j u 1)) (fpair (pf i v 2) (pf j u 2)) = ∫ (a : Space), gc s m * (rexp (-ga s m * ‖a - pos G A‖ ^ 2) * (gp G i v a * gp G j u a))
  rw [integral_const_mul]; congr 1
  --> ⊢ … = ∫ (a : Space), rexp (-ga s m * ‖a - pos G A‖ ^ 2) * (gp G i v a * gp G j u a)
  simp only [Im3, Im_eq _ _ (pf_lt _ _ _).2 (pf_lt _ _ _).2, show (gi s m * 3 + A) / 3 = gi s m by omega, show (gi s m * 3 + A) % 3 = A by omega]
  --> ⊢ ((∫ (x : ℝ), f1 (gw G 0) (pf i v 0) x * f1 (gw G 0) (pf j u 0) x * rexp (-|gx (gi s m)| * (x - wx (gw G 0) A) ^ 2)) * ∫ (x : ℝ), f1 (gw G 1) (pf i v 1) x * f1 (gw G 1) (pf j u 1) x * rexp (-|gx (gi s m)| * (x - wx (gw G 1) A) ^ 2)) * ∫ (x : ℝ), f1 (gw G 2) (pf i v 2) x * f1 (gw G 2) (pf j u 2) x * rexp (-|gx (gi s m)| * (x - wx (gw G 2) A) ^ 2) = …
  have := integral_prod_coord fun k x => f1 (gw G k) (pf i v k) x * f1 (gw G k) (pf j u k) x * exp (-|gx (gi s m)| * (x - wx (gw G k) A) ^ 2)
  --> this : ∫ (x : Space), ∏ k, f1 (gw G ↑k) (pf i v ↑k) (x.ofLp k) * f1 (gw G ↑k) (pf j u ↑k) (x.ofLp k) * rexp (-|gx (gi s m)| * (x.ofLp k - wx (gw G ↑k) A) ^ 2) = ∏ k, ∫ (x : ℝ), f1 (gw G ↑k) (pf i v ↑k) x * f1 (gw G ↑k) (pf j u ↑k) x * rexp (-|gx (gi s m)| * (x - wx (gw G ↑k) A) ^ 2)
  rw [Fin.prod_univ_three] at this
  --> this : … = ((∫ (x : ℝ), f1 (gw G ↑0) (pf i v ↑0) x * f1 (gw G ↑0) (pf j u ↑0) x * rexp (-|gx (gi s m)| * (x - wx (gw G ↑0) A) ^ 2)) * ∫ (x : ℝ), f1 (gw G ↑1) (pf i v ↑1) x * f1 (gw G ↑1) (pf j u ↑1) x * rexp (-|gx (gi s m)| * (x - wx (gw G ↑1) A) ^ 2)) * ∫ (x : ℝ), f1 (gw G ↑2) (pf i v ↑2) x * f1 (gw G ↑2) (pf j u ↑2) x * rexp (-|gx (gi s m)| * (x - wx (gw G ↑2) A) ^ 2)
  refine this.symm.trans ?_
  --> ⊢ ∫ (x : Space), ∏ k, f1 (gw G ↑k) (pf i v ↑k) (x.ofLp k) * f1 (gw G ↑k) (pf j u ↑k) (x.ofLp k) * rexp (-|gx (gi s m)| * (x.ofLp k - wx (gw G ↑k) A) ^ 2) = …
  congr 1; ext x
  --> x : Space  ⊢ … = rexp (-ga s m * ‖x - pos G A‖ ^ 2) * (gp G i v x * gp G j u x)
  rw [gp_prod, gp_prod, exp_norm_sq, prod_mul_distrib, prod_mul_distrib, mul_comm]; /-> ⊢ (∏ x_1, rexp (-|gx (gi s m)| * (x.ofLp x_1 - wx (gw G ↑x_1) A) ^ 2)) * ((∏ x_1, f1 (gw G ↑x_1) (pf i v ↑x_1) (x.ofLp x_1)) * ∏ x_1, f1 (gw G ↑x_1) (pf j u ↑x_1) (x.ofLp x_1)) = (∏ k, rexp (-ga s m * (x - pos G A).ofLp k ^ 2)) * ((∏ k, f1 (gw G ↑k) (pf i v ↑k) (x.ofLp k)) * ∏ k, f1 (gw G ↑k) (pf j u ↑k) (x.ofLp k)) -/ rfl
def Flat (G : ℕ) : Prop := (∀ A < 3, wx (gw G 2) A = 0) ∧ ∀ s < 64, ss s < 3
theorem ps_lt (i) : ps i < 64 := Nat.mod_lt _ (by norm_num)
theorem J3_par {G A i j v u : ℕ} (h : Flat G) (hA : A < 3) (s) (hp : par i ≠ par j) (hv : (dv v 2 + dv u 2) % 2 = 0) : J3 G A s i v j u = 0 := by
  unfold J3 Is3; refine sum_eq_zero fun m _ => ?_
  --> m : ℕ;  x✝ : m ∈ range (gl s)
  --> ⊢ gc s m * Im3 (gi s m * 3 + A) (gw G 0) (gw G 1) (gw G 2) (fpair (pf i v 0) (pf j u 0)) (fpair (pf i v 1) (pf j u 1)) (fpair (pf i v 2) (pf j u 2)) = 0
  rw [Im3, Im_eq (gw G 2) _ (pf_lt _ _ _).2 (pf_lt _ _ _).2]
  --> ⊢ gc s m * (Im (gw G 0) (gi s m * 3 + A) (fpair (pf i v 0) (pf j u 0)) * Im (gw G 1) (gi s m * 3 + A) (fpair (pf i v 1) (pf j u 1)) * ∫ (x : ℝ), f1 (gw G 2) (pf i v 2) x * f1 (gw G 2) (pf j u 2) x * rexp (-|gx ((gi s m * 3 + A) / 3)| * (x - wx (gw G 2) ((gi s m * 3 + A) % 3)) ^ 2)) = 0
  simp only [f1_pf, h.1 _ (h.2 _ (ps_lt _)), h.1 _ (Nat.mod_lt _ (by norm_num : 0 < 3))]
  --> ⊢ gc s m * (… * ∫ (x : ℝ), D (pl i 2 + dv v 2) (sa (ps i)) (0 - x) * D (pl j 2 + dv u 2) (sa (ps j)) (0 - x) * rexp (-|gx ((gi s m * 3 + A) / 3)| * (x - 0) ^ 2)) = 0
  have o (f : ℝ → ℝ) (h : ∀ x, f (-x) = -f x) : ∫ x, f x = 0 := by
    have := integral_neg_eq_self f volume
    --> this : ∫ (x : ℝ), f (-x) = ∫ (x : ℝ), f x
    simp only [h, integral_neg] at this; /-> this : -∫ (a : ℝ), f a = ∫ (a : ℝ), f a -/ linarith
  rw [o, mul_zero, mul_zero]
  --> ⊢ ∀ (x : ℝ), D (pl i 2 + dv v 2) (sa (ps i)) (0 - -x) * D (pl j 2 + dv u 2) (sa (ps j)) (0 - -x) * rexp (-|gx ((gi s m * 3 + A) / 3)| * (-x - 0) ^ 2) = -(… * …)
  intro x
  --> x : ℝ
  have : (-1 : ℝ) ^ (pl i 2 + dv v 2) * (-1) ^ (pl j 2 + dv u 2) = -1 := by
    rw [← pow_add]; /-> ⊢ (-1) ^ (pl i 2 + dv v 2 + (pl j 2 + dv u 2)) = -1 -/ exact Odd.neg_one_pow (Nat.odd_iff.2 (by unfold par at hp; /-> hp : pl i 2 % 2 ≠ pl j 2 % 2  ⊢ (pl i 2 + dv v 2 + (pl j 2 + dv u 2)) % 2 = 1 -/ omega))
  simp only [zero_sub, neg_neg, sub_zero, D_neg, neg_sq]
  --> ⊢ D (pl i 2 + dv v 2) (sa (ps i)) x * D (pl j 2 + dv u 2) (sa (ps j)) x * rexp (-|gx ((gi s m * 3 + A) / 3)| * x ^ 2) = -((-1) ^ (pl i 2 + dv v 2) * D (pl i 2 + dv v 2) (sa (ps i)) x * ((-1) ^ (pl j 2 + dv u 2) * D (pl j 2 + dv u 2) (sa (ps j)) x) * rexp (-|gx ((gi s m * 3 + A) / 3)| * x ^ 2))
  rw [mul_mul_mul_comm, this]; /-> ⊢ … = -(-1 * (D (pl i 2 + dv v 2) (sa (ps i)) x * D (pl j 2 + dv u 2) (sa (ps j)) x) * …) -/ ring
def ep (G i : ℕ) (x : Space) : ℝ := if i < nF then gp G i 0 x else kap * gp G i 0 x - (gp G i 1 x + gp G i 2 x + gp G i 3 x) / 2
@[fun_prop] theorem ep_trial (G i) : Trial fun x => ep G i x := by unfold ep; /-> ⊢ Trial fun x => if i < nF then gp G i 0 x else kap * gp G i 0 x - (gp G i 1 x + gp G i 2 x + gp G i 3 x) / 2 -/ split_ifs <;> fun_prop
theorem ep_int (G i) {w : Space → ℝ} (hw : Rapid w) : ∫ x, ep G i x * w x = if i < nF then ∫ x, gp G i 0 x * w x else
    kap * (∫ x, gp G i 0 x * w x) - ((∫ x, gp G i 1 x * w x) + (∫ x, gp G i 2 x * w x) + ∫ x, gp G i 3 x * w x) / 2 := by
  unfold ep; split_ifs; /-> h✝ : i < nF  ⊢ ∫ (x : Space), gp G i 0 x * w x = ∫ (x : Space), gp G i 0 x * w x -/ rfl
  --> h✝ : ¬i < nF
  --> ⊢ ∫ (x : Space), (kap * gp G i 0 x - (gp G i 1 x + gp G i 2 x + gp G i 3 x) / 2) * w x = …
  simp only [sub_mul, div_mul_eq_mul_div, add_mul, mul_assoc]
  --> ⊢ ∫ (x : Space), kap * (gp G i 0 x * w x) - (gp G i 1 x * w x + gp G i 2 x * w x + gp G i 3 x * w x) / 2 = …
  simp (disch := fun_prop) only [integral_sub, integral_div, integral_add, integral_const_mul]
theorem Je_eq (G : ℕ) {A : ℕ} (hA : A < 3) (s i j u) : Je G A s i j u = ∫ x, GS s (pos G A) x * (ep G i x * gp G j u x) := by
  simp only [Je, J3_eq G hA, mul_left_comm (GS _ _ _)]; /-> ⊢ (if i < nF then ∫ (x : Space), gp G i 0 x * (GS s (pos G A) x * gp G j u x) else (kap * ∫ (x : Space), gp G i 0 x * (GS s (pos G A) x * gp G j u x)) - (((∫ (x : Space), gp G i 1 x * (GS s (pos G A) x * gp G j u x)) + ∫ (x : Space), gp G i 2 x * (GS s (pos G A) x * gp G j u x)) + ∫ (x : Space), gp G i 3 x * (GS s (pos G A) x * gp G j u x)) / 2) = ∫ (x : Space), ep G i x * (GS s (pos G A) x * gp G j u x) -/ rw [ep_int _ _ (by fun_prop)]
theorem Je_par {G A i j u : ℕ} (h : Flat G) (hA : A < 3) (s) (hp : par i ≠ par j) (hu : u < 4) : Je G A s i j u = 0 := by
  have z v (hv : v < 4) := J3_par (v := v) (u := u) h hA s hp (by unfold dv; /-> v : ℕ;  hv : v < 4  ⊢ ((if v = 2 + 1 then 2 else if v = 2 + 4 then 1 else 0) + if u = 2 + 1 then 2 else if u = 2 + 4 then 1 else 0) % 2 = 0 -/ split_ifs <;> omega)
  --> z : ∀ v < 4, J3 G A s i v j u = 0
  simp [Je, z]
theorem Jee_eq {G A : ℕ} (h : Flat G) (hA : A < 3) (s i j) : Jee G A s i j = ∫ x, GS s (pos G A) x * (ep G i x * ep G j x) := by
  have r (a b c : ℝ) : a * (b * c) = c * (a * b) := by ring
  simp only [r (GS _ _ _)]; rw [ep_int _ _ (by fun_prop)]; simp only [← r (GS _ _ _), ← Je_eq G hA]
  --> ⊢ Jee G A s i j = if j < nF then Je G A s i j 0 else kap * Je G A s i j 0 - (Je G A s i j 1 + Je G A s i j 2 + Je G A s i j 3) / 2
  by_cases hp : par i = par j
  --> hp : par i = par j
  · rw [Jee, if_pos hp]
  --> hp : ¬par i = par j
  · simp [Jee, Je_par h hA s hp]
theorem hg_pd (p : ℝ) (l : Fin 3 → ℕ) (P : Space) (k : Fin 3) :
    pd (unit k) (fun x => hermiteGauss p l (P - x)) = fun x => -hermiteGauss p (l + Pi.single k 1) (P - x) := by
  ext x
  --> x : Space
  --> ⊢ pd (unit k) (fun x => hermiteGauss p l (P - x)) x = -hermiteGauss p (l + Pi.single k 1) (P - x)
  have d : DifferentiableAt ℝ (hermiteGauss p l) (P - x) := (by fun_prop : ContDiff ℝ 1 fun X => hermiteGauss p l X).differentiable (by simp) _
  have := (d.hasFDerivAt.comp x ((hasFDerivAt_id x).const_sub P)).fderiv
  --> this : fderiv ℝ (hermiteGauss p l ∘ HSub.hSub P) x = fderiv ℝ (hermiteGauss p l) (P - x) ∘SL (-ContinuousLinearMap.id ℝ Space)
  rw [← pd_hermiteGauss]; unfold pd
  --> ⊢ (fderiv ℝ (fun x => hermiteGauss p l (P - x)) x) (unit k) = -(fderiv ℝ (hermiteGauss p l) (P - x)) (unit k)
  erw [this]; /-> ⊢ (fderiv ℝ (hermiteGauss p l) (P - x) ∘SL (-ContinuousLinearMap.id ℝ Space)) (unit k) = … -/ simp
theorem gp_pd (G i) (k : Fin 3) (x) : pd (unit k) (gp G i 0) x = -gp G i (k + 4) x := by
  unfold gp; rw [hg_pd]; dsimp only; congr 2; ext j; /-> j : Fin 3  ⊢ ((fun k => pl i ↑k + dv 0 ↑k) + Pi.single k 1) j = pl i ↑j + dv (↑k + 4) ↑j -/ fin_cases k <;> fin_cases j <;> simp [dv]
theorem gp_lap (G i x) : lap (gp G i 0) x = gp G i 1 x + gp G i 2 x + gp G i 3 x := by
  unfold gp lap; simp only [hg_pd, pd_neg, neg_neg, Fin.sum_univ_three]
  refine congrArg₂ _ (congrArg₂ _ ?_ ?_) ?_ <;> (refine congrArg (hermiteGauss _ · _) ?_; ext j; fin_cases j <;> simp [dv])
theorem GS_one (H : Gs.Facts) (P x) : GS 0 P x = 1 := by
  obtain ⟨⟨a, b, c, -⟩, -⟩ := H
  --> a : gl 0 = 1;  b : gc 0 0 = 1;  c : ga 0 0 = 0
  simp [GS, gs, a, b, c]
end LB
end
end

-- Module Sos
section
noncomputable section
open MeasureTheory Finset QM Numerics QM.SpinOrbitals
namespace LB

theorem sum_pair (n m : ℕ) (f : ℕ → ℝ) : ∑ i ∈ range (m * n), f i = ∑ p ∈ range m, ∑ q ∈ range n, f (p * n + q) := by
  induction m with
  | zero => simp
  | succ m ih => rw [Nat.succ_mul, sum_range_add, ih, sum_range_succ]

theorem pair_div {n p q : ℕ} (h : q < n) : (p * n + q) / n = p := by
  rw [add_comm, Nat.add_mul_div_right _ _ (by omega), Nat.div_eq_of_lt h, zero_add]
theorem pair_mod {n p q : ℕ} (h : q < n) : (p * n + q) % n = q := by
  rw [add_comm, Nat.add_mul_mod_self_right, Nat.mod_eq_of_lt h]

def S2 (n : ℕ) (f : ℕ → ℕ → ℝ) : ℝ := ∑ p ∈ range n, ∑ q ∈ range n, f p q
def S4 (n : ℕ) (f : ℕ → ℕ → ℕ → ℕ → ℝ) : ℝ := ∑ p ∈ range n, ∑ q ∈ range n, ∑ r ∈ range n, ∑ s ∈ range n, f p q r s
theorem S4_12 (n f) : S4 n f = S4 n fun p q r s => f q p r s := sum_comm
theorem S4_23 (n f) : S4 n f = S4 n fun p q r s => f p r q s := sum_congr rfl fun _ _ => sum_comm
theorem S4_34 (n f) : S4 n f = S4 n fun p q r s => f p q s r := sum_congr rfl fun _ _ => sum_congr rfl fun _ _ => sum_comm
theorem S2_congr {n f g} (h : ∀ p < n, ∀ q < n, f p q = g p q) : S2 n f = S2 n g :=
  sum_congr rfl fun p hp => sum_congr rfl fun q hq => h p (mem_range.1 hp) q (mem_range.1 hq)
theorem S4_congr {n f g} (h : ∀ p < n, ∀ q < n, ∀ r < n, ∀ s < n, f p q r s = g p q r s) : S4 n f = S4 n g :=
  S2_congr fun p hp q hq => S2_congr (h p hp q hq)
theorem sum_pair2 (n : ℕ) (f : ℕ → ℕ → ℝ) : ∑ i ∈ range (n * n), ∑ j ∈ range (n * n), f i j =
    S4 n fun p q r s => f (p * n + q) (r * n + s) := by simp only [sum_pair, S4]
theorem rot3 (n : ℕ) (f : ℕ → ℕ → ℕ → ℝ) : ∑ p ∈ range n, ∑ q ∈ range n, ∑ r ∈ range n, f p q r =
    ∑ q ∈ range n, ∑ r ∈ range n, ∑ p ∈ range n, f p q r := by
  rw [sum_comm]; exact sum_congr rfl fun _ _ => sum_comm

def sosB (n : ℕ) (Q G : ℕ → ℕ → ℝ) (x y : ℕ) : ℝ :=
  ∑ p ∈ range n, (2 * Q (p * n + x) (p * n + y) + 2 * Q (x * n + p) (y * n + p) - Q (p * n + x) (y * n + p)
    - Q (x * n + p) (p * n + y) - G (p * n + x) (p * n + y)) - G (x * n + y) (n * n) - G (n * n) (x * n + y)
def sosC (n : ℕ) (Q G : ℕ → ℕ → ℝ) : ℝ :=
  ∑ p ∈ range n, ∑ q ∈ range n, (4 * Q (p * n + q) (p * n + q) - 2 * Q (p * n + q) (q * n + p)) + G (n * n) (n * n)
def sosW (n : ℕ) (Q G : ℕ → ℕ → ℝ) (p q r s : ℕ) : ℝ := 2 * (Q (p * n + q) (r * n + s) + G (r * n + p) (q * n + s))

theorem sos_alg {n : ℕ} (Q G g : ℕ → ℕ → ℝ) (Γ : ℕ → ℕ → ℕ → ℕ → ℝ) :
    S4 n (fun p q r s => Q (p * n + q) (r * n + s) * (4 * δ p r * δ q s - 2 * δ p s * δ q r - 2 * δ p r * g q s
      - 2 * δ q s * g p r + δ p s * g q r + δ q r * g p s + Γ p q r s)) +
    (S4 n (fun p q r s => G (p * n + q) (r * n + s) * (δ p r * g q s + Γ q r p s)) +
      S2 n (fun p q => G (p * n + q) (n * n) * g p q) + (S2 n (fun p q => G (n * n) (p * n + q) * g p q) + G (n * n) (n * n))) =
    S4 n (fun p q r s => sosW n Q G p q r s * Γ p q r s) / 2 - S2 n (fun p q => sosB n Q G p q * g p q) + sosC n Q G := by
  have d4 (f : ℕ → ℕ → ℕ → ℕ → ℝ) : S4 n (fun p q r s => δ r s * f p q r s) = S2 n fun p q => ∑ r ∈ range n, f p q r r :=
    S2_congr fun p _ q _ => sum_congr rfl fun r hr => by simp [δ, mem_range.1 hr]
  have qs (f : ℕ → ℕ → ℕ → ℕ → ℝ) : S4 n (fun p q r s => δ q s * f p q r s) = S2 n fun x y => ∑ r ∈ range n, f x r y r := by
    rw [S4_23, d4]
  have qr (f : ℕ → ℕ → ℕ → ℕ → ℝ) : S4 n (fun p q r s => δ q r * f p q r s) = S2 n fun x y => ∑ r ∈ range n, f x r r y := by
    rw [S4_34, qs]
  have ps (f : ℕ → ℕ → ℕ → ℕ → ℝ) : S4 n (fun p q r s => δ p s * f p q r s) = S2 n fun x y => ∑ r ∈ range n, f r x y r := by
    rw [S4_12, qs]
  have pr (f : ℕ → ℕ → ℕ → ℕ → ℝ) : S4 n (fun p q r s => δ p r * f p q r s) = S2 n fun x y => ∑ r ∈ range n, f r x r y := by
    rw [S4_12, qr]
  have d2 (f : ℕ → ℕ → ℕ → ℝ) : S2 n (fun x y => ∑ r ∈ range n, δ x y * f x y r) = S2 n fun x r => f x x r :=
    sum_congr rfl fun x hx => by simp [δ, mem_range.1 hx]
  have a1 := (qs fun p q r s => δ p r * Q (p * n + q) (r * n + s)).trans (d2 _)
  --> a1 : (S4 n fun p q r s => δ q s * (δ p r * Q (p * n + q) (r * n + s))) = S2 n fun x r => Q (x * n + r) (x * n + r)
  have a2 := (qr fun p q r s => δ p s * Q (p * n + q) (r * n + s)).trans (d2 _)
  --> a2 : (S4 n fun p q r s => δ q r * (δ p s * Q (p * n + q) (r * n + s))) = S2 n fun x r => Q (x * n + r) (r * n + x)
  have a3 := pr fun p q r s => Q (p * n + q) (r * n + s) * g q s
  --> a3 : (S4 n fun p q r s => δ p r * (Q (p * n + q) (r * n + s) * g q s)) = S2 n fun x y => ∑ r ∈ range n, Q (r * n + x) (r * n + y) * g x y
  have a4 := qs fun p q r s => Q (p * n + q) (r * n + s) * g p r
  --> a4 : (S4 n fun p q r s => δ q s * (Q (p * n + q) (r * n + s) * g p r)) = S2 n fun x y => ∑ r ∈ range n, Q (x * n + r) (y * n + r) * g x y
  have a5 := ps fun p q r s => Q (p * n + q) (r * n + s) * g q r
  --> a5 : (S4 n fun p q r s => δ p s * (Q (p * n + q) (r * n + s) * g q r)) = S2 n fun x y => ∑ r ∈ range n, Q (r * n + x) (y * n + r) * g x y
  have a6 := qr fun p q r s => Q (p * n + q) (r * n + s) * g p s
  --> a6 : (S4 n fun p q r s => δ q r * (Q (p * n + q) (r * n + s) * g p s)) = S2 n fun x y => ∑ r ∈ range n, Q (x * n + r) (r * n + y) * g x y
  have a7 := pr fun p q r s => G (p * n + q) (r * n + s) * g q s
  --> a7 : (S4 n fun p q r s => δ p r * (G (p * n + q) (r * n + s) * g q s)) = S2 n fun x y => ∑ r ∈ range n, G (r * n + x) (r * n + y) * g x y
  have a8 : S4 n (fun p q r s => G (p * n + q) (r * n + s) * Γ q r p s) = S4 n fun p q r s => G (r * n + p) (q * n + s) * Γ p q r s := by
    rw [S4_12, S4_23]
  have e1 (Q a b c d e f g h i : ℝ) : Q * (4 * a * b - 2 * c * d - 2 * a * e - 2 * b * f + c * g + d * h + i) =
    4 * (b * (a * Q)) - 2 * (d * (c * Q)) - 2 * (a * (Q * e)) - 2 * (b * (Q * f)) + c * (Q * g) + d * (Q * h) + Q * i := by ring
  have e2 (Q a b c : ℝ) : Q * (a * b + c) = a * (Q * b) + Q * c := by ring
  simp only [e1]
  --> ⊢ (S4 n fun p q r s => 4 * (δ q s * (δ p r * Q (p * n + q) (r * n + s))) - 2 * (δ q r * (δ p s * Q (p * n + q) (r * n + s))) - 2 * (δ p r * (Q (p * n + q) (r * n + s) * g q s)) - 2 * (δ q s * (Q (p * n + q) (r * n + s) * g p r)) + δ p s * (Q (p * n + q) (r * n + s) * g q r) + δ q r * (Q (p * n + q) (r * n + s) * g p s) + Q (p * n + q) (r * n + s) * Γ p q r s) + … = …
  simp only [e2]
  --> ⊢ … + (((S4 n fun p q r s => δ p r * (G (p * n + q) (r * n + s) * g q s) + G (p * n + q) (r * n + s) * Γ q r p s) + …) + …) = …
  simp only [S4, S2, sosW, sosB, sosC, sub_mul, add_mul, sum_mul, mul_assoc, sum_add_distrib, sum_sub_distrib,
    ← mul_sum _ _ (2:ℝ), ← mul_sum _ _ (4:ℝ)] at *
  --> d4 : ∀ (f : ℕ → ℕ → ℕ → ℕ → ℝ), ∑ x ∈ range n, ∑ x_1 ∈ range n, ∑ x_2 ∈ range n, ∑ x_3 ∈ range n, δ x_2 x_3 * f x x_1 x_2 x_3 = ∑ x ∈ range n, ∑ x_1 ∈ range n, ∑ r ∈ range n, f x x_1 r r
  --> qs : ∀ (f : ℕ → ℕ → ℕ → ℕ → ℝ), ∑ x ∈ range n, ∑ x_1 ∈ range n, ∑ x_2 ∈ range n, ∑ x_3 ∈ range n, δ x_1 x_3 * f x x_1 x_2 x_3 = ∑ x ∈ range n, ∑ x_1 ∈ range n, ∑ r ∈ range n, f x r x_1 r
  --> qr : ∀ (f : ℕ → ℕ → ℕ → ℕ → ℝ), ∑ x ∈ range n, ∑ x_1 ∈ range n, ∑ x_2 ∈ range n, ∑ x_3 ∈ range n, δ x_1 x_2 * f x x_1 x_2 x_3 = ∑ x ∈ range n, ∑ x_1 ∈ range n, ∑ r ∈ range n, f x r r x_1
  --> ps : ∀ (f : ℕ → ℕ → ℕ → ℕ → ℝ), ∑ x ∈ range n, ∑ x_1 ∈ range n, ∑ x_2 ∈ range n, ∑ x_3 ∈ range n, δ x x_3 * f x x_1 x_2 x_3 = ∑ x ∈ range n, ∑ x_1 ∈ range n, ∑ r ∈ range n, f r x x_1 r
  --> pr : ∀ (f : ℕ → ℕ → ℕ → ℕ → ℝ), ∑ x ∈ range n, ∑ x_1 ∈ range n, ∑ x_2 ∈ range n, ∑ x_3 ∈ range n, δ x x_2 * f x x_1 x_2 x_3 = ∑ x ∈ range n, ∑ x_1 ∈ range n, ∑ r ∈ range n, f r x r x_1
  --> d2 : ∀ (f : ℕ → ℕ → ℕ → ℝ), ∑ x ∈ range n, ∑ x_1 ∈ range n, ∑ r ∈ range n, δ x x_1 * f x x_1 r = ∑ x ∈ range n, ∑ x_1 ∈ range n, f x x x_1
  --> a1 : ∑ x ∈ range n, ∑ x_1 ∈ range n, ∑ x_2 ∈ range n, ∑ x_3 ∈ range n, δ x_1 x_3 * (δ x x_2 * Q (x * n + x_1) (x_2 * n + x_3)) = ∑ x ∈ range n, ∑ x_1 ∈ range n, Q (x * n + x_1) (x * n + x_1)
  --> a2 : ∑ x ∈ range n, ∑ x_1 ∈ range n, ∑ x_2 ∈ range n, ∑ x_3 ∈ range n, δ x_1 x_2 * (δ x x_3 * Q (x * n + x_1) (x_2 * n + x_3)) = ∑ x ∈ range n, ∑ x_1 ∈ range n, Q (x * n + x_1) (x_1 * n + x)
  --> a3 : ∑ x ∈ range n, ∑ x_1 ∈ range n, ∑ x_2 ∈ range n, ∑ x_3 ∈ range n, δ x x_2 * (Q (x * n + x_1) (x_2 * n + x_3) * g x_1 x_3) = ∑ x ∈ range n, ∑ x_1 ∈ range n, ∑ r ∈ range n, Q (r * n + x) (r * n + x_1) * g x x_1
  --> a4 : ∑ x ∈ range n, ∑ x_1 ∈ range n, ∑ x_2 ∈ range n, ∑ x_3 ∈ range n, δ x_1 x_3 * (Q (x * n + x_1) (x_2 * n + x_3) * g x x_2) = ∑ x ∈ range n, ∑ x_1 ∈ range n, ∑ r ∈ range n, Q (x * n + r) (x_1 * n + r) * g x x_1
  --> a5 : ∑ x ∈ range n, ∑ x_1 ∈ range n, ∑ x_2 ∈ range n, ∑ x_3 ∈ range n, δ x x_3 * (Q (x * n + x_1) (x_2 * n + x_3) * g x_1 x_2) = ∑ x ∈ range n, ∑ x_1 ∈ range n, ∑ r ∈ range n, Q (r * n + x) (x_1 * n + r) * g x x_1
  --> a6 : ∑ x ∈ range n, ∑ x_1 ∈ range n, ∑ x_2 ∈ range n, ∑ x_3 ∈ range n, δ x_1 x_2 * (Q (x * n + x_1) (x_2 * n + x_3) * g x x_3) = ∑ x ∈ range n, ∑ x_1 ∈ range n, ∑ r ∈ range n, Q (x * n + r) (r * n + x_1) * g x x_1
  --> a7 : ∑ x ∈ range n, ∑ x_1 ∈ range n, ∑ x_2 ∈ range n, ∑ x_3 ∈ range n, δ x x_2 * (G (x * n + x_1) (x_2 * n + x_3) * g x_1 x_3) = ∑ x ∈ range n, ∑ x_1 ∈ range n, ∑ r ∈ range n, G (r * n + x) (r * n + x_1) * g x x_1
  --> a8 : ∑ x ∈ range n, ∑ x_1 ∈ range n, ∑ x_2 ∈ range n, ∑ x_3 ∈ range n, G (x * n + x_1) (x_2 * n + x_3) * Γ x_1 x_2 x x_3 = ∑ x ∈ range n, ∑ x_1 ∈ range n, ∑ x_2 ∈ range n, ∑ x_3 ∈ range n, G (x_2 * n + x) (x_1 * n + x_3) * Γ x x_1 x_2 x_3
  --> e1 : ∀ (Q a b c d e f g h i : ℝ), Q * (4 * (a * b) - 2 * (c * d) - 2 * (a * e) - 2 * (b * f) + c * g + d * h + i) = …
  --> ⊢ (long)
  linarith

theorem sos_modes {n : ℕ} {Q G : ℕ → ℕ → ℝ} (hQ : psd (n * n) Q) (hG : psd (n * n + 1) G) {σ ct} (m : SpinOrbitals σ ct) :
    S2 n (fun p q => sosB n Q G p q * ∑ a ∈ range 2, m.γ (p * 2 + a) (q * 2 + a)) - sosC n Q G ≤
    S4 n (fun p q r s => sosW n Q G p q r s * ∑ a ∈ range 2, ∑ b ∈ range 2, m.Γ (p * 2 + a) (q * 2 + b) (r * 2 + a) (s * 2 + b)) / 2 := by
  set g : ℕ → ℕ → ℝ := fun p q => ∑ a ∈ range 2, m.γ (p * 2 + a) (q * 2 + a)
  set Γ : ℕ → ℕ → ℕ → ℕ → ℝ := fun p q r s => ∑ a ∈ range 2, ∑ b ∈ range 2, m.Γ (p * 2 + a) (q * 2 + b) (r * 2 + a) (s * 2 + b)
  have d0 (p q : ℕ) : δ (p * 2) (q * 2) = δ p q := by simp [δ]
  have d1 (p q : ℕ) : δ (p * 2 + 1) (q * 2 + 1) = δ p q := by simp [δ]
  have d2 (p q : ℕ) : δ (p * 2) (q * 2 + 1) = 0 := if_neg (by omega)
  have d3 (p q : ℕ) : δ (p * 2 + 1) (q * 2) = 0 := if_neg (by omega)
  have A : 0 ≤ S4 n (fun p q r s => Q (p * n + q) (r * n + s) * (4 * δ p r * δ q s - 2 * δ p s * δ q r - 2 * δ p r * g q s
      - 2 * δ q s * g p r + δ p s * g q r + δ q r * g p s + Γ p q r s)) := by
    have h (a b : ℕ) := Fock.sum_inner_nonneg hQ fun i => m.c (i / n * 2 + a) (m.c (i % n * 2 + b) m.Ψ)
    --> h : ∀ (a b : ℕ), 0 ≤ ∑ i ∈ range (n * n), ∑ j ∈ range (n * n), Q i j * inner ℝ ((m.c (i / n * 2 + a)) ((m.c (i % n * 2 + b)) m.Ψ)) ((m.c (j / n * 2 + a)) ((m.c (j % n * 2 + b)) m.Ψ))
    refine (add_nonneg (add_nonneg (h 0 0) (h 0 1)) (add_nonneg (h 1 0) (h 1 1))).trans_eq ?_
    simp only [← sum_add_distrib]
    rw [sum_pair2]
    refine S4_congr fun p _ q hq r _ s hs => ?_
    --> p : ℕ;  x✝¹ : p < n;  q : ℕ;  hq : q < n;  r : ℕ;  x✝ : r < n;  s : ℕ;  hs : s < n  ⊢ (long)
    simp only [pair_div hq, pair_div hs, pair_mod hq, pair_mod hs, m.Q, g, Γ, sum_range_succ, sum_range_zero, add_zero, d0, d1, d2, d3,
      m.γ_comm (s * 2), m.γ_comm (s * 2 + 1), m.γ_comm (r * 2), m.γ_comm (r * 2 + 1), m.Γ_comm (r * 2), m.Γ_comm (r * 2 + 1)]
    ring
  let e (p q : ℕ) : Fock := m.c (p * 2) (m.a (q * 2) m.Ψ) + m.c (p * 2 + 1) (m.a (q * 2 + 1) m.Ψ)
  have e1 (p q) : inner ℝ (e p q) m.Ψ = g p q := by
    simp only [e, g, inner_add_left, m.adjoint, sum_range_succ, sum_range_zero, add_zero, zero_add, γ]
    --> ⊢ inner ℝ ((m.a (q * 2)) m.Ψ) ((m.a (p * 2)) m.Ψ) + inner ℝ ((m.a (q * 2 + 1)) m.Ψ) ((m.a (p * 2 + 1)) m.Ψ) = inner ℝ ((m.a (p * 2)) m.Ψ) ((m.a (q * 2)) m.Ψ) + inner ℝ ((m.a (p * 2 + 1)) m.Ψ) ((m.a (q * 2 + 1)) m.Ψ)
    congr 1 <;> exact real_inner_comm _ _
  have e2 (p q r s) : inner ℝ (e p q) (e r s) = δ p r * g q s + Γ q r p s := by
    simp only [e, g, Γ, inner_add_left, inner_add_right, m.G, sum_range_succ, sum_range_zero, add_zero, d0, d1, d2, d3,
      fun a b => m.Γ_swap_right a b (s * 2), fun a b => m.Γ_swap_right a b (s * 2 + 1)]
    ring
  let u (i : ℕ) : Fock := if i = n * n then m.Ψ else e (i / n) (i % n)
  have u0 : u (n * n) = m.Ψ := if_pos rfl
  have u1 {p q} (hp : p < n) (hq : q < n) : u (p * n + q) = e p q := by
    simp only [u, pair_div hq, pair_mod hq]; /-> ⊢ (if p * n + q = n * n then m.Ψ else e p q) = e p q -/ exact if_neg (by nlinarith)
  have B : 0 ≤ S4 n (fun p q r s => G (p * n + q) (r * n + s) * (δ p r * g q s + Γ q r p s)) +
      S2 n (fun p q => G (p * n + q) (n * n) * g p q) + (S2 n (fun p q => G (n * n) (p * n + q) * g p q) + G (n * n) (n * n)) := by
    refine (Fock.sum_inner_nonneg hG u).trans_eq ?_
    --> ⊢ ∑ i ∈ range (n * n + 1), ∑ j ∈ range (n * n + 1), G i j * inner ℝ (u i) (u j) = …
    simp only [sum_range_succ _ (n * n), sum_add_distrib]
    --> ⊢ ∑ x ∈ range (n * n), ∑ j ∈ range (n * n), G x j * inner ℝ (u x) (u j) + ∑ x ∈ range (n * n), G x (n * n) * inner ℝ (u x) (u (n * n)) + (∑ j ∈ range (n * n), G (n * n) j * inner ℝ (u (n * n)) (u j) + G (n * n) (n * n) * inner ℝ (u (n * n)) (u (n * n))) = …
    rw [sum_pair2, sum_pair, sum_pair, u0, m.normal, mul_one]
    --> ⊢ (S4 n fun p q r s => G (p * n + q) (r * n + s) * inner ℝ (u (p * n + q)) (u (r * n + s))) + ∑ p ∈ range n, ∑ q ∈ range n, G (p * n + q) (n * n) * inner ℝ (u (p * n + q)) m.Ψ + (∑ p ∈ range n, ∑ q ∈ range n, G (n * n) (p * n + q) * inner ℝ m.Ψ (u (p * n + q)) + G (n * n) (n * n)) = …
    congr 2
    --> ⊢ (S4 n fun p q r s => G (p * n + q) (r * n + s) * inner ℝ (u (p * n + q)) (u (r * n + s))) = S4 n fun p q r s => G (p * n + q) (r * n + s) * (δ p r * g q s + Γ q r p s)
    · exact S4_congr fun p hp q hq r hr s hs => by rw [u1 hp hq, u1 hr hs, e2]
    --> ⊢ ∑ p ∈ range n, ∑ q ∈ range n, G (p * n + q) (n * n) * inner ℝ (u (p * n + q)) m.Ψ = S2 n fun p q => G (p * n + q) (n * n) * g p q
    · exact S2_congr fun p hp q hq => by rw [u1 hp hq, e1]
    --> ⊢ ∑ p ∈ range n, ∑ q ∈ range n, G (n * n) (p * n + q) * inner ℝ m.Ψ (u (p * n + q)) = S2 n fun p q => G (n * n) (p * n + q) * g p q
    · exact S2_congr fun p hp q hq => by rw [u1 hp hq, real_inner_comm, e1]
  have := sos_alg (n := n) Q G g Γ
  change S2 n (fun p q => sosB n Q G p q * g p q) - _ ≤ S4 n (fun p q r s => sosW n Q G p q r s * Γ p q r s) / 2
  --> ⊢ (S2 n fun p q => sosB n Q G p q * g p q) - sosC n Q G ≤ (S4 n fun p q r s => sosW n Q G p q r s * Γ p q r s) / 2
  linarith

variable {W : ℝ → ℝ} {k v J : Space → ℝ} {ψ : Config 10 → ℝ}

theorem Cut.rapid (hJ : Cut J) {f : Space → ℝ} (hf : Rapid f) : Rapid fun x => J x * f x := by
  refine ⟨hJ.smooth.continuous.measurable.mul hf.measurable, fun n => ?_⟩
  --> n : ℕ  ⊢ ∃ C, ∀ (x : Space), (1 + ‖x‖) ^ n * |J x * f x| ≤ C
  obtain ⟨C, h⟩ := hf.decay n
  --> C : ℝ;  h : ∀ (x : Space), (1 + ‖x‖) ^ n * |f x| ≤ C
  refine ⟨C, fun x => le_trans ?_ (h x)⟩
  --> x : Space  ⊢ (1 + ‖x‖) ^ n * |J x * f x| ≤ (1 + ‖x‖) ^ n * |f x|
  rw [abs_mul]
  --> ⊢ (1 + ‖x‖) ^ n * (|J x| * |f x|) ≤ (1 + ‖x‖) ^ n * |f x|
  exact mul_le_mul_of_nonneg_left (mul_le_of_le_one_left (abs_nonneg _) ((sq_le_one_iff_abs_le_one _).1 (hJ.le x))) (by positivity)

def ip2 (f g : Space → ℝ) (u : Config 2 → ℝ) : ℝ := ∫ y, f (y 0) * g (y 1) * u y

theorem good_of (hW : Rep W) {n : ℕ} {Q G : ℕ → ℕ → ℝ} (hQ : psd (n * n) Q) (hG : psd (n * n + 1) G)
    {φ : ℕ → Space → ℝ} (hφ : ∀ p, Rapid (φ p)) (hS : psd n fun p q => δ p q - ∫ y, φ p y * φ q y)
    (h2 : ∀ u, Test u → S4 n (fun p q r s => sosW n Q G p q r s * (ip2 (φ p) (φ q) u * ip2 (φ r) (φ s) u)) ≤
      ∫ y, W ‖y 0 - y 1‖ * u y ^ 2)
    (hk : Weight k) (hv : Weight v) {nx : ℕ} {X : ℕ → Space → ℝ} (hX : ∀ a, Rapid (X a))
    (h1 : ∀ u, Test u → 0 ≤ q1 k v u + S2 n (fun p q => sosB n Q G p q * ((∫ y, φ p y * u y) * ∫ y, φ q y * u y)) +
      ∑ a ∈ range nx, (∫ y, X a y * u y) ^ 2) :
    Good W k v (-sosC n Q G - 2 * ∑ a ∈ range nx, ∫ y, X a y ^ 2) := by
  refine ⟨hk, hv, fun J hJ ψ hψ hP hn => ?_⟩
  --> J : Space → ℝ;  hJ : Cut J;  ψ : Config 10 → ℝ;  hψ : Test ψ;  hP : Pauli 5 ψ
  --> hn : ∫ (x : Config 10), ψ x ^ 2 = 1
  --> ⊢ -sosC n Q G - 2 * ∑ a ∈ range nx, ∫ (y : Space), X a y ^ 2 ≤ ∑ i, qN k v J ψ i + ∑ i, ∑ j < i, pN W J ψ i j
  let f (p : ℕ) (y : Space) := J y * φ p y
  have hf (p) : Rapid (f p) := hJ.rapid (hφ p)
  have sq {g : Space → ℝ} (hg : Rapid g) : ∫ y, (J y * g y) ^ 2 ≤ ∫ y, g y ^ 2 := by
    refine integral_mono_of_nonneg (ae_of_all _ fun y => sq_nonneg _) hg.memLp.integrable_sq (ae_of_all _ fun y => ?_)
    --> y : Space  ⊢ (fun y => (J y * g y) ^ 2) y ≤ (fun y => g y ^ 2) y
    simp only [mul_pow]
    --> ⊢ J y ^ 2 * g y ^ 2 ≤ g y ^ 2
    exact mul_le_of_le_one_left (sq_nonneg _) (hJ.le y)
  have hS' : psd n fun p q => δ p q - ∫ y, f p y * f q y := fun c => by
    --> c : ℕ → ℝ
    have a := hS c
    simp only [mul_sub, sub_mul, sum_sub_distrib] at a ⊢
    rw [← integral_sum_mul_sum _ _ _ _ fun i _ j _ => by have := hφ i; have := hφ j; fun_prop] at a
    --> a : 0 ≤ … - ∫ (x : Space), (∑ i ∈ range n, c i * φ i x) * ∑ j ∈ range n, c j * φ j x
    rw [← integral_sum_mul_sum _ _ _ _ fun i _ j _ => ((hf i).memLp.integrable_mul (p := 2) (q := 2) (hf j).memLp)]
    --> ⊢ 0 ≤ … - ∫ (x : Space), (∑ i ∈ range n, c i * f i x) * ∑ j ∈ range n, c j * f j x
    have := sq (g := fun y => ∑ i ∈ range n, c i * φ i y) (by fun_prop)
    --> this : ∫ (y : Space), (J y * ∑ i ∈ range n, c i * φ i y) ^ 2 ≤ ∫ (y : Space), (∑ i ∈ range n, c i * φ i y) ^ 2
    simp only [mul_sum _ _ (J _), mul_left_comm (J _), pow_two] at this
    --> this : ∫ (y : Space), (∑ x ∈ range n, c x * (J y * φ x y)) * ∑ x ∈ range n, c x * (J y * φ x y) ≤ ∫ (y : Space), (∑ i ∈ range n, c i * φ i y) * ∑ i ∈ range n, c i * φ i y
    linarith
  obtain ⟨m, m1, m2⟩ := exists_spinOrbitals (n := n * 2) (· % 2) (f := fun p => f (p / 2)) (by norm_num) hP hψ.rapid hn
    (fun p _ => hf _) fun c => by
      --> c : ℕ → ℝ
      refine (add_nonneg (hS' fun p => c (p * 2)) (hS' fun p => c (p * 2 + 1))).trans_eq ?_
      --> ⊢ ∑ i ∈ range n, ∑ j ∈ range n, c (i * 2) * (fun p q => δ p q - ∫ (y : Space), f p y * f q y) i j * c (j * 2) + ∑ i ∈ range n, ∑ j ∈ range n, c (i * 2 + 1) * (fun p q => δ p q - ∫ (y : Space), f p y * f q y) i j * c (j * 2 + 1) = …
      simp only [sum_pair, sum_range_succ, sum_range_zero, zero_add, ← sum_add_distrib]
      refine S2_congr fun p _ q _ => ?_
      --> p : ℕ;  x✝¹ : p < n;  q : ℕ;  x✝ : q < n  ⊢ (long)
      simp only [pair_div, pair_mod, zero_lt_two, one_lt_two]
      have a : p * 2 ≠ q * 2 + 1 := by omega
      have b : p * 2 + 1 ≠ q * 2 := by omega
      simp [δ, a, b]
  --> m : SpinOrbitals (fun x => x % 2) (spinCount 10 5)
  --> m1 : ∀ p < n * 2, ∀ q < n * 2, p % 2 = q % 2 → m.γ p q = spinRdm₁ 5 ψ (p % 2) (f (p / 2)) (f (q / 2))
  --> m2 : ∀ p < n * 2, ∀ q < n * 2, ∀ r < n * 2, ∀ s < n * 2, p % 2 = r % 2 → q % 2 = s % 2 → m.Γ p q r s = spinRdm₂ 5 ψ (p % 2) (q % 2) (f (p / 2)) (f (q / 2)) (f (r / 2)) (f (s / 2))
  have A := sos_modes hQ hG m
  --> A : (S2 n fun p q => sosB n Q G p q * ∑ a ∈ range 2, m.γ (p * 2 + a) (q * 2 + a)) - sosC n Q G ≤ (S4 n fun p q r s => sosW n Q G p q r s * ∑ a ∈ range 2, ∑ b ∈ range 2, m.Γ (p * 2 + a) (q * 2 + b) (r * 2 + a) (s * 2 + b)) / 2
  have B : S4 n (fun p q r s => sosW n Q G p q r s * ∑ a ∈ range 2, ∑ b ∈ range 2, m.Γ (p * 2 + a) (q * 2 + b) (r * 2 + a) (s * 2 + b))
      ≤ ∑ i, ∑ j ∈ Iio i, (pN W J ψ i j + pN W J ψ j i) := by
    rw [sum_pairs_by_spin 5]
    --> ⊢ … ≤ ∑ s ∈ range 2, ∑ t ∈ range 2, ∑ i with spin 5 i = s, ∑ j with spin 5 j = t ∧ j ≠ i, pN W J ψ i j
    refine le_trans (le_of_eq ?_) (sum_le_sum fun a ha => sum_le_sum fun b hb => show
      S4 n (fun p q r s => sosW n Q G p q r s * m.Γ (p * 2 + a) (q * 2 + b) (r * 2 + a) (s * 2 + b)) ≤ _ from ?_)
    --> ⊢ … = ∑ i ∈ range 2, ∑ i_1 ∈ range 2, S4 n fun p q r s => sosW n Q G p q r s * m.Γ (p * 2 + i) (q * 2 + i_1) (r * 2 + i) (s * 2 + i_1)
    · simp only [sum_range_succ, sum_range_zero, zero_add, S4, mul_add, sum_add_distrib]
    --> a : ℕ;  ha : a ∈ range 2;  b : ℕ;  hb : b ∈ range 2
    --> ⊢ (S4 n fun p q r s => sosW n Q G p q r s * …) ≤ ∑ i with spin 5 i = a, ∑ j with spin 5 j = b ∧ j ≠ i, pN W J ψ i j
    rw [mem_range] at ha hb
    --> ha : a < 2;  hb : b < 2
    have mJ := hJ.smooth.continuous.measurable
    --> mJ : Measurable J
    have := lift_pairs (I := range n ×ˢ range n) (M := fun x y => sosW n Q G x.1 x.2 y.1 y.2) (f := fun x => f x.1) (g := fun x => f x.2)
      (w := fun y => W ‖y 0 - y 1‖ * (J (y 0) ^ 2 * J (y 1) ^ 2)) a b hP hψ
      (weight_le (hW.weight 0 1) (by have := hW.meas; fun_prop) fun x => by
        --> x : Config 2  ⊢ |W ‖x 0 - x 1‖ * (J (x 0) ^ 2 * J (x 1) ^ 2)| ≤ |W ‖x 0 - x 1‖|
        rw [abs_mul]
        --> ⊢ |W ‖x 0 - x 1‖| * |J (x 0) ^ 2 * J (x 1) ^ 2| ≤ |W ‖x 0 - x 1‖|
        refine mul_le_of_le_one_right (abs_nonneg _) ?_
        --> ⊢ |J (x 0) ^ 2 * J (x 1) ^ 2| ≤ 1
        rw [abs_of_nonneg (by positivity)]
        --> ⊢ J (x 0) ^ 2 * J (x 1) ^ 2 ≤ 1
        exact mul_le_one₀ (hJ.le _) (sq_nonneg _) (hJ.le _))
      (fun x _ => ⟨hf _, hf _⟩) fun u hu _ => by
        --> u : (Fin 2 → Space) → ℝ;  hu : Test u;  x✝ : a = b → Pauli 2 u
        --> ⊢ ∑ a ∈ range n ×ˢ range n, ∑ b ∈ range n ×ˢ range n, sosW n Q G a.1 a.2 b.1 b.2 * ((∫ (y : Fin 2 → Space), f a.1 (y 0) * f a.2 (y 1) * u y) * ∫ (y : Fin 2 → Space), f b.1 (y 0) * f b.2 (y 1) * u y) ≤ ∫ (y : Config 2), W ‖y 0 - y 1‖ * (J (y 0) ^ 2 * J (y 1) ^ 2) * u y ^ 2
        have := h2 (fun y => J (y 0) * J (y 1) * u y) ⟨((hJ.smooth.comp (contDiff_apply ℝ Space 0)).mul
          (hJ.smooth.comp (contDiff_apply ℝ Space 1))).mul hu.smooth, hu.compact.mul_left⟩
        --> this : (S4 n fun p q r s => sosW n Q G p q r s * ((ip2 (φ p) (φ q) fun y => J (y 0) * J (y 1) * u y) * ip2 (φ r) (φ s) fun y => J (y 0) * J (y 1) * u y)) ≤ ∫ (y : Config 2), W ‖y 0 - y 1‖ * (J (y 0) * J (y 1) * u y) ^ 2
        have e (p q) : ip2 (φ p) (φ q) (fun y => J (y 0) * J (y 1) * u y) = ∫ y, f p (y 0) * f q (y 1) * u y := by
          unfold ip2; congr 1; funext y; simp only [f]; /-> y : Config 2  ⊢ φ p (y 0) * φ q (y 1) * (J (y 0) * J (y 1) * u y) = J (y 0) * φ p (y 0) * (J (y 1) * φ q (y 1)) * u y -/ ring
        simp only [e, S4] at this
        --> this : ∑ x ∈ range n, ∑ x_1 ∈ range n, ∑ x_2 ∈ range n, ∑ x_3 ∈ range n, sosW n Q G x x_1 x_2 x_3 * ((∫ (y : Fin 2 → Space), f x (y 0) * f x_1 (y 1) * u y) * ∫ (y : Fin 2 → Space), f x_2 (y 0) * f x_3 (y 1) * u y) ≤ …
        simp only [sum_product]
        --> ⊢ ∑ x ∈ range n, ∑ x_1 ∈ range n, ∑ x_2 ∈ range n, ∑ x_3 ∈ range n, sosW n Q G x x_1 x_2 x_3 * ((∫ (y : Fin 2 → Space), f x (y 0) * f x_1 (y 1) * u y) * ∫ (y : Fin 2 → Space), f x_2 (y 0) * f x_3 (y 1) * u y) ≤ …
        refine this.trans_eq ?_
        --> ⊢ ∫ (y : Config 2), W ‖y 0 - y 1‖ * (J (y 0) * J (y 1) * u y) ^ 2 = …
        congr 1; funext y; /-> y : Config 2  ⊢ W ‖y 0 - y 1‖ * (J (y 0) * J (y 1) * u y) ^ 2 = W ‖y 0 - y 1‖ * (J (y 0) ^ 2 * J (y 1) ^ 2) * u y ^ 2 -/ ring
    --> this : ∑ a_1 ∈ range n ×ˢ range n, ∑ b_1 ∈ range n ×ˢ range n, sosW n Q G a_1.1 a_1.2 b_1.1 b_1.2 * spinRdm₂ 5 ψ a b (f a_1.1) (f a_1.2) (f b_1.1) (f b_1.2) ≤ ∑ i with spin 5 i = a, ∑ j with spin 5 j = b ∧ j ≠ i, ∫ (x : Config 10), W ‖![x i, x j] 0 - ![x i, x j] 1‖ * (J (![x i, x j] 0) ^ 2 * J (![x i, x j] 1) ^ 2) * ψ x ^ 2
    simp only [sum_product] at this
    --> this : ∑ x ∈ range n, ∑ x_1 ∈ range n, ∑ x_2 ∈ range n, ∑ x_3 ∈ range n, sosW n Q G x x_1 x_2 x_3 * spinRdm₂ 5 ψ a b (f x) (f x_1) (f x_2) (f x_3) ≤ …
    refine le_trans (le_of_eq ?_) (this.trans_eq ?_)
    --> ⊢ … = ∑ x ∈ range n, ∑ x_1 ∈ range n, ∑ x_2 ∈ range n, ∑ x_3 ∈ range n, sosW n Q G x x_1 x_2 x_3 * spinRdm₂ 5 ψ a b (f x) (f x_1) (f x_2) (f x_3)
    · refine S4_congr fun p hp q hq r hr s hs => ?_
      --> p : ℕ;  hp : p < n;  q : ℕ;  hq : q < n;  r : ℕ;  hr : r < n;  s : ℕ;  hs : s < n
      --> ⊢ … = sosW n Q G p q r s * spinRdm₂ 5 ψ a b (f p) (f q) (f r) (f s)
      rw [m2 _ (by omega) _ (by omega) _ (by omega) _ (by omega) (by omega) (by omega)]
      --> ⊢ sosW n Q G p q r s * spinRdm₂ 5 ψ ((p * 2 + a) % 2) ((q * 2 + b) % 2) (f ((p * 2 + a) / 2)) (f ((q * 2 + b) / 2)) (f ((r * 2 + a) / 2)) (f ((s * 2 + b) / 2)) = …
      simp only [pair_div ha, pair_div hb, pair_mod ha, pair_mod hb]
    --> ⊢ ∑ i with spin 5 i = a, ∑ j with spin 5 j = b ∧ j ≠ i, ∫ (x : Config 10), W ‖![x i, x j] 0 - ![x i, x j] 1‖ * (J (![x i, x j] 0) ^ 2 * J (![x i, x j] 1) ^ 2) * ψ x ^ 2 = …
    · refine sum_congr rfl fun i _ => sum_congr rfl fun j _ => ?_
      --> i : Fin 10;  x✝¹ : i ∈ {i | spin 5 i = a};  j : Fin 10;  x✝ : j ∈ {j | spin 5 j = b ∧ j ≠ i}
      --> ⊢ … = pN W J ψ i j
      unfold pN; congr 1; funext y; simp only [Matrix.cons_val_zero, Matrix.cons_val_one]; /-> y : Config 10  ⊢ W ‖y i - y j‖ * (J (y i) ^ 2 * J (y j) ^ 2) * ψ y ^ 2 = W ‖y i - y j‖ * (J (y i) * (J (y j) * ψ y)) ^ 2 -/ ring
  have sy (i j) : pN W J ψ i j + pN W J ψ j i = 2 * pN W J ψ i j := by
    rw [two_mul]; congr 1; unfold pN; congr 1; funext y; rw [norm_sub_rev]; /-> y : Config 10  ⊢ W ‖y i - y j‖ * (J (y j) * (J (y i) * ψ y)) ^ 2 = W ‖y i - y j‖ * (J (y i) * (J (y j) * ψ y)) ^ 2 -/ ring
  simp only [sy, ← mul_sum _ _ (2:ℝ)] at B
  --> B : … ≤ 2 * ∑ i, ∑ i_1 < i, pN W J ψ i i_1
  have C (i : Fin 10) := Slice.Lifts.zero.le (((lifts_q hk hv hJ hψ i).add (Slice.Lifts.sum (range n) fun p _ => Slice.Lifts.sum (range n) fun q _ =>
    ((Slice.one i).lifts_overlaps hψ.rapid (hf p).weight (hf q).weight).const_mul (sosB n Q G p q))).add
    (Slice.Lifts.sum (range nx) fun a _ => (Slice.one i).lifts_overlaps hψ.rapid (hJ.rapid (hX a)).weight (hJ.rapid (hX a)).weight)) fun x => by
      --> i : Fin 10;  x : Config 10
      --> ⊢ 0 ≤ (q1 k v fun y => J y * (fun y => ψ ((Slice.one i).put x y)) y) + ∑ a ∈ range n, ∑ a_1 ∈ range n, sosB n Q G a a_1 * ((∫ (y : Space), f a y * (fun y => ψ ((Slice.one i).put x y)) y) * ∫ (y : Space), f a_1 y * (fun y => ψ ((Slice.one i).put x y)) y) + ∑ a ∈ range nx, (∫ (y : Space), J y * X a y * (fun y => ψ ((Slice.one i).put x y)) y) * ∫ (y : Space), J y * X a y * (fun y => ψ ((Slice.one i).put x y)) y
      have := h1 _ (hJ.test (Slice.test (Slice.one i) hψ x))
      --> this : 0 ≤ ((q1 k v fun x_1 => J x_1 * ψ ((Slice.one i).put x x_1)) + S2 n fun p q => sosB n Q G p q * ((∫ (y : Space), φ p y * (J y * ψ ((Slice.one i).put x y))) * ∫ (y : Space), φ q y * (J y * ψ ((Slice.one i).put x y)))) + ∑ a ∈ range nx, (∫ (y : Space), X a y * (J y * ψ ((Slice.one i).put x y))) ^ 2
      have e (a b c : ℝ) : a * b * c = b * (a * c) := by ring
      simpa only [S2, f, e, pow_two] using this
  --> C : ∀ (i : Fin 10), 0 ≤ qN k v J ψ i + ∑ a ∈ range n, ∑ a_1 ∈ range n, sosB n Q G a a_1 * (Slice.one i).rdm ψ (f a) (f a_1) + ∑ a ∈ range nx, (Slice.one i).rdm ψ (fun x => J x * X a x) fun x => J x * X a x
  have C' := sum_nonneg fun i (_ : i ∈ univ) => C i
  --> C' : 0 ≤ ∑ i, (qN k v J ψ i + ∑ a ∈ range n, ∑ a_1 ∈ range n, sosB n Q G a a_1 * (Slice.one i).rdm ψ (f a) (f a_1) + ∑ a ∈ range nx, (Slice.one i).rdm ψ (fun x => J x * X a x) fun x => J x * X a x)
  simp only [sum_add_distrib, Slice.one_rdm] at C'
  --> C' : 0 ≤ ∑ x, qN k v J ψ x + ∑ x, ∑ x_1 ∈ range n, ∑ x_2 ∈ range n, sosB n Q G x_1 x_2 * rdm₁ ψ x (f x_1) (f x_2) + ∑ x, ∑ x_1 ∈ range nx, rdm₁ ψ x (fun x => J x * X x_1 x) fun x => J x * X x_1 x
  have D : ∑ i, ∑ p ∈ range n, ∑ q ∈ range n, sosB n Q G p q * rdm₁ ψ i (f p) (f q) =
      S2 n (fun p q => sosB n Q G p q * ∑ a ∈ range 2, m.γ (p * 2 + a) (q * 2 + a)) := by
    rw [sum_comm]; refine sum_congr rfl fun p hp => ?_
    --> p : ℕ;  hp : p ∈ range n
    --> ⊢ ∑ x, ∑ q ∈ range n, sosB n Q G p q * rdm₁ ψ x (f p) (f q) = ∑ q ∈ range n, (fun p q => …) p q
    rw [sum_comm]; refine sum_congr rfl fun q hq => ?_
    --> q : ℕ;  hq : q ∈ range n
    --> ⊢ ∑ x, sosB n Q G p q * rdm₁ ψ x (f p) (f q) = (fun p q => sosB n Q G p q * ∑ a ∈ range 2, m.γ (p * 2 + a) (q * 2 + a)) p q
    rw [← mul_sum, sum_by_spin 5]
    --> ⊢ sosB n Q G p q * ∑ s ∈ range 2, ∑ i with spin 5 i = s, rdm₁ ψ i (f p) (f q) = …
    refine congrArg _ (sum_congr rfl fun a ha => ?_)
    --> a : ℕ;  ha : a ∈ range 2  ⊢ ∑ i with spin 5 i = a, rdm₁ ψ i (f p) (f q) = m.γ (p * 2 + a) (q * 2 + a)
    rw [mem_range] at hp hq ha
    --> hp : p < n;  hq : q < n;  ha : a < 2
    rw [m1 _ (by omega) _ (by omega) (by omega)]
    --> ⊢ … = spinRdm₁ 5 ψ ((p * 2 + a) % 2) (f ((p * 2 + a) / 2)) (f ((q * 2 + a) / 2))
    simp only [pair_div ha, pair_mod ha, spinRdm₁]
  have E : ∑ i, ∑ a ∈ range nx, rdm₁ ψ i (fun x => J x * X a x) (fun x => J x * X a x) ≤ 2 * ∑ a ∈ range nx, ∫ y, X a y ^ 2 := by
    rw [sum_comm, mul_sum]; refine sum_le_sum fun a _ => ?_
    --> a : ℕ;  x✝ : a ∈ range nx
    --> ⊢ (∑ x, rdm₁ ψ x (fun x => J x * X a x) fun x => J x * X a x) ≤ 2 * ∫ (y : Space), X a y ^ 2
    rw [sum_by_spin 5]
    --> ⊢ (∑ s ∈ range 2, ∑ i with spin 5 i = s, rdm₁ ψ i (fun x => J x * X a x) fun x => J x * X a x) ≤ 2 * ∫ (y : Space), X a y ^ 2
    have h (s) := spinRdm₁_le s hP hψ.rapid (hJ.rapid (hX a))
    --> h : ∀ (s : ℕ), (spinRdm₁ 5 ψ s (fun x => J x * X a x) fun x => J x * X a x) ≤ (∫ (y : Space), (J y * X a y) ^ 2) * ∫ (x : Config 10), ψ x ^ 2
    simp only [hn, spinRdm₁] at h
    --> h : ∀ (s : ℕ), (∑ i with spin 5 i = s, rdm₁ ψ i (fun x => J x * X a x) fun x => J x * X a x) ≤ (∫ (y : Space), (J y * X a y) ^ 2) * 1
    simp only [sum_range_succ, sum_range_zero]
    --> ⊢ ((0 + ∑ i with spin 5 i = 0, …) + ∑ i with spin 5 i = 1, rdm₁ ψ i (fun x => J x * X a x) fun x => J x * X a x) ≤ 2 * ∫ (y : Space), X a y ^ 2
    linarith [h 0, h 1, sq (hX a)]
  linarith

end LB
end
end

-- Module Tl0
section
noncomputable section
open MeasureTheory Finset QM Numerics
namespace LB
open Real
set_option maxHeartbeats 200000

theorem ftc_le {F F' g : ℝ → ℝ} {a b : ℝ} (h : a ≤ b) (d : ∀ r, HasDerivAt F (F' r) r) (c : Continuous g)
    (l : ∀ r, a < r → r < b → F' r ≤ g r) : F b - F a ≤ ∫ r in a..b, g r :=
  intervalIntegral.sub_le_integral_of_hasDeriv_right_of_le h (fun r _ => (d r).continuousAt.continuousWithinAt)
    (fun r _ => (d r).hasDerivWithinAt) c.integrableOn_Icc fun r hr => l r hr.1 hr.2
theorem cell_lo {P Q g : ℝ → ℝ} {a b q : ℝ} (h : a < b) (hq : 0 < q) (d : ∀ r, HasDerivAt P (Q r) r) (c : Continuous g)
    (l : ∀ r, a < r → r < b → Q r ^ 2 / 2 + q * P r ^ 2 ≤ g r) :
    (P b - P a) * (P b - P a) / (2 * (b - a)) + q * (b - a) / (1 + q * (b - a) ^ 2 / 6) / 4 * ((P b + P a) * (P b + P a)) ≤ ∫ r in a..b, g r := by
  have k (α β : ℝ) := ftc_le (F := fun r => P r * (α + 2 * q * β * (r - (a + b) / 2)) -
      ((α ^ 2 / 2 + q * β ^ 2) * (r - (a + b) / 2) + α * q * β * (r - (a + b) / 2) ^ 2 + 2 / 3 * (q * β) ^ 2 * (r - (a + b) / 2) ^ 3)) h.le
    (fun r => have i := (hasDerivAt_id' r).sub_const ((a + b) / 2)
      ((d r).fun_mul ((i.const_mul _).const_add α)).fun_sub (((i.const_mul _).fun_add ((i.fun_pow 2).const_mul _)).fun_add ((i.fun_pow 3).const_mul _))) c
    (fun r x y => by
      --> α β r : ℝ;  x : a < r;  y : r < b
      --> ⊢ Q r * (α + 2 * q * β * (r - (a + b) / 2)) + P r * (2 * q * β * 1) - ((α ^ 2 / 2 + q * β ^ 2) * 1 + α * q * β * (↑2 * (r - (a + b) / 2) ^ (2 - 1) * 1) + 2 / 3 * (q * β) ^ 2 * (↑3 * (r - (a + b) / 2) ^ (3 - 1) * 1)) ≤ g r
      have := l r x y; have := sq_nonneg (Q r - (α + 2 * q * β * (r - (a + b) / 2))); have := mul_nonneg hq.le (sq_nonneg (P r - β))
      --> this✝¹ : Q r ^ 2 / 2 + q * P r ^ 2 ≤ g r;  this✝ : 0 ≤ (Q r - (α + 2 * q * β * (r - (a + b) / 2))) ^ 2
      --> this : 0 ≤ q * (P r - β) ^ 2
      norm_num only; /-> ⊢ … - ((α ^ 2 / 2 + q * β ^ 2) * 1 + α * q * β * (2 * (r - (a + b) / 2) ^ 1 * 1) + 2 / 3 * (q * β) ^ 2 * (3 * (r - (a + b) / 2) ^ 2 * 1)) ≤ g r -/ linarith)
  --> k : ∀ (α β : ℝ), P b * (α + 2 * q * β * (b - (a + b) / 2)) - ((α ^ 2 / 2 + q * β ^ 2) * (b - (a + b) / 2) + α * q * β * (b - (a + b) / 2) ^ 2 + 2 / 3 * (q * β) ^ 2 * (b - (a + b) / 2) ^ 3) - (P a * (α + 2 * q * β * (a - (a + b) / 2)) - ((α ^ 2 / 2 + q * β ^ 2) * (a - (a + b) / 2) + α * q * β * (a - (a + b) / 2) ^ 2 + 2 / 3 * (q * β) ^ 2 * (a - (a + b) / 2) ^ 3)) ≤ ∫ (r : ℝ) in a..b, g r
  refine le_trans (le_of_eq ?_) (k ((P b - P a) / (b - a)) ((P b + P a) / 2 / (1 + q * (b - a) ^ 2 / 6)))
  generalize P b = y; generalize P a = x
  --> y x : ℝ  ⊢ (long)
  obtain ⟨t, ht, rfl⟩ : ∃ t, 0 < t ∧ b = a + t := ⟨b - a, by linarith, by ring⟩
  rw [show a + t - (a + (a + t)) / 2 = t / 2 by ring, show a - (a + (a + t)) / 2 = -t / 2 by ring, add_sub_cancel_left]
  field_simp; ring
theorem cell_hi {P Q g : ℝ → ℝ} {a b o w : ℝ} (h : a < b) (hw : (w * (b - a)) ^ 2 ≤ 0.03 * (w - o)) (d : ∀ r, HasDerivAt P (Q r) r) (c : Continuous g)
    (l : ∀ r, a < r → r < b → 0.0075 * Q r ^ 2 - o * P r ^ 2 ≤ g r) : -(w * (b - a) / 2 * (P b ^ 2 + P a ^ 2)) ≤ ∫ r in a..b, g r := by
  refine le_trans (le_of_eq (by ring)) (ftc_le (F := fun r => -w * (r - (a + b) / 2) * (P r * P r)) h.le
    (fun r => (((hasDerivAt_id' r).sub_const _).const_mul _).fun_mul ((d r).fun_mul (d r))) c fun r x y => ?_)
  --> r : ℝ;  x : a < r;  y : r < b
  --> ⊢ -w * 1 * (P r * P r) + -w * (r - (a + b) / 2) * (Q r * P r + P r * Q r) ≤ g r
  have := l r x y; have := sq_nonneg (0.0075 * Q r + w * (r - (a + b) / 2) * P r)
  --> this✝ : 75e-4 * Q r ^ 2 - o * P r ^ 2 ≤ g r
  --> this : 0 ≤ (75e-4 * Q r + w * (r - (a + b) / 2) * P r) ^ 2
  have := mul_nonneg (mul_pos (sub_pos.2 x) (sub_pos.2 y)).le (sq_nonneg (w * P r))
  --> this : 0 ≤ (r - a) * (b - r) * (w * P r) ^ 2
  have := mul_le_mul_of_nonneg_right hw (sq_nonneg (P r))
  --> this : (w * (b - a)) ^ 2 * P r ^ 2 ≤ 3e-2 * (w - o) * P r ^ 2
  linarith
theorem ftc0 {F f : ℝ → ℝ} (d : ∀ r, HasDerivAt F (f r) r) (a : Trial F) (b : Trial f) : ∫ r in Set.Ioi 0, f r = -F 0 := by
  rw [integral_Ioi_of_hasDerivAt_of_tendsto' (fun r _ => d r) b.integrable.integrableOn
    (tendsto_zero_of_hasDerivAt_of_integrableOn_Ioi (a := 0) (fun r _ => d r) b.integrable.integrableOn a.integrable.integrableOn), zero_sub]
theorem ftc1 {F f g : ℝ → ℝ} (d : ∀ r, HasDerivAt F (f r - g r) r) (a : Trial F) (b : Trial f) (c : Trial g) (z : F 0 = 0) :
    ∫ r in Set.Ioi 0, f r = ∫ r in Set.Ioi 0, g r := by
  have := ftc0 d a (by fun_prop)
  --> this : ∫ (r : ℝ) in Set.Ioi 0, f r - g r = -F 0
  rw [integral_sub b.integrable.integrableOn c.integrable.integrableOn] at this; /-> this : (∫ (a : ℝ) in Set.Ioi 0, f a) - ∫ (a : ℝ) in Set.Ioi 0, g a = -F 0 -/ linarith
def rg (l : ℕ) (a r : ℝ) : ℝ := r ^ l * exp (-a * r ^ 2)
theorem rg_t (l) {a : ℝ} (h : 0 < a) : Trial fun r => rg l a r := by
  have : Trial fun r : ℝ => exp (-a * r ^ 2) := by
    convert HermiteGaussian.trial_D h 0 using 1; ext r; /-> r : ℝ  ⊢ rexp (-a * r ^ 2) = HermiteGaussian.D 0 a r -/ rw [HermiteGaussian.D_zero]
  simp only [rg, mul_comm (_ ^ l)]; /-> ⊢ Trial fun r => rexp (-a * r ^ 2) * r ^ l -/ exact this.mul_tempered (by fun_prop)
theorem rg_d (l : ℕ) (a r : ℝ) : HasDerivAt (fun r => r * rg l a r) ((l + 1 - 2 * a * r ^ 2) * rg l a r) r := by
  simp only [rg, ← mul_assoc, ← pow_succ']
  --> ⊢ HasDerivAt (fun r => r ^ (l + 1) * rexp (-a * r ^ 2)) ((↑l + 1 - 2 * a * r ^ 2) * r ^ l * rexp (-a * r ^ 2)) r
  exact ((hasDerivAt_pow (l + 1) r).fun_mul ((hasDerivAt_pow 2 r).const_mul (-a)).exp).congr_deriv (by simp; /-> ⊢ (↑l + 1) * r ^ l * rexp (-(a * r ^ 2)) + -(r ^ (l + 1) * (rexp (-(a * r ^ 2)) * (a * (2 * r)))) = (↑l + 1 - 2 * a * r ^ 2) * r ^ l * rexp (-(a * r ^ 2)) -/ ring)
theorem rg_int {p : ℝ} (h : 0 < p) (l : ℕ) : ∫ r in Set.Ioi 0, rg (2 * l) p r = √(π / p) / 2 * (2 * l).factorial / l.factorial / (4 * p) ^ l := by
  induction l with
  --> ⊢ ∫ (r : ℝ) in Set.Ioi 0, rg (2 * 0) p r = √(π / p) / 2 * ↑(2 * 0).factorial / ↑(Nat.factorial 0) / (4 * p) ^ 0
  | zero => simpa [rg] using integral_gaussian_Ioi p
  | succ l ih =>
    --> ih : ∫ (r : ℝ) in Set.Ioi 0, rg (2 * l) p r = √(π / p) / 2 * ↑(2 * l).factorial / ↑l.factorial / (4 * p) ^ l
    --> ⊢ ∫ (r : ℝ) in Set.Ioi 0, rg (2 * (l + 1)) p r = √(π / p) / 2 * ↑(2 * (l + 1)).factorial / ↑(l + 1).factorial / (4 * p) ^ (l + 1)
    have a := rg_t (2 * l) h; have b := rg_t (2 * (l + 1)) h
    --> a : Trial fun r => rg (2 * l) p r;  b : Trial fun r => rg (2 * (l + 1)) p r
    have := ftc1 (f := fun r => (2 * l + 1) * rg (2 * l) p r) (g := fun r => 2 * p * rg (2 * (l + 1)) p r)
      (fun r => (rg_d (2 * l) p r).congr_deriv (by unfold rg; push_cast; ring)) (by fun_prop) (by fun_prop) (by fun_prop) (by simp)
    --> this : ∫ (r : ℝ) in Set.Ioi 0, (2 * ↑l + 1) * rg (2 * l) p r = ∫ (r : ℝ) in Set.Ioi 0, 2 * p * rg (2 * (l + 1)) p r
    rw [integral_const_mul, integral_const_mul, ih] at this
    --> this : (2 * ↑l + 1) * (√(π / p) / 2 * ↑(2 * l).factorial / ↑l.factorial / (4 * p) ^ l) = 2 * p * ∫ (a : ℝ) in Set.Ioi 0, rg (2 * (l + 1)) p a
    apply mul_left_cancel₀ (by positivity : 2 * p ≠ 0)
    --> ⊢ 2 * p * … = 2 * p * (… / (4 * p) ^ (l + 1))
    rw [← this, show 2 * (l + 1) = 2 * l + 1 + 1 by ring]; simp only [Nat.factorial_succ, pow_succ]; push_cast
    --> ⊢ (2 * ↑l + 1) * (√(π / p) / 2 * ↑(2 * l).factorial / ↑l.factorial / (4 * p) ^ l) = 2 * p * (√(π / p) / 2 * ((2 * ↑l + 1 + 1) * ((2 * ↑l + 1) * ↑(2 * l).factorial)) / ((↑l + 1) * ↑l.factorial) / ((4 * p) ^ l * (4 * p)))
    generalize √_ = s; field_simp; /-> s : ℝ  ⊢ s * 4 * (↑l + 1) = 2 * s * (2 * ↑l + 1 + 1) -/ ring
structure Rd (R Q : ℝ → ℝ) : Prop where
  r : Trial R
  q : Trial Q
  d : ∀ r, HasDerivAt (fun r => r * R r) (Q r) r
def de (k : ℝ) (l : ℕ) (R Q S U : ℝ → ℝ) (r : ℝ) : ℝ := 1 / 2 * (Q r * U r) + (l * (l + 1) / 2 + k * r ^ 2) * (R r * S r)
def rq (l : ℕ) (a r : ℝ) : ℝ := (l + 1 - 2 * a * r ^ 2) * rg l a r
theorem rg_rd (l) {a : ℝ} (h : 0 < a) : Rd (rg l a) (rq l a) := by
  have := rg_t l h; /-> this : Trial fun r => rg l a r -/ exact ⟨this, by unfold rq; fun_prop, rg_d l a⟩
variable {R Q S U : ℝ → ℝ}
theorem Rd.t (h : Rd R Q) (g : Rd S U) (k l) : Trial fun r => de k l R Q S U r := by
  obtain ⟨_, _, -⟩ := h; have := g.1.tempered; have := g.2.tempered; unfold de; /-> r✝ : Trial R;  q✝ : Trial Q;  this✝ : Tempered S;  this : Tempered U  ⊢ Trial fun r => 1 / 2 * (Q r * U r) + (↑l * (↑l + 1) / 2 + k * r ^ 2) * (R r * S r) -/ fun_prop
theorem Rd.add (h : Rd R Q) (g : Rd S U) : Rd (fun r => R r + S r) fun r => Q r + U r := by
  obtain ⟨_, _, a⟩ := h; obtain ⟨_, _, b⟩ := g
  --> r✝¹ : Trial R;  q✝¹ : Trial Q;  a : ∀ (r : ℝ), HasDerivAt (fun r => r * R r) (Q r) r;  r✝ : Trial S
  --> q✝ : Trial U;  b : ∀ (r : ℝ), HasDerivAt (fun r => r * S r) (U r) r
  exact ⟨by fun_prop, by fun_prop, fun r => by simpa only [mul_add] using (a r).fun_add (b r)⟩
def lc (n : ℕ) (z : ℕ → ℝ) (S : ℕ → ℝ → ℝ) (r : ℝ) : ℝ := ∑ j ∈ range n, z j * S j r
theorem Rd.sum {S U : ℕ → ℝ → ℝ} (h : ∀ j, Rd (S j) (U j)) (n z) : Rd (lc n z S) (lc n z U) := by
  have a j := (h j).1; have b j := (h j).2; unfold lc
  --> a : ∀ (j : ℕ), Trial (S j);  b : ∀ (j : ℕ), Trial (U j)
  --> ⊢ Rd (fun r => ∑ j ∈ range n, z j * S j r) fun r => ∑ j ∈ range n, z j * U j r
  exact ⟨by fun_prop, by fun_prop, fun r => by
    --> r : ℝ  ⊢ HasDerivAt (fun r => r * ∑ j ∈ range n, z j * S j r) (∑ j ∈ range n, z j * U j r) r
    simp only [mul_sum, mul_left_comm _ (z _)]; /-> ⊢ HasDerivAt (fun r => ∑ x ∈ range n, z x * (r * S x r)) (∑ j ∈ range n, z j * U j r) r -/ exact HasDerivAt.fun_sum fun j _ => ((h j).3 r).const_mul _⟩
def Be (k : ℝ) (l : ℕ) (R Q S U : ℝ → ℝ) : ℝ := ∫ r in Set.Ioi 0, de k l R Q S U r
theorem Be_symm (k l R Q S U) : Be k l R Q S U = Be k l S U R Q := by unfold Be de; congr 1; ext r; /-> r : ℝ  ⊢ 1 / 2 * (Q r * U r) + (↑l * (↑l + 1) / 2 + k * r ^ 2) * (R r * S r) = 1 / 2 * (U r * Q r) + (↑l * (↑l + 1) / 2 + k * r ^ 2) * (S r * R r) -/ ring
theorem Rd.lin (g : Rd R Q) {S U : ℕ → ℝ → ℝ} (h : ∀ j, Rd (S j) (U j)) (k l n z) :
    Be k l R Q (lc n z S) (lc n z U) = ∑ j ∈ range n, z j * Be k l R Q (S j) (U j) := by
  simp only [Be, ← integral_const_mul]
  --> ⊢ ∫ (r : ℝ) in Set.Ioi 0, de k l R Q (lc n z S) (lc n z U) r = ∑ j ∈ range n, ∫ (a : ℝ) in Set.Ioi 0, z j * de k l R Q (S j) (U j) a
  rw [← integral_finsetSum _ fun j _ => ((g.t (h j) k l).integrable.const_mul _).integrableOn]
  --> ⊢ … = ∫ (a : ℝ) in Set.Ioi 0, ∑ i ∈ range n, z i * de k l R Q (S i) (U i) a
  congr 1; ext r; simp only [de, lc, mul_sum, ← sum_add_distrib]; /-> r : ℝ  ⊢ ∑ x ∈ range n, (1 / 2 * (Q r * (z x * U x r)) + (↑l * (↑l + 1) / 2 + k * r ^ 2) * (R r * (z x * S x r))) = ∑ i ∈ range n, z i * (1 / 2 * (Q r * U i r) + (↑l * (↑l + 1) / 2 + k * r ^ 2) * (R r * S i r)) -/ exact sum_congr rfl fun _ _ => by ring
theorem Rd.sq (h : Rd R Q) (g : Rd S U) (k l) : Be k l (fun r => R r + S r) (fun r => Q r + U r) (fun r => R r + S r) (fun r => Q r + U r) =
    Be k l R Q R Q + 2 * Be k l R Q S U + Be k l S U S U := by
  have a := (h.t h k l).integrable; have b := (h.t g k l).integrable.const_mul 2
  --> a : Integrable (fun r => de k l R Q R Q r) volume
  --> b : Integrable (fun x => 2 * de k l R Q S U x) volume
  unfold Be; rw [← integral_const_mul, ← integral_add a.integrableOn b.integrableOn, ← integral_add (a.fun_add b).integrableOn (g.t g k l).integrable.integrableOn]
  --> ⊢ ∫ (r : ℝ) in Set.Ioi 0, de k l (fun r => R r + S r) (fun r => Q r + U r) (fun r => R r + S r) (fun r => Q r + U r) r = ∫ (a : ℝ) in Set.Ioi 0, de k l R Q R Q a + 2 * de k l R Q S U a + de k l S U S U a
  congr 1; ext r; unfold de; /-> r : ℝ  ⊢ 1 / 2 * ((fun r => Q r + U r) r * (fun r => Q r + U r) r) + (↑l * (↑l + 1) / 2 + k * r ^ 2) * ((fun r => R r + S r) r * (fun r => R r + S r) r) = 1 / 2 * (Q r * Q r) + (↑l * (↑l + 1) / 2 + k * r ^ 2) * (R r * R r) + 2 * (1 / 2 * (Q r * U r) + (↑l * (↑l + 1) / 2 + k * r ^ 2) * (R r * S r)) + (1 / 2 * (U r * U r) + (↑l * (↑l + 1) / 2 + k * r ^ 2) * (S r * S r)) -/ ring
theorem Rd.green (h : Rd R Q) (k : ℝ) (l : ℕ) {a : ℝ} (ha : 0 < a) : Be k l R Q (rg l a) (rq l a) =
    ∫ r in Set.Ioi 0, r ^ 2 * ((k + a * (2 * l + 3) - 2 * a ^ 2 * r ^ 2) * rg l a r * R r) := by
  have := h.1; have := (rg_t l ha).tempered
  --> this✝ : Trial R;  this : Tempered fun r => rg l a r
  have x (r : ℝ) : r * (l * r ^ (l - 1)) = l * r ^ l := by cases l <;> simp; /-> this : Tempered fun r => rg (n✝ + 1) a r  ⊢ r * ((↑n✝ + 1) * r ^ n✝) = (↑n✝ + 1) * r ^ (n✝ + 1) -/ ring
  refine ftc1 (F := fun r => r * R r * ((l + 1 - 2 * a * r ^ 2) * rg l a r) * (1 / 2)) (fun r => ?_) (by fun_prop) (h.t (rg_rd l ha) k l) (by fun_prop) (by simp)
  --> r : ℝ
  --> ⊢ HasDerivAt (fun r => r * R r * ((↑l + 1 - 2 * a * r ^ 2) * rg l a r) * (1 / 2)) (de k l R Q (rg l a) (rq l a) r - …) r
  refine (((h.3 r).fun_mul ((((hasDerivAt_pow 2 r).const_mul (2 * a)).const_sub _).fun_mul ((hasDerivAt_pow l r).fun_mul ((hasDerivAt_pow 2 r).const_mul (-a)).exp))).mul_const _).congr_deriv ?_
  --> ⊢ (Q r * ((↑l + 1 - 2 * a * r ^ 2) * (r ^ l * rexp (-a * r ^ 2))) + r * R r * (-(2 * a * (↑2 * r ^ (2 - 1))) * (r ^ l * rexp (-a * r ^ 2)) + (↑l + 1 - 2 * a * r ^ 2) * (↑l * r ^ (l - 1) * rexp (-a * r ^ 2) + r ^ l * (rexp (-a * r ^ 2) * (-a * (↑2 * r ^ (2 - 1))))))) * (1 / 2) = de k l R Q (rg l a) (rq l a) r - …
  simp only [de, rq, rg]; generalize exp _ = e; norm_num only
  --> e : ℝ
  --> ⊢ (Q r * ((↑l + 1 - 2 * a * r ^ 2) * (r ^ l * e)) + r * R r * (-(2 * a * (2 * r ^ 1)) * (r ^ l * e) + (↑l + 1 - 2 * a * r ^ 2) * (↑l * r ^ (l - 1) * e + r ^ l * (e * (-a * (2 * r ^ 1)))))) * (1 / 2) = 1 / 2 * (Q r * ((↑l + 1 - 2 * a * r ^ 2) * (r ^ l * e))) + (↑l * (↑l + 1) / 2 + k * r ^ 2) * (R r * (r ^ l * e)) - r ^ 2 * (… * (r ^ l * e) * R r)
  linear_combination R r * (l + 1 - 2 * a * r ^ 2) * e / 2 * x r
theorem rd_test (h : Test R) : Rd R fun r => R r + r * deriv R r := by
  have : Trial (deriv R) := (h.pd 1).trial
  have t := h.trial
  --> t : Trial R
  exact ⟨t, by generalize deriv R = D at this; fun_prop, fun r => by simpa using (hasDerivAt_id' r).fun_mul (h.differentiable r).hasDerivAt⟩
theorem rad_eq (h : Test R) (k l) {O : ℝ → ℝ} (hO : Continuous O) : radialEnergy (fun _ => 1) (fun r => k - O r) l R =
    ∫ r in Set.Ioi 0, de k l R (fun r => R r + r * deriv R r) R (fun r => R r + r * deriv R r) r - O r * (r * R r) ^ 2 := by
  have g := rd_test h; have t := h.trial; have d : Trial (deriv R) := (h.pd 1).trial; have := t.tempered
  --> g : Rd R fun r => R r + r * deriv R r;  t : Trial R;  this : Tempered R
  have u : Trial fun r => ((R r + r * deriv R r) * R r + r * R r * deriv R r) * (1 / 2) := by generalize deriv R = D at d; /-> D : ℝ → ℝ;  d : Trial D  ⊢ Trial fun r => ((R r + r * D r) * R r + r * R r * D r) * (1 / 2) -/ fun_prop
  have z := ftc0 (fun r => ((g.3 r).fun_mul (h.differentiable r).hasDerivAt).mul_const (1 / 2)) (by fun_prop) u
  --> z : ∫ (r : ℝ) in Set.Ioi 0, ((R r + r * deriv R r) * R r + r * R r * deriv R r) * (1 / 2) = -(0 * R 0 * R 0 * (1 / 2))
  simp only [zero_mul, neg_zero] at z
  --> z : ∫ (r : ℝ) in Set.Ioi 0, ((R r + r * deriv R r) * R r + r * R r * deriv R r) * (1 / 2) = 0
  have c := h.continuous
  --> c : Continuous R
  have i : Integrable fun r => O r * (r * R r) ^ 2 := Continuous.integrable_of_hasCompactSupport (by fun_prop)
    (h.compact.mono fun r hr e => hr (by simp [e]))
  refine Eq.trans ?_ (sub_eq_self.2 z)
  --> ⊢ … = (∫ (r : ℝ) in Set.Ioi 0, …) - ∫ (r : ℝ) in Set.Ioi 0, ((R r + r * deriv R r) * R r + r * R r * deriv R r) * (1 / 2)
  rw [← integral_sub (by exact ((g.t g k l).integrable.sub i).integrableOn) u.integrable.integrableOn]
  --> ⊢ … = ∫ (a : ℝ) in Set.Ioi 0, de k l R (fun r => R r + r * deriv R r) R (fun r => R r + r * deriv R r) a - O a * (a * R a) ^ 2 - ((R a + a * deriv R a) * R a + a * R a * deriv R a) * (1 / 2)
  unfold radialEnergy de; congr 1; ext r; /-> r : ℝ  ⊢ (fun x => 1) r * ((r ^ 2 * deriv R r ^ 2 + ↑l * (↑l + 1) * R r ^ 2) / 2) + r ^ 2 * (fun r => k - O r) r * R r ^ 2 = 1 / 2 * ((fun r => R r + r * deriv R r) r * (fun r => R r + r * deriv R r) r) + (↑l * (↑l + 1) / 2 + k * r ^ 2) * (R r * R r) - O r * (r * R r) ^ 2 - ((R r + r * deriv R r) * R r + r * R r * deriv R r) * (1 / 2) -/ ring

theorem shift_sum (n : ℕ) (f : ℕ → ℝ) (h : f 0 = 0) : ∑ i ∈ range n, (if i + 1 < n then f (i + 1) else 0) = ∑ i ∈ range n, f i := by
  cases n with
  | zero => rfl
  | succ n => rw [sum_range_succ, sum_range_succ', h, if_neg (lt_irrefl _)]; congr 1; exact sum_congr rfl fun i hi => if_pos (by simpa using hi)

def Lop (k : ℝ) (g : Space → ℝ) (x : Space) : ℝ := k * g x - lap g x / 2
structure Or (k : ℝ) (χ g : Space → ℝ) : Prop where
  s : ContDiff ℝ (⊤ : ℕ∞) g
  t : Trial (Lop k g)
  z : ∫ x, Lop k g x * χ x = 0
variable {k : ℝ} {χ f g : Space → ℝ}
open Harmonic in
theorem Or.comb (hχ : Trial χ) (a : Or k χ f) (b : Or k χ g) (s t : ℝ) {u : Space → ℝ} (e : ∀ x, u x = s * f x + t * g x) : Or k χ u := by
  obtain rfl := funext e
  --> e : ∀ (x : Space), (fun x => s * f x + t * g x) x = s * f x + t * g x
  --> ⊢ Or k χ fun x => s * f x + t * g x
  obtain ⟨a1, a2, a3⟩ := a; obtain ⟨b1, b2, b3⟩ := b
  --> a1 : ContDiff ℝ (↑⊤) f;  a2 : Trial (Lop k f);  a3 : ∫ (x : Space), Lop k f x * χ x = 0
  --> b1 : ContDiff ℝ (↑⊤) g;  b2 : Trial (Lop k g);  b3 : ∫ (x : Space), Lop k g x * χ x = 0
  have p {f g : Space → ℝ} (a : ContDiff ℝ (⊤ : ℕ∞) f) (b : ContDiff ℝ (⊤ : ℕ∞) g) v : pd v (fun x => s * f x + t * g x) = fun x => s * pd v f x + t * pd v g x := by
    have := a.differentiable (by simp); have := b.differentiable (by simp)
    --> this✝ : Differentiable ℝ f;  this : Differentiable ℝ g
    ext x; /-> x : Space  ⊢ pd v (fun x => s * f x + t * g x) x = s * pd v f x + t * pd v g x -/ rw [pd_add (by fun_prop) (by fun_prop), pd_const_mul, pd_const_mul]
  have : Lop k (fun x => s * f x + t * g x) = fun x => s * Lop k f x + t * Lop k g x := by
    ext x; simp only [Lop, lap, p a1 b1, p (smooth_pd a1 _) (smooth_pd b1 _), Fin.sum_univ_three]; ring
  refine ⟨by fun_prop, ?_, ?_⟩ <;> rw [this] <;> generalize Lop k f = F at * <;> generalize Lop k g = G at *
  --> F : Space → ℝ;  a2 : Trial F;  a3 : ∫ (x : Space), F x * χ x = 0;  G : Space → ℝ;  b2 : Trial G
  --> b3 : ∫ (x : Space), G x * χ x = 0
  --> this : (Lop k fun x => s * f x + t * g x) = fun x => s * F x + t * G x
  --> ⊢ Trial fun x => s * F x + t * G x
  · fun_prop
  --> F : Space → ℝ;  a2 : Trial F;  a3 : ∫ (x : Space), F x * χ x = 0;  G : Space → ℝ;  b2 : Trial G
  --> b3 : ∫ (x : Space), G x * χ x = 0
  --> this : (Lop k fun x => s * f x + t * g x) = fun x => s * F x + t * G x
  --> ⊢ ∫ (x : Space), (fun x => s * F x + t * G x) x * χ x = 0
  simp only [add_mul, mul_assoc]; simp (disch := fun_prop) only [integral_add, integral_const_mul, a3, b3]; /-> ⊢ s * 0 + t * 0 = 0 -/ simp
def Hom (d : ℕ) (f : Space → ℝ) : Prop := ContDiff ℝ (⊤ : ℕ∞) f ∧ ∀ (t : ℝ) x, f (t • x) = t ^ d * f x
open Harmonic in
theorem Hom.pd {d} (h : Hom (d + 1) f) (v) : Hom d (pd v f) := by
  have D := h.1.differentiable (by simp); have c := (smooth_pd h.1 v).continuous
  --> D : Differentiable ℝ f;  c : Continuous (QM.pd v f)
  refine ⟨smooth_pd h.1 v, fun t x => congrFun (Continuous.ext_on (f := fun t : ℝ => QM.pd v f (t • x)) (g := fun t => t ^ d * QM.pd v f x)
    (dense_compl_singleton 0) (c.comp (by fun_prop)) (by fun_prop) fun t (ht : t ≠ 0) => ?_) t⟩
  --> t✝ : ℝ;  x : Space;  t : ℝ;  ht : t ≠ 0
  --> ⊢ (fun t => QM.pd v f (t • x)) t = (fun t => t ^ d * QM.pd v f x) t
  have a := (D _).hasFDerivAt.comp x ((hasFDerivAt_id (𝕜 := ℝ) x).fun_const_smul t)
  --> a : HasFDerivAt (f ∘ fun i => t • id i) (fderiv ℝ f (t • id x) ∘SL (t • ContinuousLinearMap.id ℝ Space)) x
  simp only [Function.comp_def, h.2] at a
  --> a : HasFDerivAt (fun x => t ^ (d + 1) * f (id x)) … x
  have := congrArg (· v) (a.unique ((D x).hasFDerivAt.const_mul _))
  --> this : (fderiv ℝ f (t • id x) ∘SL (t • ContinuousLinearMap.id ℝ Space)) v = (t ^ (d + 1) • fderiv ℝ f x) v
  simp at this
  --> this : t * (fderiv ℝ f (t • x)) v = t ^ (d + 1) * (fderiv ℝ f x) v
  apply mul_left_cancel₀ ht; simp only [QM.pd]; rw [this]; /-> ⊢ t ^ (d + 1) * (fderiv ℝ f x) v = t * (t ^ d * (fderiv ℝ f x) v) -/ ring
theorem Hom.euler {d} (h : Hom d f) (x : Space) : d * f x = ∑ k, x k * QM.pd (unit k) f x := by
  have a := (h.1.differentiable (by simp) _).hasFDerivAt.comp_hasDerivAt (1 : ℝ) ((hasDerivAt_id' (1 : ℝ)).smul_const x)
  --> a : HasDerivAt (f ∘ fun y => y • x) ((fderiv ℝ f (1 • x)) (1 • x)) 1
  simp only [Function.comp_def, h.2] at a
  --> a : HasDerivAt (fun x_1 => x_1 ^ d * f x) ((fderiv ℝ f (1 • x)) (1 • x)) 1
  have := ((hasDerivAt_pow d (1 : ℝ)).mul_const (f x)).unique a
  --> this : ↑d * 1 ^ (d - 1) * f x = (fderiv ℝ f (1 • x)) (1 • x)
  simp at this
  --> this : ↑d * f x = (fderiv ℝ f x) x
  have e : ∑ k, x k • unit k = x := by ext j; /-> j : Fin 3  ⊢ (∑ k, x.ofLp k • unit k).ofLp j = x.ofLp j -/ fin_cases j <;> simp [Fin.sum_univ_three, unit]
  rw [this]; nth_rw 2 [← e]; /-> ⊢ (fderiv ℝ f x) (∑ k, x.ofLp k • unit k) = ∑ k, x.ofLp k * QM.pd (unit k) f x -/ simp [QM.pd]
open HermiteGaussian in
theorem or_hom (hχ : Trial χ) {p : ℝ} (hp : 0 < p) (P : Space) {l : ℕ}
    (h : ∀ a b c, a + b + c ≤ l → Or k χ fun x => D a p (P 0 - x 0) * D b p (P 1 - x 1) * D c p (P 2 - x 2)) (d : ℕ) :
    ∀ f, Hom d f → ∀ a b c, d + a + b + c ≤ l → Or k χ fun x => f (x - P) * (D a p (P 0 - x 0) * D b p (P 1 - x 1) * D c p (P 2 - x 2)) := by
  induction d with
  | zero =>
    --> ⊢ ∀ (f : Space → ℝ), Hom 0 f → ∀ (a b c : ℕ), 0 + a + b + c ≤ l → …
    intro f hf a b c e
    --> f : Space → ℝ;  hf : Hom 0 f;  a b c : ℕ;  e : 0 + a + b + c ≤ l
    have o := h a b c (by omega)
    --> o : Or k χ fun x => D a p (P.ofLp 0 - x.ofLp 0) * D b p (P.ofLp 1 - x.ofLp 1) * D c p (P.ofLp 2 - x.ofLp 2)
    exact o.comb hχ o (f 0) 0 fun x => by have := hf.2 0 (x - P); simp at this; rw [this]; /-> x : Space;  this : f 0 = f (x - P)  ⊢ … = f (x - P) * (D a p (P.ofLp 0 - x.ofLp 0) * D b p (P.ofLp 1 - x.ofLp 1) * D c p (P.ofLp 2 - x.ofLp 2)) + 0 * (D a p (P.ofLp 0 - x.ofLp 0) * D b p (P.ofLp 1 - x.ofLp 1) * D c p (P.ofLp 2 - x.ofLp 2)) -/ ring
  | succ d ih =>
    --> ih : ∀ (f : Space → ℝ), Hom d f → ∀ (a b c : ℕ), d + a + b + c ≤ l → Or k χ fun x => f (x - P) * (D a p (P.ofLp 0 - x.ofLp 0) * D b p (P.ofLp 1 - x.ofLp 1) * D c p (P.ofLp 2 - x.ofLp 2))
    --> ⊢ ∀ (f : Space → ℝ), Hom (d + 1) f → ∀ (a b c : ℕ), d + 1 + a + b + c ≤ l → …
    intro f hf a b c e
    --> f : Space → ℝ;  hf : Hom (d + 1) f;  a b c : ℕ;  e : d + 1 + a + b + c ≤ l
    have i j := ih _ (hf.pd (unit j))
    --> i : ∀ (j : Fin 3) (a b c : ℕ), d + a + b + c ≤ l → Or k χ fun x => pd (unit j) f (x - P) * (D a p (P.ofLp 0 - x.ofLp 0) * D b p (P.ofLp 1 - x.ofLp 1) * D c p (P.ofLp 2 - x.ofLp 2))
    have A := (i 0 (a + 1) b c (by omega)).comb hχ (i 0 (a - 1) b c (by omega)) 1 (2 * p * a) fun _ => rfl
    --> A : Or k χ fun x => 1 * (pd (unit 0) f (x - P) * (D (a + 1) p (P.ofLp 0 - x.ofLp 0) * D b p (P.ofLp 1 - x.ofLp 1) * D c p (P.ofLp 2 - x.ofLp 2))) + 2 * p * ↑a * (pd (unit 0) f (x - P) * (D (a - 1) p (P.ofLp 0 - x.ofLp 0) * D b p (P.ofLp 1 - x.ofLp 1) * D c p (P.ofLp 2 - x.ofLp 2)))
    have B := (i 1 a (b + 1) c (by omega)).comb hχ (i 1 a (b - 1) c (by omega)) 1 (2 * p * b) fun _ => rfl
    --> B : Or k χ fun x => 1 * (pd (unit 1) f (x - P) * (D a p (P.ofLp 0 - x.ofLp 0) * D (b + 1) p (P.ofLp 1 - x.ofLp 1) * D c p (P.ofLp 2 - x.ofLp 2))) + 2 * p * ↑b * (pd (unit 1) f (x - P) * (D a p (P.ofLp 0 - x.ofLp 0) * D (b - 1) p (P.ofLp 1 - x.ofLp 1) * D c p (P.ofLp 2 - x.ofLp 2)))
    have C := (i 2 a b (c + 1) (by omega)).comb hχ (i 2 a b (c - 1) (by omega)) 1 (2 * p * c) fun _ => rfl
    --> C : Or k χ fun x => 1 * (pd (unit 2) f (x - P) * (D a p (P.ofLp 0 - x.ofLp 0) * D b p (P.ofLp 1 - x.ofLp 1) * D (c + 1) p (P.ofLp 2 - x.ofLp 2))) + 2 * p * ↑c * (pd (unit 2) f (x - P) * (D a p (P.ofLp 0 - x.ofLp 0) * D b p (P.ofLp 1 - x.ofLp 1) * D (c - 1) p (P.ofLp 2 - x.ofLp 2)))
    refine (A.comb hχ B 1 1 fun _ => rfl).comb hχ C (2 * p * (d + 1))⁻¹ (2 * p * (d + 1))⁻¹ fun x => ?_
    --> x : Space  ⊢ (long)
    have := hf.euler (x - P)
    --> this : ↑(d + 1) * f (x - P) = ∑ k, (x - P).ofLp k * pd (unit k) f (x - P)  ⊢ (long)
    rw [← mul_add, eq_inv_mul_iff_mul_eq₀ (by positivity)]
    simp only [Fin.sum_univ_three, PiLp.sub_apply, D_succ, Nat.cast_succ] at this ⊢
    --> this : (↑d + 1) * f (x - P) = (x.ofLp 0 - P.ofLp 0) * pd (unit 0) f (x - P) + (x.ofLp 1 - P.ofLp 1) * pd (unit 1) f (x - P) + (x.ofLp 2 - P.ofLp 2) * pd (unit 2) f (x - P)
    --> ⊢ (long)
    linear_combination 2 * p * (D a p (P 0 - x 0) * D b p (P 1 - x 1) * D c p (P 2 - x 2)) * this
theorem Lop_Y {l : ℕ} {m : ℤ} (hm : m ∈ Icc (-l : ℤ) l) (k a : ℝ) (P x : Space) :
    Lop k (fun x => solidHarmonic l m (x - P) * exp (-a * ‖x - P‖ ^ 2)) x =
    timesHarmonic (fun r => (k + a * (2 * l + 3) - 2 * a ^ 2 * r ^ 2) * rg l a r) l m (x - P) := by
  have t (f : Space → ℝ) v : pd v (fun x => f (x - P)) = fun x => pd v f (x - P) := by ext x; /-> ⊢ pd v (fun x => f (x - P)) x = pd v f (x - P) -/ simp [pd, fderiv_comp_sub]
  have t (f : Space → ℝ) : lap (fun x => f (x - P)) x = lap f (x - P) := by unfold lap; congr 1; ext j; /-> j : Fin 3  ⊢ pd (unit j) (pd (unit j) fun x => f (x - P)) x = pd (unit j) (pd (unit j) f) (x - P) -/ rw [t f, t]
  rw [Lop, t fun x => solidHarmonic l m x * exp (-a * ‖x‖ ^ 2)]; generalize x - P = y
  --> y : Space
  --> ⊢ k * (solidHarmonic l m y * rexp (-a * ‖y‖ ^ 2)) - lap (fun x => solidHarmonic l m x * rexp (-a * ‖x‖ ^ 2)) y / 2 = timesHarmonic … l m y
  simp only [rg, mul_left_comm _ (_ ^ l)]; rw [timesHarmonic_pow_mul hm]
  --> ⊢ … = (k + a * (2 * ↑l + 3) - 2 * a ^ 2 * ‖y‖ ^ 2) * rexp (-a * ‖y‖ ^ 2) * solidHarmonic l m y
  have s : ContDiff ℝ (⊤ : ℕ∞) fun x : Space => -a * ‖x‖ ^ 2 := contDiff_const.mul (contDiff_norm_sq ℝ)
  have p j : pd (unit j) (fun x : Space => exp (-a * ‖x‖ ^ 2)) = fun x => exp (-a * ‖x‖ ^ 2) * (-a * (2 * x j)) := by
    ext x; have := pd_norm_sq j 0 x; simp only [sub_zero, PiLp.zero_apply] at this
    --> t : ∀ (f : Space → ℝ), lap (fun x => f (x - P)) x✝ = lap f (x✝ - P)
    --> this : pd (unit j) (fun y => ‖y‖ ^ 2) x = 2 * x.ofLp j
    --> ⊢ pd (unit j) (fun x => rexp (-a * ‖x‖ ^ 2)) x = rexp (-a * ‖x‖ ^ 2) * (-a * (2 * x.ofLp j))
    rw [pd_exp (s.differentiable (by simp) _), pd_const_mul, this]
  have q j : pd (unit j) (fun x : Space => exp (-a * ‖x‖ ^ 2) * (-a * (2 * x j))) y = exp (-a * ‖y‖ ^ 2) * (4 * a ^ 2 * y j ^ 2 - 2 * a) := by
    have : pd (unit j) (fun x : Space => x j) y = 1 := pd_of_line (by fun_prop) (by simpa [unit] using (hasDerivAt_id' (0 : ℝ)).const_add (y j))
    rw [pd_mul (s.exp.differentiable (by simp) _) (by fun_prop), p, pd_const_mul, pd_const_mul, this]; /-> ⊢ … y * (-a * (2 * y.ofLp j)) + rexp (-a * ‖y‖ ^ 2) * (-a * (2 * 1)) = … -/ ring
  rw [Harmonic.lap_mul (contDiff_solidHarmonic l m) s.exp, lap_solidHarmonic]
  --> ⊢ … - (0 * rexp (-a * ‖y‖ ^ 2) + 2 * ∑ k, pd (unit k) (solidHarmonic l m) y * pd (unit k) (fun x => rexp (-a * ‖x‖ ^ 2)) y + solidHarmonic l m y * lap (fun x => rexp (-a * ‖x‖ ^ 2)) y) / 2 = …
  have e := pd_solidHarmonic hm y
  --> e : ∑ k, y.ofLp k * pd (unit k) (solidHarmonic l m) y = ↑l * solidHarmonic l m y
  simp only [lap, p, q, Fin.sum_univ_three] at e ⊢; generalize exp _ = E
  --> e : y.ofLp 0 * pd (unit 0) (solidHarmonic l m) y + y.ofLp 1 * pd (unit 1) (solidHarmonic l m) y + y.ofLp 2 * pd (unit 2) (solidHarmonic l m) y = ↑l * solidHarmonic l m y
  --> E : ℝ  ⊢ (long)
  rw [EuclideanSpace.real_norm_sq_eq, Fin.sum_univ_three]
  linear_combination 2 * a * E * e
end LB
end
end

-- Module Tail
def Tail.Facts : Prop :=
  (∀ «o» : ℕ, «o» < (Numerics.«ntail») → (((Numerics.«ex» «o» (0 : ℕ)) = (0 : ℝ)) ∧ (((Numerics.«eo» «o» (Numerics.«eN»)) ≤ ((0.49 : ℝ) * (Numerics.«kap»))) ∧ (((Numerics.«en» «o» (4 : ℕ)) = (0 : ℕ)) ∧ ((∀ «m» : ℕ, «m» < (Numerics.«gl» (Numerics.«eO» «o»)) → ((0 : ℝ) ≤ … (the rest restates the numerics in Lean)
section
noncomputable section
open MeasureTheory Finset QM Numerics
namespace LB
open Real
set_option maxHeartbeats 400000

def Af (o l : ℕ) (p q : ℕ → ℝ) : ℝ := ∑ i ∈ range eN, ((p (i + 1) - p i) * (q (i + 1) - q i) / (2 * ed o i) + eM o l i * ((p (i + 1) + p i) * (q (i + 1) + q i)))
theorem Af_ev (o l t) {p : ℕ → ℝ} (h : p 0 = 0) : ∑ i ∈ range eN, ea o l t i * p (i + 1) = Af o l p (ev o l t) := by
  simp only [ea, add_mul, ite_mul, zero_mul]
  --> ⊢ ∑ i ∈ range eN, (eb o l t i 1 * p (i + 1) + if i + 1 < eN then eb o l t (i + 1) (-1) * p (i + 1) else 0) = Af o l p (ev o l t)
  rw [sum_add_distrib, shift_sum _ (fun i => eb o l t i (-1) * p i) (by simp [h]), ← sum_add_distrib]
  --> ⊢ ∑ x ∈ range eN, (eb o l t x 1 * p (x + 1) + eb o l t x (-1) * p x) = Af o l p (ev o l t)
  exact sum_congr rfl fun i _ => by unfold eb; /-> i : ℕ;  x✝ : i ∈ range eN  ⊢ (1 * (ev o l t (i + 1) - ev o l t i) / (2 * ed o i) + eM o l i * (ev o l t (i + 1) + ev o l t i)) * p (i + 1) + (-1 * (ev o l t (i + 1) - ev o l t i) / (2 * ed o i) + eM o l i * (ev o l t (i + 1) + ev o l t i)) * p i = (p (i + 1) - p i) * (ev o l t (i + 1) - ev o l t i) / (2 * ed o i) + eM o l i * ((p (i + 1) + p i) * (ev o l t (i + 1) + ev o l t i)) -/ ring
theorem Af_symm (o l p q) : Af o l p q = Af o l q p := sum_congr rfl fun _ _ => by ring
theorem Af_lin (o l p n) (z : ℕ → ℝ) (v : ℕ → ℕ → ℝ) : Af o l p (fun i => ∑ t ∈ range n, z t * v t i) = ∑ t ∈ range n, z t * Af o l p (v t) := by
  induction n with
  --> ⊢ (Af o l p fun i => ∑ t ∈ range 0, z t * v t i) = ∑ t ∈ range 0, z t * Af o l p (v t)
  | zero => simp [Af]
  --> h : (Af o l p fun i => ∑ t ∈ range n, z t * v t i) = ∑ t ∈ range n, z t * Af o l p (v t)
  --> ⊢ (Af o l p fun i => ∑ t ∈ range (n + 1), z t * v t i) = ∑ t ∈ range (n + 1), z t * Af o l p (v t)
  | succ n h => simp only [sum_range_succ, ← h]; unfold Af; rw [mul_sum, ← sum_add_distrib]; exact sum_congr rfl fun _ _ => by ring
theorem gram_sq (n m : ℕ) (a : ℕ → ℕ → ℝ) (c : ℕ → ℝ) : ∑ i ∈ range n, ∑ j ∈ range n, c i * (∑ t ∈ range m, a t i * a t j) * c j = ∑ t ∈ range m, (∑ i ∈ range n, a t i * c i) ^ 2 := by
  simp only [sq, sum_mul_sum]; simp only [mul_sum, sum_mul]; symm; rw [sum_comm]; refine sum_congr rfl fun i _ => ?_
  rw [sum_comm]; exact sum_congr rfl fun _ _ => sum_congr rfl fun _ _ => by ring
def vR (o l t : ℕ) := lc (en o l) (eT o l t) fun j => rg l (sa (es o l j))
def vQ (o l t : ℕ) := lc (en o l) (eT o l t) fun j => rq l (sa (es o l j))
theorem v_rd (o l t) : Rd (vR o l t) (vQ o l t) := Rd.sum (fun _ => rg_rd l (sa_pos _)) _ _
theorem eS_eq (l : ℕ) {a b : ℝ} (ha : 0 < a) (hb : 0 < b) : Be kap l (rg l a) (rq l a) (rg l b) (rq l b) = eS l a b := by
  have p := add_pos ha hb
  --> p : 0 < a + b
  have m l : mom l (a + b) = ∫ r in Set.Ioi 0, rg (2 * l) (a + b) r := (rg_int p l).symm
  rw [(rg_rd l ha).green _ _ hb, eS, m, m, ← integral_const_mul, ← integral_const_mul,
    ← integral_sub ((rg_t _ p).integrable.const_mul _).integrableOn ((rg_t _ p).integrable.const_mul _).integrableOn]
  --> ⊢ ∫ (r : ℝ) in Set.Ioi 0, r ^ 2 * ((kap + b * (2 * ↑l + 3) - 2 * b ^ 2 * r ^ 2) * rg l b r * rg l a r) = ∫ (a_1 : ℝ) in Set.Ioi 0, (kap + b * (2 * ↑l + 3)) * rg (2 * (l + 1)) (a + b) a_1 - 2 * b ^ 2 * rg (2 * (l + 2)) (a + b) a_1
  congr 1; ext r; unfold rg; rw [show -(a + b) * r ^ 2 = -a * r ^ 2 + -b * r ^ 2 by ring, exp_add]; /-> r : ℝ  ⊢ r ^ 2 * (… * (r ^ l * rexp (-b * r ^ 2)) * (r ^ l * rexp (-a * r ^ 2))) = (kap + b * (2 * ↑l + 3)) * (r ^ (2 * (l + 1)) * (rexp (-a * r ^ 2) * rexp (-b * r ^ 2))) - 2 * b ^ 2 * (r ^ (2 * (l + 2)) * (rexp (-a * r ^ 2) * rexp (-b * r ^ 2))) -/ ring
variable (F : Rad.Facts) (T : Tail.Facts) {o l : ℕ} (ho : o < ntail) {R Q : ℝ → ℝ}
include T ho
theorem split_int {g : ℝ → ℝ} (h : Integrable g) : ∫ r in Set.Ioi 0, g r = (∑ i ∈ range eN, ∫ r in ex o i..ex o (i + 1), g r) + ∫ r in Set.Ioi (ex o eN), g r := by
  rw [intervalIntegral.sum_integral_adjacent_intervals fun _ _ => h.intervalIntegrable, (T.1 o ho).1,
    intervalIntegral.integral_interval_add_Ioi h.integrableOn h.integrableOn]
include F
theorem Af_le (l : ℕ) (h : Rd R Q) : Af o l (fun i => ex o i * R (ex o i)) (fun i => ex o i * R (ex o i)) +
    kap * ∫ r in Set.Ioi (ex o eN), (r * R r) ^ 2 ≤ Be kap l R Q R Q := by
  obtain ⟨-, -, -, -, x0, hd⟩ := T.1 o ho
  --> x0 : ∀ i < eN + 1, 0 ≤ ex o i
  --> hd : ∀ i < eN, 0 < ed o i ∧ (ew o i * ed o i) ^ 2 ≤ 3e-2 * (ew o i - eo o i)
  have t := h.t h kap l; have k := F.1.1; have := h.1
  --> t : Trial fun r => de kap l R Q R Q r;  k : 0 < kap;  this : Trial R
  rw [Be, split_int T ho t.integrable, ← integral_const_mul]
  --> ⊢ … + ∫ (a : ℝ) in Set.Ioi (ex o eN), kap * (a * R a) ^ 2 ≤ (∑ i ∈ range eN, ∫ (r : ℝ) in ex o i..ex o (i + 1), de kap l R Q R Q r) + ∫ (r : ℝ) in Set.Ioi (ex o eN), de kap l R Q R Q r
  refine add_le_add (sum_le_sum fun i hi => ?_) (integral_mono (Integrable.integrableOn (by fun_prop)) t.integrable.integrableOn fun r => ?_)
  --> i : ℕ;  hi : i ∈ range eN
  --> ⊢ ((fun i => ex o i * R (ex o i)) (i + 1) - (fun i => ex o i * R (ex o i)) i) * ((fun i => ex o i * R (ex o i)) (i + 1) - (fun i => ex o i * R (ex o i)) i) / (2 * ed o i) + eM o l i * (((fun i => ex o i * R (ex o i)) (i + 1) + (fun i => ex o i * R (ex o i)) i) * ((fun i => ex o i * R (ex o i)) (i + 1) + (fun i => ex o i * R (ex o i)) i)) ≤ …
  · have hi := mem_range.1 hi
    --> hi : i < eN
    refine cell_lo (q := Numerics.eq o l i) (sub_pos.1 (hd i hi).1) (by unfold Numerics.eq; positivity) h.3 t.continuous fun r a b => ?_
    --> r : ℝ;  a : ex o i < r;  b : r < ex o (i + 1)
    --> ⊢ Q r ^ 2 / 2 + eq o l i * (r * R r) ^ 2 ≤ de kap l R Q R Q r
    have r0 := (x0 i (by omega)).trans_lt a
    --> r0 : 0 < r
    have : r ^ 2 / ex o (i + 1) ^ 2 ≤ 1 := div_le_one_of_le₀ (by gcongr) (sq_nonneg _)
    have := mul_le_mul_of_nonneg_left this (by positivity : 0 ≤ (l : ℝ) * (l + 1) / 2 * R r ^ 2)
    --> this : ↑l * (↑l + 1) / 2 * R r ^ 2 * (r ^ 2 / ex o (i + 1) ^ 2) ≤ ↑l * (↑l + 1) / 2 * R r ^ 2 * 1
    unfold de Numerics.eq; /-> ⊢ Q r ^ 2 / 2 + (kap + ↑l * (↑l + 1) / 2 / ex o (i + 1) ^ 2) * (r * R r) ^ 2 ≤ 1 / 2 * (Q r * Q r) + (↑l * (↑l + 1) / 2 + kap * r ^ 2) * (R r * R r) -/ linear_combination this
  --> r : ℝ  ⊢ kap * (r * R r) ^ 2 ≤ de kap l R Q R Q r
  · have : 0 ≤ (l : ℝ) * (l + 1) / 2 * R r ^ 2 + Q r ^ 2 / 2 := by positivity
    simp only [de]; /-> ⊢ kap * (r * R r) ^ 2 ≤ 1 / 2 * (Q r * Q r) + (↑l * (↑l + 1) / 2 + kap * r ^ 2) * (R r * R r) -/ linarith
theorem tail_rad (hl : l < 5) (hR : Test R) : -∑ t ∈ range (en o l), 2 * Be kap l R (fun r => R r + r * deriv R r) (vR o l t) (vQ o l t) ^ 2 ≤
    radialEnergy (fun _ => 1) (fun r => kap - gs (eO o) r) l R := by
  obtain ⟨z0, out, -, c0, x0, hd⟩ := T.1 o ho
  --> z0 : ex o 0 = 0;  out : eo o eN ≤ 0.49 * kap;  c0 : ∀ m < gl (eO o), 0 ≤ gc (eO o) m
  --> x0 : ∀ i < eN + 1, 0 ≤ ex o i
  --> hd : ∀ i < eN, 0 < ed o i ∧ (ew o i * ed o i) ^ 2 ≤ 3e-2 * (ew o i - eo o i)
  obtain ⟨P1, P2⟩ := T.2.1 o ho l hl
  --> P1 : psd (en o l) fun t u => (if t = u then 0.25 else 0) - ∑ k ∈ range (en o l), eT o l u k * ∑ j ∈ range (en o l), eT o l t j * eS l (sa (es o l j)) (sa (es o l k)) + ∑ i ∈ range eN, ea o l t i * ev o l u (i + 1)
  --> P2 : psd eN fun i j => ((if i = j then eD o l i + if i + 1 < eN then eD o l (i + 1) else 0 else 0) + if i + 1 = j then 1.97 * (eM o l j - 1 / (2 * ed o j)) else 0) + 0.985 * ∑ t ∈ range (en o l), ea o l t i * ea o l t j
  have cO : Continuous (gs (eO o)) := by unfold gs; /-> ⊢ Continuous fun r => ∑ m ∈ range (gl (eO o)), gc (eO o) m * rexp (-ga (eO o) m * r ^ 2) -/ fun_prop
  have h := rd_test hR; have k := F.1.1; have cR := hR.continuous; have tR := h.1
  --> h : Rd R fun r => R r + r * deriv R r;  k : 0 < kap;  cR : Continuous R;  tR : Trial R
  rw [rad_eq hR _ _ cO]; generalize (fun r => R r + r * deriv R r) = Q at *
  --> Q : ℝ → ℝ;  h : Rd R Q
  --> ⊢ -∑ t ∈ range (en o l), 2 * Be kap l R Q (vR o l t) (vQ o l t) ^ 2 ≤ ∫ (r : ℝ) in Set.Ioi 0, de kap l R Q R Q r - gs (eO o) r * (r * R r) ^ 2
  have t := h.t h kap l
  --> t : Trial fun r => de kap l R Q R Q r
  set p := fun i => ex o i * R (ex o i) with hp
  have p0 : p 0 = 0 := by simp [p, z0]
  have mono i (hi : i < eN + 1) r (hr : ex o i < r) : gs (eO o) r ≤ eo o i := sum_le_sum fun m hm => by
    --> i : ℕ;  hi : i < eN + 1;  r : ℝ;  hr : ex o i < r;  m : ℕ;  hm : m ∈ range (gl (eO o))
    --> ⊢ gc (eO o) m * rexp (-ga (eO o) m * r ^ 2) ≤ gc (eO o) m * rexp (-ga (eO o) m * ex o i ^ 2)
    have := c0 m (mem_range.1 hm); have := x0 i hi; have := ga_nonneg (eO o) m; simp only [neg_mul]; /-> this✝¹ : 0 ≤ gc (eO o) m;  this✝ : 0 ≤ ex o i;  this : 0 ≤ ga (eO o) m  ⊢ gc (eO o) m * rexp (-(ga (eO o) m * r ^ 2)) ≤ gc (eO o) m * rexp (-(ga (eO o) m * ex o i ^ 2)) -/ gcongr
  have iO : Integrable fun r => gs (eO o) r * (r * R r) ^ 2 := Continuous.integrable_of_hasCompactSupport (by fun_prop)
    (hR.compact.mono fun r hr e => hr (by simp [e]))
  have ig : Integrable fun r => 0.015 * de kap l R Q R Q r - gs (eO o) r * (r * R r) ^ 2 := (t.integrable.const_mul _).sub iO
  have U : (∑ i ∈ range eN, -(ew o i * ed o i / 2 * (p (i + 1) ^ 2 + p i ^ 2))) + ∫ r in Set.Ioi (ex o eN), -(0.49 * kap) * (r * R r) ^ 2 ≤
      ∫ r in Set.Ioi 0, 0.015 * de kap l R Q R Q r - gs (eO o) r * (r * R r) ^ 2 := by
    have n r : 0 ≤ (l * (l + 1) / 2 + kap * r ^ 2) * R r ^ 2 := by positivity
    rw [split_int T ho ig]
    --> ⊢ … ≤ (∑ i ∈ range eN, ∫ (r : ℝ) in ex o i..ex o (i + 1), …) + ∫ (r : ℝ) in Set.Ioi (ex o eN), 15e-3 * de kap l R Q R Q r - gs (eO o) r * (r * R r) ^ 2
    refine add_le_add (sum_le_sum fun i hi => ?_) (setIntegral_mono_on (Integrable.integrableOn (by fun_prop)) ig.integrableOn measurableSet_Ioi fun r hr => ?_)
    --> i : ℕ;  hi : i ∈ range eN
    --> ⊢ -(ew o i * ed o i / 2 * (p (i + 1) ^ 2 + p i ^ 2)) ≤ ∫ (r : ℝ) in ex o i..ex o (i + 1), 15e-3 * de kap l R Q R Q r - gs (eO o) r * (r * R r) ^ 2
    · have hi := mem_range.1 hi; have := t.continuous
      --> hi : i < eN;  this : Continuous fun r => de kap l R Q R Q r
      refine cell_hi (sub_pos.1 (hd i hi).1) (hd i hi).2 h.3 (by fun_prop) fun r a _ => ?_
      --> r : ℝ;  a : ex o i < r;  x✝ : r < ex o (i + 1)
      --> ⊢ 75e-4 * Q r ^ 2 - eo o i * (r * R r) ^ 2 ≤ 15e-3 * de kap l R Q R Q r - gs (eO o) r * (r * R r) ^ 2
      have := mul_le_mul_of_nonneg_right (mono i (by omega) r a) (sq_nonneg (r * R r))
      --> this : gs (eO o) r * (r * R r) ^ 2 ≤ eo o i * (r * R r) ^ 2
      unfold de; /-> ⊢ … ≤ 15e-3 * (1 / 2 * (Q r * Q r) + (↑l * (↑l + 1) / 2 + kap * r ^ 2) * (R r * R r)) - gs (eO o) r * (r * R r) ^ 2 -/ linarith only [this, n r]
    --> r : ℝ;  hr : r ∈ Set.Ioi (ex o eN)
    --> ⊢ -(0.49 * kap) * (r * R r) ^ 2 ≤ 15e-3 * de kap l R Q R Q r - gs (eO o) r * (r * R r) ^ 2
    · have := mul_le_mul_of_nonneg_right ((mono _ (by omega) r hr).trans out) (sq_nonneg (r * R r))
      --> this : gs (eO o) r * (r * R r) ^ 2 ≤ 0.49 * kap * (r * R r) ^ 2
      unfold de; /-> ⊢ -(0.49 * kap) * (r * R r) ^ 2 ≤ 15e-3 * (1 / 2 * (Q r * Q r) + (↑l * (↑l + 1) / 2 + kap * r ^ 2) * (R r * R r)) - gs (eO o) r * (r * R r) ^ 2 -/ linarith only [this, n r, sq_nonneg (Q r)]
  rw [integral_sub (t.integrable.const_mul _).integrableOn iO.integrableOn, integral_const_mul, integral_const_mul] at U
  --> U : … + -(0.49 * kap) * ∫ (a : ℝ) in Set.Ioi (ex o eN), (a * R a) ^ 2 ≤ (15e-3 * ∫ (a : ℝ) in Set.Ioi 0, de kap l R Q R Q a) - ∫ (a : ℝ) in Set.Ioi 0, gs (eO o) a * (a * R a) ^ 2
  rw [integral_sub t.integrable.integrableOn iO.integrableOn]
  --> ⊢ … ≤ (∫ (a : ℝ) in Set.Ioi 0, de kap l R Q R Q a) - ∫ (a : ℝ) in Set.Ioi 0, gs (eO o) a * (a * R a) ^ 2
  obtain ⟨z, hz⟩ : ∃ z : ℕ → ℝ, ∀ t, Af o l p (ev o l t) = z t := ⟨_, fun _ => rfl⟩
  have D : 0 ≤ 0.985 * Af o l p p + (∑ i ∈ range eN, -(ew o i * ed o i / 2 * (p (i + 1) ^ 2 + p i ^ 2))) + 0.985 * ∑ t ∈ range (en o l), z t ^ 2 := by
    refine (P2 fun i => p (i + 1)).trans_eq ?_
    --> ⊢ ∑ i ∈ range eN, ∑ j ∈ range eN, p (i + 1) * (fun i j => ((if i = j then eD o l i + if i + 1 < eN then eD o l (i + 1) else 0 else 0) + if i + 1 = j then 1.97 * (eM o l j - 1 / (2 * ed o j)) else 0) + 0.985 * ∑ t ∈ range (en o l), ea o l t i * ea o l t j) i j * p (j + 1) = …
    have r (a b c d e : ℝ) : a * (b + c + 0.985 * d) * e = a * b * e + a * c * e + 0.985 * (a * d * e) := by ring
    simp only [r, sum_add_distrib, ← mul_sum _ _ (0.985 : ℝ), gram_sq, Af_ev _ _ _ p0, hz]; congr 1
    --> ⊢ ∑ x ∈ range eN, ∑ x_1 ∈ range eN, (p (x + 1) * if x = x_1 then eD o l x + if x + 1 < eN then eD o l (x + 1) else 0 else 0) * p (x_1 + 1) + ∑ x ∈ range eN, ∑ x_1 ∈ range eN, (p (x + 1) * if x + 1 = x_1 then 1.97 * (eM o l x_1 - 1 / (2 * ed o x_1)) else 0) * p (x_1 + 1) = …
    have := shift_sum eN (fun i => eD o l i * p i ^ 2 + 1.97 * (eM o l i - 1 / (2 * ed o i)) * p i * p (i + 1)) (by simp [p0])
    --> this : (∑ i ∈ range eN, if i + 1 < eN then eD o l (i + 1) * p (i + 1) ^ 2 + 1.97 * (eM o l (i + 1) - 1 / (2 * ed o (i + 1))) * p (i + 1) * p (i + 1 + 1) else 0) = ∑ i ∈ range eN, (eD o l i * p i ^ 2 + 1.97 * (eM o l i - 1 / (2 * ed o i)) * p i * p (i + 1))
    have hh {a b c d : ℝ} (e : c = d) (f : a + d = b + c) : a = b := by linarith only [e, f]
    refine hh this ?_
    --> ⊢ … + ∑ i ∈ range eN, (eD o l i * p i ^ 2 + 1.97 * (eM o l i - 1 / (2 * ed o i)) * p i * p (i + 1)) = … + ∑ i ∈ range eN, if i + 1 < eN then eD o l (i + 1) * p (i + 1) ^ 2 + 1.97 * (eM o l (i + 1) - 1 / (2 * ed o (i + 1))) * p (i + 1) * p (i + 1 + 1) else 0
    simp only [mul_ite, ite_mul, mul_zero, zero_mul, sum_ite_eq]
    --> ⊢ ((∑ x ∈ range eN, if x ∈ range eN then p (x + 1) * (eD o l x + …) * p (x + 1) else 0) + ∑ x ∈ range eN, if x + 1 ∈ range eN then p (x + 1) * (1.97 * (eM o l (x + 1) - 1 / (2 * ed o (x + 1)))) * p (x + 1 + 1) else 0) + … = …
    simp only [Af, mul_sum, ← sum_add_distrib]; refine sum_congr rfl fun i hi => ?_
    --> i : ℕ;  hi : i ∈ range eN  ⊢ (long)
    rw [if_pos hi]; simp only [mem_range]; split_ifs <;> (unfold eD; ring)
  have v := Rd.sum (v_rd o l) (en o l) z
  --> v : Rd (lc (en o l) z (vR o l)) (lc (en o l) z (vQ o l))
  have e : (fun i => ex o i * lc (en o l) z (vR o l) (ex o i)) = fun i => ∑ t ∈ range (en o l), z t * ev o l t i := by
    ext i; rw [lc, mul_sum]; /-> i : ℕ  ⊢ ∑ i_1 ∈ range (en o l), ex o i * (z i_1 * vR o l i_1 (ex o i)) = ∑ t ∈ range (en o l), z t * ev o l t i -/ exact sum_congr rfl fun _ _ => mul_left_comm _ _ _
  have A1 := Af_le F T ho l v; have A2 := Af_le F T ho l (h.add v)
  --> A1 : (Af o l (fun i => ex o i * lc (en o l) z (vR o l) (ex o i)) fun i => ex o i * lc (en o l) z (vR o l) (ex o i)) + kap * ∫ (r : ℝ) in Set.Ioi (ex o eN), (r * lc (en o l) z (vR o l) r) ^ 2 ≤ Be kap l (lc (en o l) z (vR o l)) (lc (en o l) z (vQ o l)) (lc (en o l) z (vR o l)) (lc (en o l) z (vQ o l))
  --> A2 : (Af o l (fun i => ex o i * (R (ex o i) + lc (en o l) z (vR o l) (ex o i))) fun i => ex o i * (R (ex o i) + lc (en o l) z (vR o l) (ex o i))) + kap * ∫ (r : ℝ) in Set.Ioi (ex o eN), (r * (R r + lc (en o l) z (vR o l) r)) ^ 2 ≤ Be kap l (fun r => R r + lc (en o l) z (vR o l) r) (fun r => Q r + lc (en o l) z (vQ o l) r) (fun r => R r + lc (en o l) z (vR o l) r) fun r => Q r + lc (en o l) z (vQ o l) r
  have s (q : ℕ → ℝ) : Af o l (fun i => p i + q i) (fun i => p i + q i) = Af o l p p + 2 * Af o l p q + Af o l q q := by
    simp only [Af, mul_sum, ← sum_add_distrib]; exact sum_congr rfl fun _ _ => by ring
  simp only [mul_add (ex o _)] at A2
  --> A2 : (Af o l (fun i => ex o i * R (ex o i) + ex o i * lc (en o l) z (vR o l) (ex o i)) fun i => ex o i * R (ex o i) + ex o i * lc (en o l) z (vR o l) (ex o i)) + … ≤ …
  rw [s, e, h.sq v, h.lin (v_rd o l), Af_lin o l p] at A2; rw [e] at A1
  --> A1 : (Af o l (fun i => ∑ t ∈ range (en o l), z t * ev o l t i) fun i => ∑ t ∈ range (en o l), z t * ev o l t i) + … ≤ …
  --> A2 : (Af o l p p + 2 * ∑ t ∈ range (en o l), z t * Af o l p (ev o l t) + Af o l (fun i => ∑ t ∈ range (en o l), z t * ev o l t i) fun i => ∑ t ∈ range (en o l), z t * ev o l t i) + … ≤ Be kap l R Q R Q + 2 * ∑ j ∈ range (en o l), z j * Be kap l R Q (vR o l j) (vQ o l j) + Be kap l (lc (en o l) z (vR o l)) (lc (en o l) z (vQ o l)) (lc (en o l) z (vR o l)) (lc (en o l) z (vQ o l))
  have S : 0 ≤ 0.25 * ∑ t ∈ range (en o l), z t ^ 2 - Be kap l (lc (en o l) z (vR o l)) (lc (en o l) z (vQ o l)) (lc (en o l) z (vR o l)) (lc (en o l) z (vQ o l)) +
      Af o l (fun i => ∑ t ∈ range (en o l), z t * ev o l t i) (fun i => ∑ t ∈ range (en o l), z t * ev o l t i) := by
    refine (P1 z).trans_eq ?_
    --> ⊢ ∑ i ∈ range (en o l), ∑ j ∈ range (en o l), z i * (fun t u => (if t = u then 0.25 else 0) - ∑ k ∈ range (en o l), eT o l u k * ∑ j ∈ range (en o l), eT o l t j * eS l (sa (es o l j)) (sa (es o l k)) + ∑ i ∈ range eN, ea o l t i * ev o l u (i + 1)) i j * z j = …
    rw [v.lin (v_rd o l), Af_lin, mul_sum, ← sum_sub_distrib, ← sum_add_distrib]; refine sum_congr rfl fun t ht => ?_
    --> t : ℕ;  ht : t ∈ range (en o l)
    --> ⊢ ∑ j ∈ range (en o l), z t * … t j * z j = 0.25 * z t ^ 2 - z t * Be kap l (lc (en o l) z (vR o l)) (lc (en o l) z (vQ o l)) (vR o l t) (vQ o l t) + z t * Af o l … (ev o l t)
    rw [Be_symm, Af_symm, (v_rd o l t).lin (v_rd o l), Af_lin, mul_sum, mul_sum,
      show 0.25 * z t ^ 2 = ∑ u ∈ range (en o l), z t * (if t = u then 0.25 else 0) * z u by simp only [mul_ite, ite_mul, mul_zero, zero_mul, sum_ite_eq, if_pos ht]; /-> ⊢ 0.25 * z t ^ 2 = z t * 0.25 * z t -/ ring,
      ← sum_sub_distrib, ← sum_add_distrib]
    --> ⊢ … = ∑ x ∈ range (en o l), ((z t * if t = x then 0.25 else 0) * z x - z t * (z x * Be kap l (vR o l t) (vQ o l t) (vR o l x) (vQ o l x)) + z t * (z x * Af o l (ev o l t) (ev o l x)))
    refine sum_congr rfl fun u _ => ?_
    --> u : ℕ;  x✝ : u ∈ range (en o l)
    --> ⊢ z t * … t u * z u = (z t * if t = u then 0.25 else 0) * z u - z t * (z u * Be kap l (vR o l t) (vQ o l t) (vR o l u) (vQ o l u)) + z t * (z u * Af o l (ev o l t) (ev o l u))
    have g j := rg_rd l (sa_pos (es o l j))
    --> g : ∀ (j : ℕ), Rd (rg l (sa (es o l j))) (rq l (sa (es o l j)))
    have : Be kap l (vR o l t) (vQ o l t) (vR o l u) (vQ o l u) = ∑ k ∈ range (en o l), eT o l u k * ∑ j ∈ range (en o l), eT o l t j * eS l (sa (es o l j)) (sa (es o l k)) := by
      refine ((v_rd o l t).lin g _ _ _ _).trans (sum_congr rfl fun k _ => ?_)
      --> k : ℕ;  x✝ : k ∈ range (en o l)
      --> ⊢ eT o l u k * Be kap l (vR o l t) (vQ o l t) (rg l (sa (es o l k))) (rq l (sa (es o l k))) = …
      rw [Be_symm, vR, vQ, (g k).lin g]; congr 2; ext j; /-> j : ℕ  ⊢ eT o l t j * Be kap l (rg l (sa (es o l k))) (rq l (sa (es o l k))) (rg l (sa (es o l j))) (rq l (sa (es o l j))) = … -/ rw [Be_symm, eS_eq _ (sa_pos _) (sa_pos _)]
    dsimp only; rw [this, Af_ev o l t (p := ev o l u) (by simp [ev, z0]), Af_symm]; /-> ⊢ z t * (… + Af o l (ev o l t) (ev o l u)) * z u = … - z t * (z u * ∑ k ∈ range (en o l), eT o l u k * ∑ j ∈ range (en o l), eT o l t j * eS l (sa (es o l j)) (sa (es o l k))) + … -/ ring
  have tv := v.1; generalize lc (en o l) z (vR o l) = V at *
  --> V : ℝ → ℝ;  v : Rd V (lc (en o l) z (vQ o l))
  --> e : (fun i => ex o i * V (ex o i)) = fun i => ∑ t ∈ range (en o l), z t * ev o l t i
  --> A1 : … + kap * ∫ (r : ℝ) in Set.Ioi (ex o eN), (r * V r) ^ 2 ≤ Be kap l V (lc (en o l) z (vQ o l)) V (lc (en o l) z (vQ o l))
  --> A2 : … + kap * ∫ (r : ℝ) in Set.Ioi (ex o eN), (r * (R r + V r)) ^ 2 ≤ … + Be kap l V (lc (en o l) z (vQ o l)) V (lc (en o l) z (vQ o l))
  --> S : 0 ≤ … - Be kap l V (lc (en o l) z (vQ o l)) V (lc (en o l) z (vQ o l)) + …;  tv : Trial V
  have O : ∫ r in Set.Ioi (ex o eN), (r * R r) ^ 2 ≤ 2 * ((∫ r in Set.Ioi (ex o eN), (r * (R r + V r)) ^ 2) + ∫ r in Set.Ioi (ex o eN), (r * V r) ^ 2) := by
    rw [← integral_add (Integrable.integrableOn (by fun_prop)) (Integrable.integrableOn (by fun_prop)), ← integral_const_mul]
    --> ⊢ … ≤ ∫ (a : ℝ) in Set.Ioi (ex o eN), 2 * ((a * (R a + V a)) ^ 2 + (a * V a) ^ 2)
    exact integral_mono (Integrable.integrableOn (by fun_prop)) (Integrable.integrableOn (by fun_prop)) fun r => by linarith only [sq_nonneg (r * (R r + 2 * V r))]
  have O := mul_le_mul_of_nonneg_left O k.le
  --> O : kap * … ≤ kap * (2 * …)
  have C : 2 * ∑ t ∈ range (en o l), z t * Be kap l R Q (vR o l t) (vQ o l t) ≤ 0.5 * ∑ t ∈ range (en o l), z t ^ 2 + ∑ t ∈ range (en o l), 2 * Be kap l R Q (vR o l t) (vQ o l t) ^ 2 := by
    simp only [mul_sum, ← sum_add_distrib]; /-> ⊢ ∑ i ∈ range (en o l), 2 * (z i * Be kap l R Q (vR o l i) (vQ o l i)) ≤ ∑ x ∈ range (en o l), (0.5 * z x ^ 2 + 2 * Be kap l R Q (vR o l x) (vQ o l x) ^ 2) -/ exact sum_le_sum fun t _ => by linarith only [sq_nonneg (z t - 2 * Be kap l R Q (vR o l t) (vQ o l t))]
  have N : 0 ≤ ∑ t ∈ range (en o l), 2 * Be kap l R Q (vR o l t) (vQ o l t) ^ 2 := by positivity
  have N' : 0 ≤ kap * ∫ r in Set.Ioi (ex o eN), (r * R r) ^ 2 := by positivity
  simp only [hz, ← sq] at A2
  --> A2 : (Af o l p p + 2 * ∑ x ∈ range (en o l), z x ^ 2 + …) + … ≤ …
  have b : Be kap l R Q R Q = ∫ r in Set.Ioi 0, de kap l R Q R Q r := rfl
  linarith only [U, D, A1, A2, S, O, C, N, N', b]
open HermiteGaussian in
theorem tail (G : ℕ) {χ : Space → ℝ} (hχ : Trial χ) (h : ∀ i, nF ≤ i → i < n2 + nH → ∫ x, ep G i x * χ x = 0) :
    0 ≤ form₁ (fun x => kap - GS (eO o) (pos G (eA o)) x) χ χ := by
  set P := pos G (eA o)
  --> ⊢ 0 ≤ form₁ (fun x => kap - GS (eO o) P x) χ χ
  have O (l : ℕ) (hl : l < 4) m (hm : m ∈ Icc (-l : ℤ) l) j (hj : j ∈ range (en o l)) :
      Or kap χ fun x => solidHarmonic l m (x - P) * exp (-sa (es o l j) * ‖x - P‖ ^ 2) := by
    obtain ⟨s, e⟩ := T.2.2.1 o ho l hl j (mem_range.1 hj)
    --> s : ss (es o l j) = eA o
    --> e : ∀ a < 4, ∀ b < 4, ∀ c < 4, l < a + b + c ∨ sok (es o l j) a b c (sidx (es o l j) a b c) = 1
    have := or_hom (k := kap) (l := l) hχ (sa_pos (es o l j)) P (fun a b c H => by
      --> a b c : ℕ;  H : a + b + c ≤ l
      --> ⊢ Or kap χ fun x => D a (sa (es o l j)) (P.ofLp 0 - x.ofLp 0) * D b (sa (es o l j)) (P.ofLp 1 - x.ofLp 1) * D c (sa (es o l j)) (P.ofLp 2 - x.ofLp 2)
      have := (e a (by omega) b (by omega) c (by omega)).resolve_left (by omega)
      --> this : sok (es o l j) a b c (sidx (es o l j) a b c) = 1
      generalize sidx _ a b c = i at this
      --> i : ℕ;  this : sok (es o l j) a b c i = 1
      unfold sok at this; split_ifs at this with q
      --> q : nF ≤ i ∧ i < n2 + nH ∧ ps i = es o l j ∧ pl i 0 = a ∧ pl i 1 = b ∧ pl i 2 = c;  this : 1 = 1
      obtain ⟨q1, q2, q3, rfl, rfl, rfl⟩ := q
      --> q1 : nF ≤ i;  q2 : i < n2 + nH;  q3 : ps i = es o l j;  H : pl i 0 + pl i 1 + pl i 2 ≤ l
      --> ⊢ Or kap χ fun x => D (pl i 0) (sa (es o l j)) (P.ofLp 0 - x.ofLp 0) * D (pl i 1) (sa (es o l j)) (P.ofLp 1 - x.ofLp 1) * D (pl i 2) (sa (es o l j)) (P.ofLp 2 - x.ofLp 2)
      have L : Lop kap (gp G i 0) = ep G i := by ext x; /-> x : Space  ⊢ Lop kap (gp G i 0) x = ep G i x -/ rw [ep, if_neg (by omega), Lop, gp_lap]
      have : Or kap χ (gp G i 0) := ⟨by unfold gp; fun_prop, L ▸ ep_trial G i, L ▸ h i q1 q2⟩
      convert this using 1; ext x; simp [gp, hermiteGauss_eq_prod, Fin.prod_univ_three, dv, q3, s, P]) l _
      ⟨contDiff_solidHarmonic l m, solidHarmonic_smul hm⟩ 0 0 0 le_rfl
    --> this : Or kap χ fun x => solidHarmonic l m (x - P) * (D 0 (sa (es o l j)) (P.ofLp 0 - x.ofLp 0) * D 0 (sa (es o l j)) (P.ofLp 1 - x.ofLp 1) * D 0 (sa (es o l j)) (P.ofLp 2 - x.ofLp 2))
    convert this using 3 with x
    --> x : Space
    --> ⊢ rexp (-sa (es o l j) * ‖x - P‖ ^ 2) = D 0 (sa (es o l j)) (P.ofLp 0 - x.ofLp 0) * D 0 (sa (es o l j)) (P.ofLp 1 - x.ofLp 1) * D 0 (sa (es o l j)) (P.ofLp 2 - x.ofLp 2)
    simp only [D_zero, ← exp_add, EuclideanSpace.real_norm_sq_eq, Fin.sum_univ_three, PiLp.sub_apply]; congr 1; /-> ⊢ -sa (es o l j) * ((x.ofLp 0 - P.ofLp 0) ^ 2 + (x.ofLp 1 - P.ofLp 1) ^ 2 + (x.ofLp 2 - P.ofLp 2) ^ 2) = -sa (es o l j) * (P.ofLp 0 - x.ofLp 0) ^ 2 + -sa (es o l j) * (P.ofLp 1 - x.ofLp 1) ^ 2 + -sa (es o l j) * (P.ofLp 2 - x.ofLp 2) ^ 2 -/ ring
  let u (l : ℕ) (m : ℤ) (t : ℕ) (x : Space) := ∑ j ∈ range (en o l), eT o l t j * Lop kap (fun x => solidHarmonic l m (x - P) * exp (-sa (es o l j) * ‖x - P‖ ^ 2)) x
  have I (l : ℕ) (hl : l < 4) m (hm : m ∈ Icc (-l : ℤ) l) t {g : Space → ℝ} (hg : Trial g) : ∫ x, u l m t x * g x =
      ∑ j ∈ range (en o l), eT o l t j * ∫ x, Lop kap (fun x => solidHarmonic l m (x - P) * exp (-sa (es o l j) * ‖x - P‖ ^ 2)) x * g x := by
    simp only [u, sum_mul, mul_assoc, ← integral_const_mul]
    --> ⊢ ∫ (x : Space), ∑ x_1 ∈ range (en o l), eT o l t x_1 * (Lop kap (fun x => solidHarmonic l m (x - P) * rexp (-sa (es o l x_1) * ‖x - P‖ ^ 2)) x * g x) = ∑ x ∈ range (en o l), ∫ (a : Space), eT o l t x * (Lop kap (fun x_1 => solidHarmonic l m (x_1 - P) * rexp (-sa (es o l x) * ‖x_1 - P‖ ^ 2)) a * g a)
    exact integral_finsetSum _ fun j hj => ((O l hl m hm j hj).t.mul_tempered hg.tempered).integrable.const_mul _
  have := hχ.le_form₁ (v := fun x => kap - GS (eO o) P x) (e := 0) (c := fun _ => 2) (s := (range 4).sigma fun l => Icc (-l : ℤ) l ×ˢ range (en o l))
    (u := fun a => u a.1 a.2.1 a.2.2) (by fun_prop) (fun a ha => ?_) fun g hg => ?_
  --> this : (0 * ∫ (x : Space), χ x ^ 2) - ∑ a ∈ (range 4).sigma fun l => Icc (-↑l) ↑l ×ˢ range (en o l), 2 * (∫ (x : Space), u a.fst a.snd.1 a.snd.2 x * χ x) ^ 2 ≤ form₁ (fun x => kap - GS (eO o) P x) χ χ
  · rwa [zero_mul, sum_eq_zero, sub_zero] at this
    --> this : 0 - ∑ a ∈ (range 4).sigma fun l => Icc (-↑l) ↑l ×ˢ range (en o l), 2 * (∫ (x : Space), u a.fst a.snd.1 a.snd.2 x * χ x) ^ 2 ≤ form₁ (fun x => kap - GS (eO o) P x) χ χ
    --> ⊢ ∀ x ∈ (range 4).sigma fun l => Icc (-↑l) ↑l ×ˢ range (en o l), 2 * (∫ (x_1 : Space), u x.fst x.snd.1 x.snd.2 x_1 * χ x_1) ^ 2 = 0
    intro a ha; simp only [mem_sigma, mem_product, mem_range] at ha
    --> a : (_ : ℕ) × ℤ × ℕ;  ha : a.fst < 4 ∧ a.snd.1 ∈ Icc (-↑a.fst) ↑a.fst ∧ a.snd.2 < en o a.fst
    --> ⊢ 2 * (∫ (x : Space), u a.fst a.snd.1 a.snd.2 x * χ x) ^ 2 = 0
    rw [I _ ha.1 _ ha.2.1 _ hχ, sum_eq_zero fun j hj => by rw [(O _ ha.1 _ ha.2.1 j hj).z, mul_zero]]; /-> ⊢ 2 * 0 ^ 2 = 0 -/ simp
  --> a : (_ : ℕ) × ℤ × ℕ;  ha : a ∈ (range 4).sigma fun l => Icc (-↑l) ↑l ×ˢ range (en o l)
  --> ⊢ Weight (u a.fst a.snd.1 a.snd.2)
  · simp only [mem_sigma, mem_product, mem_range] at ha
    --> ha : a.fst < 4 ∧ a.snd.1 ∈ Icc (-↑a.fst) ↑a.fst ∧ a.snd.2 < en o a.fst
    have : Trial (u a.1 a.2.1 a.2.2) := Trial.sum _ fun j hj => by
      --> j : ℕ;  hj : j ∈ range (en o a.fst)
      --> ⊢ Trial fun x => eT o a.fst a.snd.2 j * Lop kap (fun x => solidHarmonic a.fst a.snd.1 (x - P) * rexp (-sa (es o a.fst j) * ‖x - P‖ ^ 2)) x
      have := (O _ ha.1 _ ha.2.1 j hj).t; generalize Lop _ _ = f at this; /-> f : Space → ℝ;  this : Trial f  ⊢ Trial fun x => eT o a.fst a.snd.2 j * f x -/ fun_prop
    generalize u _ _ _ = f at this; /-> f : Space → ℝ;  this : Trial f  ⊢ Weight f -/ fun_prop
  --> g : Space → ℝ;  hg : Test g
  --> ⊢ (0 * ∫ (x : Space), g x ^ 2) - ∑ a ∈ (range 4).sigma fun l => Icc (-↑l) ↑l ×ˢ range (en o l), 2 * (∫ (x : Space), u a.fst a.snd.1 a.snd.2 x * g x) ^ 2 ≤ form₁ (fun x => kap - GS (eO o) P x) g g
  have cO : Continuous (gs (eO o)) := by unfold gs; fun_prop
  have := sum_radialEnergy_le (w := fun _ => 1) (v := fun r => kap - gs (eO o) r) P 4 hg (by simp) continuous_const.locallyIntegrable
    (Continuous.locallyIntegrable (by fun_prop)) (by fun_prop) (by fun_prop) fun R hR => by
      --> R : ℝ → ℝ;  hR : Test R  ⊢ 0 ≤ radialEnergy (fun x => 1) (fun r => kap - gs (eO o) r) 4 R
      simpa [(T.1 o ho).2.2.1] using tail_rad F T ho (l := 4) (by omega) hR
  --> this : ∑ l ∈ range 4, ∑ m ∈ Icc (-↑l) ↑l, radialEnergy (fun x => 1) (fun r => kap - gs (eO o) r) l (partialWave P l m g) ≤ ∫ (x : Space), 1 * (gradSq g x / 2) + (kap - gs (eO o) ‖x - P‖) * g x ^ 2
  refine le_trans ?_ (this.trans_eq (by unfold form₁ gradSq GS; /-> ⊢ ∫ (x : Space), 1 * ((∑ k, pd (unit k) g x ^ 2) / 2) + (kap - gs (eO o) ‖x - P‖) * g x ^ 2 = ∫ (x : Space), ∑ k, pd (unit k) g x * pd (unit k) g x / 2 + (fun x => kap - gs (eO o) ‖x - P‖) x * (g x * g x) -/ simp only [one_mul, sq, sum_div]))
  --> ⊢ … ≤ ∑ l ∈ range 4, ∑ m ∈ Icc (-↑l) ↑l, radialEnergy (fun x => 1) (fun r => kap - gs (eO o) r) l (partialWave P l m g)
  rw [zero_mul, zero_sub, sum_sigma, ← sum_neg_distrib]; refine sum_le_sum fun l hl => ?_
  --> l : ℕ;  hl : l ∈ range 4
  --> ⊢ -∑ s ∈ Icc (-↑l) ↑l ×ˢ range (en o l), 2 * (∫ (x : Space), u ⟨l, s⟩.fst ⟨l, s⟩.snd.1 ⟨l, s⟩.snd.2 x * g x) ^ 2 ≤ …
  rw [sum_product, ← sum_neg_distrib]; refine sum_le_sum fun m hm => ?_
  --> m : ℤ;  hm : m ∈ Icc (-↑l) ↑l
  --> ⊢ -∑ y ∈ range (en o l), 2 * (∫ (x : Space), u ⟨l, (m, y)⟩.fst ⟨l, (m, y)⟩.snd.1 ⟨l, (m, y)⟩.snd.2 x * g x) ^ 2 ≤ …
  have hl := mem_range.1 hl; have tp := test_partialWave hg P l m
  --> hl : l < 4;  tp : Test (partialWave P l m g)
  refine le_trans (le_of_eq ?_) (tail_rad F T ho (by omega) tp)
  --> ⊢ … = -∑ t ∈ range (en o l), 2 * Be kap l (partialWave P l m g) (fun r => partialWave P l m g r + r * deriv (partialWave P l m g) r) (vR o l t) (vQ o l t) ^ 2
  congr 2; ext t; congr 2
  --> t : ℕ  ⊢ ∫ (x : Space), u ⟨l, (m, t)⟩.fst ⟨l, (m, t)⟩.snd.1 ⟨l, (m, t)⟩.snd.2 x * g x = …
  rw [I l hl m hm t hg.trial, vR, vQ, (rd_test tp).lin fun j => rg_rd l (sa_pos (es o l j))]
  --> ⊢ ∑ j ∈ range (en o l), eT o l t j * ∫ (x : Space), Lop kap (fun x => solidHarmonic l m (x - P) * rexp (-sa (es o l j) * ‖x - P‖ ^ 2)) x * g x = ∑ j ∈ range (en o l), eT o l t j * Be kap l (partialWave P l m g) … (rg l (sa (es o l j))) (rq l (sa (es o l j)))
  refine sum_congr rfl fun j hj => ?_
  --> j : ℕ;  hj : j ∈ range (en o l)
  --> ⊢ eT o l t j * ∫ (x : Space), Lop kap (fun x => solidHarmonic l m (x - P) * rexp (-sa (es o l j) * ‖x - P‖ ^ 2)) x * g x = eT o l t j * Be kap l (partialWave P l m g) (fun r => partialWave P l m g r + r * deriv (partialWave P l m g) r) (rg l (sa (es o l j))) (rq l (sa (es o l j)))
  have i := ((O l hl m hm j hj).t.mul_tempered hg.tempered).integrable
  --> i : Integrable (fun x => Lop kap (fun x => solidHarmonic l m (x - P) * rexp (-sa (es o l j) * ‖x - P‖ ^ 2)) x * g x) volume
  simp only [Lop_Y hm] at i ⊢
  --> i : Integrable (fun x => timesHarmonic (fun r => (kap + sa (es o l j) * (2 * ↑l + 3) - 2 * sa (es o l j) ^ 2 * r ^ 2) * rg l (sa (es o l j)) r) l m (x - P) * g x) volume
  --> ⊢ eT o l t j * ∫ (x : Space), timesHarmonic (fun r => (kap + sa (es o l j) * (2 * ↑l + 3) - 2 * sa (es o l j) ^ 2 * r ^ 2) * rg l (sa (es o l j)) r) l m (x - P) * g x = …
  rw [integral_timesHarmonic_mul P i, (rd_test tp).green _ _ (sa_pos _)]
end LB
end
end

-- Module Row
section
noncomputable section
open MeasureTheory Finset QM Numerics
namespace LB
set_option maxHeartbeats 200000
def rf (G r t : ℕ) (x : Space) : ℝ := ∑ m ∈ range (rl t), rT r t m * ep G (rk t m) x
@[fun_prop] theorem rf_trial (G r t) : Trial fun x => rf G r t x := by unfold rf; /-> ⊢ Trial fun x => ∑ m ∈ range (rl t), rT r t m * ep G (rk t m) x -/ fun_prop
def MBG (r : ℕ) : Prop := ∀ (k v : Space → ℝ) (nx : ℕ) (X : ℕ → Space → ℝ), Weight k → Weight v → (∀ a, Rapid (X a)) →
  (∀ u, Test u → 0 ≤ q1 k v u + S2 nph (fun p q => Bs r p q * ((∫ y, rf r r p y * u y) * ∫ y, rf r r q y * u y)) +
      ∑ a ∈ range nx, (∫ y, X a y * u y) ^ 2) → Good W k v (iC r - 2 * ∑ a ∈ range nx, ∫ y, X a y ^ 2)
theorem int_lin {X : Type*} [MeasureSpace X] (n : ℕ) (a : ℕ → ℝ) {f : ℕ → X → ℝ} {g : X → ℝ} (h : ∀ m < n, Integrable (f m))
    (e : ∀ x, g x = ∑ m ∈ range n, a m * f m x) : ∑ m ∈ range n, a m * ∫ x, f m x = ∫ x, g x := by
  simp only [e]; rw [integral_finsetSum _ fun m hm => (h m (mem_range.1 hm)).const_mul _]; /-> ⊢ ∑ m ∈ range n, a m * ∫ (x : X), f m x = ∑ i ∈ range n, ∫ (a_1 : X), a i * f i a_1 -/ simp only [integral_const_mul]
theorem int_left {b g : Space → ℝ} {f : ℕ → Space → ℝ} (hb : Slow b) (hf : ∀ m, Rapid (f m)) (hg : Rapid g) (n : ℕ) (a : ℕ → ℝ) :
    ∑ m ∈ range n, a m * ∫ x, b x * (f m x * g x) = ∫ x, b x * ((∑ m ∈ range n, a m * f m x) * g x) :=
  int_lin _ _ (fun m _ => by have := hf m; fun_prop) fun x => by rw [sum_mul, mul_sum]; /-> ⊢ ∑ i ∈ range n, b x * (a i * f i x * g x) = ∑ m ∈ range n, a m * (b x * (f m x * g x)) -/ exact sum_congr rfl fun _ _ => by ring
theorem int_right {b g : Space → ℝ} {f : ℕ → Space → ℝ} (hb : Slow b) (hf : ∀ m, Rapid (f m)) (hg : Rapid g) (n : ℕ) (a : ℕ → ℝ) :
    ∑ m ∈ range n, a m * ∫ x, b x * (g x * f m x) = ∫ x, b x * (g x * ∑ m ∈ range n, a m * f m x) := by
  simpa only [mul_comm (g _)] using int_left hb hf hg n a
theorem quad_int {b : Space → ℝ} {f : ℕ → Space → ℝ} (hb : Slow b) (hf : ∀ m, Rapid (f m)) (n : ℕ) (c : ℕ → ℝ) :
    ∑ i ∈ range n, ∑ j ∈ range n, c i * (∫ x, b x * (f i x * f j x)) * c j = ∫ x, b x * (∑ m ∈ range n, c m * f m x) ^ 2 := by
  simp only [sq]; rw [← int_left hb hf (Rapid.sum _ fun m _ => by have := hf m; /-> m : ℕ;  x✝ : m ∈ range n;  this : Rapid (f m)  ⊢ Rapid fun x => c m * f m x -/ fun_prop)]
  --> ⊢ … = ∑ m ∈ range n, c m * ∫ (x : Space), b x * (f m x * ∑ i ∈ range n, c i * f i x)
  refine sum_congr rfl fun i _ => ?_
  --> i : ℕ;  x✝ : i ∈ range n  ⊢ … = c i * ∫ (x : Space), b x * (f i x * ∑ i ∈ range n, c i * f i x)
  rw [← int_right hb hf (hf i), mul_sum]; /-> ⊢ … = ∑ i_1 ∈ range n, c i * (c i_1 * ∫ (x : Space), b x * (f i x * f i_1 x)) -/ exact sum_congr rfl fun _ _ => by ring
theorem psd_cg {n : ℕ} {M N : ℕ → ℕ → ℝ} (h : psd n M) (e : ∀ i < n, ∀ j < n, M i j = N i j) : psd n N := fun c =>
  (h c).trans_eq (sum_congr rfl fun i hi => sum_congr rfl fun j hj => by rw [e i (mem_range.1 hi) j (mem_range.1 hj)])
theorem scg {n : ℕ} {f g : ℕ → ℝ} (h : ∀ i < n, f i = g i) : ∑ i ∈ range n, f i = ∑ i ∈ range n, g i := sum_congr rfl fun i hi => h i (mem_range.1 hi)
theorem psd_low {n : ℕ} {M N : ℕ → ℕ → ℝ} (h : psd n M) (s : ∀ i < n, ∀ j < n, N i j = N j i)
    (e : ∀ i < n, ∀ j ≤ i, M i j + M j i = 2 * N i j) : psd n N := fun c => by
  have a := h c
  have b := a; rw [sum_comm] at b
  --> b : 0 ≤ ∑ y ∈ range n, ∑ x ∈ range n, c x * M x y * c y
  have := add_nonneg a b
  simp only [← sum_add_distrib] at this
  --> this : 0 ≤ ∑ x ∈ range n, ∑ x_1 ∈ range n, (c x * M x x_1 * c x_1 + c x_1 * M x_1 x * c x)
  refine nonneg_of_mul_nonneg_right (this.trans_eq ?_) two_pos
  --> ⊢ ∑ x ∈ range n, ∑ x_1 ∈ range n, (c x * M x x_1 * c x_1 + c x_1 * M x_1 x * c x) = 2 * …
  simp only [mul_sum]; refine scg fun i hi => scg fun j hj => ?_
  --> i : ℕ;  hi : i < n;  j : ℕ;  hj : j < n
  --> ⊢ c i * M i j * c j + c j * M j i * c i = 2 * (c i * N i j * c j)
  rcases le_total j i with l | l
  --> l : j ≤ i
  · linear_combination c i * c j * e i hi j l
  --> l : i ≤ j
  · linear_combination c i * c j * (e j hj i l - 2 * s i hi j hj)
end LB
end
end

-- Module One
section
noncomputable section
open MeasureTheory Finset QM Numerics
namespace LB
set_option maxHeartbeats 200000
abbrev Lf := form₁ fun _ => kap
theorem kap_w : Weight fun _ : Space => kap := by fun_prop
theorem Lf_self {f : Space → ℝ} (hf : Trial f) : Lf f f = (∫ x, gradSq f x) / 2 + kap * ∫ x, f x ^ 2 := by
  rw [Lf, form₁_self kap_w hf, integral_const_mul]
theorem Lf_ge (hk : 0 < kap) {f : Space → ℝ} (hf : Trial f) : (∫ x, gradSq f x) / 2 ≤ Lf f f := by
  rw [Lf_self hf]; /-> ⊢ (∫ (x : Space), gradSq f x) / 2 ≤ (∫ (x : Space), gradSq f x) / 2 + kap * ∫ (x : Space), f x ^ 2 -/ exact le_add_of_nonneg_right (by positivity)
theorem Lf_nn (hk : 0 < kap) {f : Space → ℝ} (hf : Trial f) : 0 ≤ Lf f f := le_trans (by unfold gradSq; positivity) (Lf_ge hk hf)
theorem Lf_comm (f g) : Lf f g = Lf g f := form₁_comm
theorem Lf_lin {f g w : Space → ℝ} (hf : Trial f) (hg : Trial g) (hw : Trial w) (t : ℝ) : Lf (fun x => f x + t * g x) w = Lf f w + t * Lf g w := by
  rw [Lf, form₁_add kap_w hf (by fun_prop) hw, form₁_const_mul]
theorem Lf_sq {f g : Space → ℝ} (hf : Trial f) (hg : Trial g) (t : ℝ) :
    Lf (fun x => f x + t * g x) (fun x => f x + t * g x) = Lf f f + 2 * t * Lf f g + t ^ 2 * Lf g g := by
  rw [Lf_lin hf hg (by fun_prop), Lf_comm f, Lf_comm g, Lf_lin hf hg hf, Lf_lin hf hg hg, Lf_comm g f]; /-> ⊢ Lf f f + t * Lf f g + t * (Lf f g + t * Lf g g) = Lf f f + 2 * t * Lf f g + t ^ 2 * Lf g g -/ ring
theorem Lf_proj (hk : 0 < kap) {g : ℕ → Space → ℝ} (hg : ∀ i, Trial (g i)) (n : ℕ) : ∀ ψ, Trial ψ →
    ∃ (c : ℕ → ℝ) (χ : Space → ℝ), Trial χ ∧ (∀ x, ψ x = (∑ i ∈ range n, c i * g i x) + χ x) ∧ ∀ i < n, Lf χ (g i) = 0 := by
  induction n with
  --> ⊢ ∀ (ψ : Space → ℝ), Trial ψ → ∃ c χ, Trial χ ∧ (∀ (x : Space), ψ x = ∑ i ∈ range 0, c i * g i x + χ x) ∧ ∀ i < 0, Lf χ (g i) = 0
  | zero => exact fun ψ h => ⟨0, ψ, h, by simp, by simp⟩
  | succ n ih =>
    --> ih : ∀ (ψ : Space → ℝ), Trial ψ → ∃ c χ, Trial χ ∧ (∀ (x : Space), ψ x = ∑ i ∈ range n, c i * g i x + χ x) ∧ ∀ i < n, Lf χ (g i) = 0
    --> ⊢ ∀ (ψ : Space → ℝ), Trial ψ → ∃ c χ, Trial χ ∧ (∀ (x : Space), ψ x = ∑ i ∈ range (n + 1), c i * g i x + χ x) ∧ ∀ i < n + 1, Lf χ (g i) = 0
    intro ψ h
    --> ψ : Space → ℝ;  h : Trial ψ
    obtain ⟨c, χ, t1, e1, o1⟩ := ih ψ h
    --> c : ℕ → ℝ;  χ : Space → ℝ;  t1 : Trial χ;  e1 : ∀ (x : Space), ψ x = ∑ i ∈ range n, c i * g i x + χ x
    --> o1 : ∀ i < n, Lf χ (g i) = 0
    obtain ⟨d, η, t2, e2, o2⟩ := ih _ (hg n)
    --> d : ℕ → ℝ;  η : Space → ℝ;  t2 : Trial η
    --> e2 : ∀ (x : Space), g n x = ∑ i ∈ range n, d i * g i x + η x;  o2 : ∀ i < n, Lf η (g i) = 0
    obtain ⟨t, ht⟩ : ∃ t, Lf χ η + t * Lf η η = 0 := by
      by_cases z : Lf η η = 0
      --> z : Lf η η = 0
      · refine ⟨0, ?_⟩; by_contra w; simp only [zero_mul, add_zero] at w
        --> w : ¬Lf χ η = 0  ⊢ False
        have := Lf_nn hk (f := fun x => χ x + (-(Lf χ χ + 1) / (2 * Lf χ η)) * η x) (by fun_prop)
        --> this : 0 ≤ Lf (fun x => χ x + -(Lf χ χ + 1) / (2 * Lf χ η) * η x) fun x => χ x + -(Lf χ χ + 1) / (2 * Lf χ η) * η x
        rw [Lf_sq t1 t2, z, show 2 * (-(Lf χ χ + 1) / (2 * Lf χ η)) * Lf χ η = -(Lf χ χ + 1) by field_simp] at this; /-> this : 0 ≤ Lf χ χ + -(Lf χ χ + 1) + (-(Lf χ χ + 1) / (2 * Lf χ η)) ^ 2 * 0 -/ linarith
      --> z : ¬Lf η η = 0
      · exact ⟨-Lf χ η / Lf η η, by field_simp; /-> ⊢ Lf χ η * (1 + -1) = 0 -/ ring⟩
    have t3 : Trial fun x => χ x + t * η x := by fun_prop
    have o3 : ∀ i < n, Lf (fun x => χ x + t * η x) (g i) = 0 := fun i hi => by rw [Lf_lin t1 t2 (hg i), o1 i hi, o2 i hi]; /-> i : ℕ;  hi : i < n  ⊢ 0 + t * 0 = 0 -/ simp
    refine ⟨fun i => if i = n then -t else c i + t * d i, _, t3, fun x => ?_, fun i hi => ?_⟩
    --> x : Space
    --> ⊢ ψ x = ∑ i ∈ range (n + 1), (fun i => if i = n then -t else c i + t * d i) i * g i x + (χ x + t * η x)
    · rw [sum_range_succ, scg (g := fun i => c i * g i x + t * (d i * g i x)) fun i hi => by simp only [if_neg hi.ne]; ring, sum_add_distrib, ← mul_sum, e1, e2]
      --> ⊢ ∑ i ∈ range n, c i * g i x + χ x = ∑ x_1 ∈ range n, c x_1 * g x_1 x + t * ∑ i ∈ range n, d i * g i x + … n * (∑ i ∈ range n, d i * g i x + η x) + (χ x + t * η x)
      simp only [if_true]; /-> ⊢ ∑ i ∈ range n, c i * g i x + χ x = ∑ i ∈ range n, c i * g i x + t * ∑ i ∈ range n, d i * g i x + -t * (∑ i ∈ range n, d i * g i x + η x) + (χ x + t * η x) -/ ring
    --> i : ℕ;  hi : i < n + 1  ⊢ Lf (fun x => χ x + t * η x) (g i) = 0
    · rcases Nat.lt_succ_iff_lt_or_eq.1 hi with l | rfl
      --> l : i < n
      · exact o3 i l
      --> ih : ∀ (ψ : Space → ℝ), Trial ψ → ∃ c χ, Trial χ ∧ (∀ (x : Space), ψ x = ∑ i ∈ range i, c i * g i x + χ x) ∧ ∀ i_1 < i, Lf χ (g i_1) = 0
      --> e1 : ∀ (x : Space), ψ x = ∑ i ∈ range i, c i * g i x + χ x;  o1 : ∀ i_1 < i, Lf χ (g i_1) = 0
      --> e2 : ∀ (x : Space), g i x = ∑ i ∈ range i, d i * g i x + η x;  o2 : ∀ i_1 < i, Lf η (g i_1) = 0
      --> o3 : ∀ i_1 < i, Lf (fun x => χ x + t * η x) (g i_1) = 0;  hi : i < i + 1
      rw [Lf_comm, funext e2, Lf, form₁_add kap_w (Trial.sum _ fun i _ => by have := hg i; fun_prop) t2 t3, form₁_sum kap_w _ _ (fun i _ => hg i) t3,
        sum_eq_zero fun j hj => by rw [form₁_comm]; exact mul_eq_zero_of_right _ (o3 j (mem_range.1 hj)), zero_add, form₁_comm]
      --> ⊢ form₁ (fun x => kap) (fun x => χ x + t * η x) η = 0
      exact (Lf_lin t1 t2 t2 t).trans ht
def uv (G v i : ℕ) (x : Space) : ℝ := (if i < nF then 0 else 1) * gp G i v x
@[fun_prop] theorem uv_trial (G v i) : Trial fun x => uv G v i x := by unfold uv; generalize (if i < nF then (0 : ℝ) else 1) = a; /-> a : ℝ  ⊢ Trial fun x => a * gp G i v x -/ fun_prop
@[fun_prop] theorem gp_diff (G i v) : Differentiable ℝ fun x => gp G i v x :=
  ((contDiff_hermiteGauss (n := 1)).differentiable one_ne_zero).comp (by fun_prop)
@[fun_prop] theorem uv_diff (G v i) : Differentiable ℝ fun x => uv G v i x := (gp_diff G i v).const_mul _
theorem Lf_uv (G i) {w : Space → ℝ} (hw : Trial w) : Lf (uv G 0 i) w = if i < nF then 0 else ∫ x, ep G i x * w x := by
  unfold uv; rw [Lf, form₁_const_mul]; split_ifs with h
  --> h : i < nF  ⊢ 0 * form₁ (fun x => kap) (gp G i 0) w = 0
  · simp
  --> h : ¬i < nF  ⊢ 1 * form₁ (fun x => kap) (gp G i 0) w = ∫ (x : Space), ep G i x * w x
  have t (k : Fin 3) : Trial (pd (unit k) (gp G i 0)) := by rw [funext (gp_pd G i k)]; /-> ⊢ Trial fun x => -gp G i (↑k + 4) x -/ fun_prop
  have e x : ep G i x * w x = ∑ k : Fin 3, -(pd (unit k) (pd (unit k) (gp G i 0)) x * w x) / 2 + kap * (gp G i 0 x * w x) := by
    rw [ep, if_neg h, ← gp_lap]; simp only [lap, Fin.sum_univ_three]; /-> ⊢ (kap * gp G i 0 x - (pd (unit 0) (pd (unit 0) (gp G i 0)) x + pd (unit 1) (pd (unit 1) (gp G i 0)) x + pd (unit 2) (pd (unit 2) (gp G i 0)) x) / 2) * w x = -(pd (unit 0) (pd (unit 0) (gp G i 0)) x * w x) / 2 + -(pd (unit 1) (pd (unit 1) (gp G i 0)) x * w x) / 2 + -(pd (unit 2) (pd (unit 2) (gp G i 0)) x * w x) / 2 + kap * (gp G i 0 x * w x) -/ ring
  have I (k : Fin 3) : Integrable fun x => -(pd (unit k) (pd (unit k) (gp G i 0)) x * w x) / 2 := by
    have := t k; generalize pd (unit k) (gp G i 0) = f at this; /-> f : Space → ℝ;  this : Trial f  ⊢ Integrable (fun x => -(pd (unit k) f x * w x) / 2) volume -/ fun_prop
  rw [one_mul, form₁_eq kap_w (gp_trial G i 0) hw]; simp only [e]
  --> ⊢ ∑ k, (∫ (x : Space), pd (unit k) (fun x => gp G i 0 x) x * pd (unit k) w x) / 2 + ∫ (x : Space), kap * (gp G i 0 x * w x) = ∫ (x : Space), ∑ k, -(pd (unit k) (pd (unit k) (gp G i 0)) x * w x) / 2 + kap * (gp G i 0 x * w x)
  rw [integral_add (integrable_finsetSum _ fun k _ => I k) (by fun_prop), integral_finsetSum _ fun k _ => I k]
  --> ⊢ … = (∑ i_1, ∫ (a : Space), -(pd (unit i_1) (pd (unit i_1) (gp G i 0)) a * w a) / 2) + ∫ (a : Space), kap * (gp G i 0 a * w a)
  simp only [integral_div, integral_neg, by_parts (t _).tempered hw]
structure Dec (G : ℕ) (c : ℕ → ℝ) (u χ : Space → ℝ) : Prop where
  tu : Trial u
  tc : Trial χ
  du : Differentiable ℝ u
  dc : Differentiable ℝ χ
  hu : ∀ x, u x = ∑ i ∈ range (n2 + nH), c i * uv G 0 i x
  o : ∀ k < n2 + nH, ∫ x, ep G k x * χ x = if k < nF then c k else 0
  L : Lf u χ = 0
theorem dec_ex (hk : 0 < kap) (G) {ψ : Space → ℝ} (h : Test ψ) : ∃ c u χ, Dec G c u χ ∧ ψ = fun x => u x + χ x := by
  obtain ⟨c, χ, t, e, o⟩ := Lf_proj hk (uv_trial G 0) (n2 + nH) ψ h.trial
  --> c : ℕ → ℝ;  χ : Space → ℝ;  t : Trial χ
  --> e : ∀ (x : Space), ψ x = ∑ i ∈ range (n2 + nH), c i * uv G 0 i x + χ x
  --> o : ∀ i < n2 + nH, (Lf χ fun x => uv G 0 i x) = 0
  refine ⟨fun i => if i < nF then ∫ x, ep G i x * χ x else c i, _, χ, ⟨by fun_prop, t, by fun_prop, ?_, fun x => scg fun i _ => ?_, fun k l => ?_, ?_⟩, funext e⟩
  --> ⊢ Differentiable ℝ χ
  · rw [show χ = fun x => ψ x - ∑ i ∈ range (n2 + nH), c i * uv G 0 i x by ext x; rw [e]; ring]; have := h.differentiable; /-> this : Differentiable ℝ ψ  ⊢ Differentiable ℝ fun x => ψ x - ∑ i ∈ range (n2 + nH), c i * uv G 0 i x -/ fun_prop
  --> x : Space;  i : ℕ;  x✝ : i < n2 + nH
  --> ⊢ c i * uv G 0 i x = (if i < nF then ∫ (x : Space), ep G i x * χ x else c i) * uv G 0 i x
  · by_cases a : i < nF <;> simp [uv, a]
  --> k : ℕ;  l : k < n2 + nH
  --> ⊢ ∫ (x : Space), ep G k x * χ x = if k < nF then if k < nF then ∫ (x : Space), ep G k x * χ x else c k else 0
  · by_cases a : k < nF
    --> a : k < nF
    · simp [a]
    --> a : ¬k < nF
    have := o k l; rw [Lf_comm] at this; /-> this : Lf (fun x => uv G 0 k x) χ = 0 -/ simpa [a] using (Lf_uv G k t).symm.trans this
  --> ⊢ Lf (fun x => ∑ i ∈ range (n2 + nH), c i * uv G 0 i x) χ = 0
  · rw [Lf, form₁_sum kap_w _ _ (fun i _ => uv_trial G 0 i) t]
    --> ⊢ ∑ i ∈ range (n2 + nH), c i * form₁ (fun x => kap) (fun x => uv G 0 i x) χ = 0
    exact sum_eq_zero fun j hj => by rw [form₁_comm]; /-> j : ℕ;  hj : j ∈ range (n2 + nH)  ⊢ (c j * form₁ (fun x => kap) χ fun x => uv G 0 j x) = 0 -/ exact mul_eq_zero_of_right _ (o j (mem_range.1 hj))
structure Rw (c : ℕ → ℝ) (e : ℕ) (ρ : ℕ → ℝ) (v : ℝ) : Prop where
  z : ∀ i < n2 + nH, par i ≠ e → ρ i = 0
  v : ∑ i ∈ range (n2 + nH), c i * ρ i = v
structure QF (c : ℕ → ℝ) (M : ℕ → ℕ → ℝ) (v : ℝ) : Prop where
  s : ∀ i j, M i j = M j i
  z : ∀ i < n2 + nH, ∀ j < n2 + nH, par i ≠ par j → M i j = 0
  v : ∑ i ∈ range (n2 + nH), ∑ j ∈ range (n2 + nH), c i * M i j * c j = v
variable {c ρ σ : ℕ → ℝ} {M N : ℕ → ℕ → ℝ} {a b : ℝ} {G A e : ℕ} {u χ : Space → ℝ}
theorem QF.add (h : QF c M a) (g : QF c N b) : QF c (fun i j => M i j + N i j) (a + b) :=
  ⟨fun i j => by rw [h.s, g.s], fun i x j y z => by rw [h.z i x j y z, g.z i x j y z]; simp, by simp only [mul_add, add_mul, sum_add_distrib, h.v, g.v]⟩
theorem QF.sub (h : QF c M a) (g : QF c N b) : QF c (fun i j => M i j - N i j) (a - b) :=
  ⟨fun i j => by rw [h.s, g.s], fun i x j y z => by rw [h.z i x j y z, g.z i x j y z]; simp, by simp only [mul_sub, sub_mul, sum_sub_distrib, h.v, g.v]⟩
theorem Rw.mul {d : ℕ} (h : Rw c e ρ a) (g : Rw c d σ b) (t : ℝ) : ∑ i ∈ range (n2 + nH), ∑ j ∈ range (n2 + nH), c i * (t * ρ i * σ j) * c j = t * (a * b) := by
  rw [← h.v, ← g.v, sum_mul_sum]; simp only [mul_sum]; /-> ⊢ … = ∑ x ∈ range (n2 + nH), ∑ i ∈ range (n2 + nH), t * (c x * ρ x * (c i * σ i)) -/ exact scg fun _ _ => scg fun _ _ => by ring
theorem Rw.mz (h : Rw c e ρ a) (g : Rw c e σ b) {i j} (x : i < n2 + nH) (y : j < n2 + nH) (z : par i ≠ par j) : ρ i * σ j = 0 := by
  by_cases w : par i = e
  --> w : par i = e
  · rw [g.z j y (by omega), mul_zero]
  --> w : ¬par i = e
  · rw [h.z i x w, zero_mul]
theorem qsum (n m : ℕ) (M : ℕ → ℕ → ℕ → ℝ) : ∑ i ∈ range n, ∑ j ∈ range n, c i * (∑ t ∈ range m, M t i j) * c j =
    ∑ t ∈ range m, ∑ i ∈ range n, ∑ j ∈ range n, c i * M t i j * c j := by
  simp only [mul_sum, sum_mul]; symm; rw [sum_comm]; /-> ⊢ ∑ y ∈ range n, ∑ x ∈ range m, ∑ j ∈ range n, c y * M x y j * c j = ∑ x ∈ range n, ∑ x_1 ∈ range n, ∑ i ∈ range m, c x * M i x x_1 * c x_1 -/ exact scg fun _ _ => sum_comm
theorem QF.sq {m : ℕ} {e : ℕ → ℕ} {R : ℕ → ℕ → ℝ} {y : ℕ → ℝ} (h : ∀ t < m, Rw c (e t) (R t) (y t)) :
    QF c (fun i j => ∑ t ∈ range m, R t i * R t j) (∑ t ∈ range m, y t ^ 2) :=
  ⟨fun i j => scg fun _ _ => mul_comm _ _, fun i x j y z => sum_eq_zero fun t ht => (h t (mem_range.1 ht)).mz (h t (mem_range.1 ht)) x y z,
    by rw [qsum]; /-> ⊢ ∑ t ∈ range m, ∑ i ∈ range (n2 + nH), ∑ j ∈ range (n2 + nH), c i * (R t i * R t j) * c j = ∑ t ∈ range m, y t ^ 2 -/ exact scg fun t ht => by simpa [pow_two] using (h t ht).mul (h t ht) 1⟩
theorem QF.bs {m : ℕ} {R : ℕ → ℕ → ℝ} {y : ℕ → ℝ} (r) (h : ∀ t < m, Rw c (rp t) (R t) (y t)) :
    QF c (fun i j => ∑ t ∈ range m, (∑ q ∈ range m, Bs r t q * R q i) * R t j) (S2 m fun p q => Bs r p q * (y p * y q)) := by
  have s p q : Bs r p q = Bs r q p := by
    unfold Bs; /-> ⊢ (if rp p = rp q then if q ≤ p then Bs0 r p q else Bs0 r q p else 0) = if rp q = rp p then if p ≤ q then Bs0 r q p else Bs0 r p q else 0 -/ split_ifs <;> first | rfl | omega | (obtain rfl : p = q := by omega); rfl
  refine ⟨fun i j => ?_, fun i x j y z => ?_, ?_⟩
  --> i j : ℕ  ⊢ … = ∑ t ∈ range m, (∑ q ∈ range m, Bs r t q * R q j) * R t i
  · simp only [sum_mul]; rw [sum_comm]; /-> ⊢ ∑ y ∈ range m, ∑ x ∈ range m, Bs r x y * R y i * R x j = ∑ x ∈ range m, ∑ i_1 ∈ range m, Bs r x i_1 * R i_1 j * R x i -/ exact scg fun _ _ => scg fun _ _ => by rw [s]; /-> x✝² : x✝³ < m;  x✝ : x✝¹ < m  ⊢ Bs r x✝³ x✝¹ * R x✝³ i * R x✝¹ j = Bs r x✝³ x✝¹ * R x✝¹ j * R x✝³ i -/ ring
  --> h : ∀ t < m, Rw c (rp t) (R t) (y✝ t);  i : ℕ;  x : i < n2 + nH;  j : ℕ;  y : j < n2 + nH
  --> z : par i ≠ par j  ⊢ ∑ t ∈ range m, (∑ q ∈ range m, Bs r t q * R q i) * R t j = 0
  · simp only [sum_mul]; refine sum_eq_zero fun t ht => sum_eq_zero fun q hq => ?_
    --> t : ℕ;  ht : t ∈ range m;  q : ℕ;  hq : q ∈ range m  ⊢ Bs r t q * R q i * R t j = 0
    by_cases w : rp t = rp q
    --> w : rp t = rp q
    · rw [mul_assoc, (h q (mem_range.1 hq)).mz (w ▸ h t (mem_range.1 ht)) x y z, mul_zero]
    --> w : ¬rp t = rp q
    · simp [Bs, w]
  --> ⊢ ∑ i ∈ range (n2 + nH), ∑ j ∈ range (n2 + nH), (c i * …) * c j = S2 m fun p q => Bs r p q * (y p * y q)
  · rw [qsum]; refine scg fun t ht => ?_
    --> t : ℕ;  ht : t < m
    --> ⊢ ∑ i ∈ range (n2 + nH), ∑ j ∈ range (n2 + nH), c i * ((∑ q ∈ range m, Bs r t q * R q i) * R t j) * c j = ∑ q ∈ range m, (fun p q => Bs r p q * (y p * y q)) t q
    simp only [sum_mul _ _ (R t _)]; rw [qsum]; /-> ⊢ ∑ t_1 ∈ range m, ∑ i ∈ range (n2 + nH), ∑ j ∈ range (n2 + nH), c i * (Bs r t t_1 * R t_1 i * R t j) * c j = ∑ x ∈ range m, Bs r t x * (y t * y x) -/ exact scg fun q hq => by rw [(h q hq).mul (h t ht)]; /-> q : ℕ;  hq : q < m  ⊢ Bs r t q * (y q * y t) = Bs r t q * (y t * y q) -/ ring
theorem Rw.lin {L : ℕ} {d : ℕ → ℕ} {R : ℕ → ℕ → ℝ} {f : ℕ → Space → ℝ} {w : Space → ℝ} (a : ℕ → ℝ) (hw : Rapid w) (hf : ∀ m, Trial (f m))
    (h : ∀ m < L, Rw c (d m) (R m) (∫ x, f m x * w x)) (z : ∀ m < L, d m ≠ e → a m = 0)
    (E : ∀ i < n2 + nH, ρ i = if par i = e then ∑ m ∈ range L, a m * R m i else 0) : Rw c e ρ (∫ x, (∑ m ∈ range L, a m * f m x) * w x) := by
  refine ⟨fun i x y => by rw [E i x, if_neg y], ?_⟩
  --> ⊢ ∑ i ∈ range (n2 + nH), c i * ρ i = ∫ (x : Space), (∑ m ∈ range L, a m * f m x) * w x
  rw [← int_lin L a (f := fun m x => f m x * w x) (fun m _ => by have := hf m; fun_prop) fun x => by simp only [sum_mul, mul_assoc],
    scg (g := fun i => ∑ m ∈ range L, a m * (c i * R m i)), sum_comm]
  --> ⊢ ∑ y ∈ range L, ∑ x ∈ range (n2 + nH), a y * (c x * R y x) = ∑ m ∈ range L, a m * ∫ (x : Space), f m x * w x
  · exact scg fun m hm => by rw [← mul_sum, (h m hm).v]
  --> ⊢ ∀ i < n2 + nH, c i * ρ i = ∑ m ∈ range L, a m * (c i * R m i)
  intro i x; rw [E i x]; split_ifs with y
  --> i : ℕ;  x : i < n2 + nH;  y : par i = e
  --> ⊢ c i * ∑ m ∈ range L, a m * R m i = ∑ m ∈ range L, a m * (c i * R m i)
  · rw [mul_sum]; /-> ⊢ ∑ i_1 ∈ range L, c i * (a i_1 * R i_1 i) = ∑ m ∈ range L, a m * (c i * R m i) -/ exact scg fun _ _ => by ring
  --> i : ℕ;  x : i < n2 + nH;  y : ¬par i = e  ⊢ c i * 0 = ∑ m ∈ range L, a m * (c i * R m i)
  rw [mul_zero, sum_eq_zero]; intro m hm; rw [mem_range] at hm
  --> m : ℕ;  hm : m < L  ⊢ a m * (c i * R m i) = 0
  by_cases q : d m = e
  --> q : d m = e
  · simp [(h m hm).z i x (by omega)]
  --> q : ¬d m = e
  · simp [z m hm q]
theorem Lam_eq (f : Flat G) (hA : A < 3) (s k i) : Lam G A s k i = (∫ x, GS s (pos G A) x * (ep G k x * uv G 0 i x)) + if k = i then (if k < nF then 1 else 0) else 0 := by
  unfold Lam uv; by_cases a : i < nF
  --> a : i < nF
  --> ⊢ (if par k = par i then if i < nF then ↑(if k = i then 1 else 0) else Je G A s k i 0 else 0) = (∫ (x : Space), GS s (pos G A) x * (ep G k x * ((if i < nF then 0 else 1) * gp G i 0 x))) + …
  · by_cases b : k = i <;> simp [a, b]
  --> a : ¬i < nF
  --> ⊢ (if par k = par i then if i < nF then ↑(if k = i then 1 else 0) else Je G A s k i 0 else 0) = (∫ (x : Space), GS s (pos G A) x * (ep G k x * ((if i < nF then 0 else 1) * gp G i 0 x))) + …
  have : (if k = i then (if k < nF then (1 : ℝ) else 0) else 0) = 0 := by split_ifs <;> first | rfl | omega
  simp only [this, if_neg a, one_mul, add_zero, ← Je_eq G hA]; split_ifs with b
  --> b : par k = par i  ⊢ Je G A s k i 0 = Je G A s k i 0
  exacts [rfl, (Je_par f hA s b (by omega)).symm]
theorem Dec.lam (D : Dec G c u χ) (f : Flat G) (hA : A < 3) (s) {k} (hk : k < n2 + nH) :
    Rw c (par k) (Lam G A s k) (∫ x, ep G k x * (GS s (pos G A) x * u x + χ x)) := by
  refine ⟨fun i _ y => by rw [Lam, if_neg y.symm], ?_⟩
  --> ⊢ ∑ i ∈ range (n2 + nH), c i * Lam G A s k i = ∫ (x : Space), ep G k x * (GS s (pos G A) x * u x + χ x)
  have := D.tu; have := D.tc
  --> this✝ : Trial u;  this : Trial χ
  simp only [Lam_eq f hA, mul_add, sum_add_distrib]
  --> ⊢ ((∑ x ∈ range (n2 + nH), c x * ∫ (x_1 : Space), GS s (pos G A) x_1 * (ep G k x_1 * uv G 0 x x_1)) + ∑ x ∈ range (n2 + nH), c x * if k = x then if k < nF then 1 else 0 else 0) = ∫ (x : Space), ep G k x * (GS s (pos G A) x * u x) + ep G k x * χ x
  rw [int_right (GS_slow _ _) (fun m => (uv_trial G 0 m).rapid) (ep_trial G k).rapid, integral_add (by fun_prop) (by fun_prop), D.o k hk]
  --> ⊢ ((∫ (x : Space), GS s (pos G A) x * (ep G k x * ∑ m ∈ range (n2 + nH), c m * uv G 0 m x)) + …) = (∫ (a : Space), ep G k a * (GS s (pos G A) a * u a)) + if k < nF then c k else 0
  congr 1
  --> ⊢ ∫ (x : Space), … = ∫ (a : Space), ep G k a * (GS s (pos G A) a * u a)
  · simp only [← D.hu]; congr 1; ext x; /-> x : Space  ⊢ GS s (pos G A) x * (ep G k x * u x) = ep G k x * (GS s (pos G A) x * u x) -/ ring
  --> ⊢ (∑ x ∈ range (n2 + nH), c x * if k = x then if k < nF then 1 else 0 else 0) = if k < nF then c k else 0
  · simp [hk]
theorem Dec.lm (D : Dec G c u χ) (H : Gs.Facts) (f : Flat G) : QF c (Lm G) (Lf u u) := by
  have e i j : Lm G i j = Lf (uv G 0 i) (uv G 0 j) := by
    rw [Lf_uv G i (uv_trial G 0 j), Lm, Lam_eq f (by omega)]; /-> ⊢ (if i < nF then 0 else (∫ (x : Space), GS 0 (pos G 0) x * (ep G i x * uv G 0 j x)) + if i = j then if i < nF then 1 else 0 else 0) = if i < nF then 0 else ∫ (x : Space), ep G i x * uv G 0 j x -/ by_cases a : i < nF <;> simp [a, GS_one H]
  refine ⟨fun i j => by rw [e, e, Lf_comm], fun i _ j _ z => by simp [Lm, Lam, z], ?_⟩
  --> ⊢ ∑ i ∈ range (n2 + nH), ∑ j ∈ range (n2 + nH), c i * Lm G i j * c j = Lf u u
  rw [funext D.hu, Lf, form₁_sum_sum kap_w _ _ _ _ (fun i _ => uv_trial G 0 i) (fun i _ => uv_trial G 0 i)]
  --> ⊢ … = ∑ i ∈ range (n2 + nH), ∑ j ∈ range (n2 + nH), (c i * form₁ (fun x => kap) (fun x => uv G 0 i x) fun x => uv G 0 j x) * c j
  exact scg fun _ _ => scg fun _ _ => by rw [e, Lf]; try ring
theorem QF.pv (f : Flat G) (hA : A < 3) (s v) : QF c (Pv G A s v) (∫ x, GS s (pos G A) x * (∑ i ∈ range (n2 + nH), c i * uv G v i x) ^ 2) := by
  have e i j : Pv G A s v i j = ∫ x, GS s (pos G A) x * (uv G v i x * uv G v j x) := by
    by_cases a : i < nF <;> by_cases b : j < nF <;> simp [Pv, uv, a, b, J3_eq G hA]
  refine ⟨fun i j => by simp only [e, mul_comm (uv G v i _)], fun i _ j _ z => by simp [Pv, J3_par (v := v) (u := v) f hA s z (by omega)], ?_⟩
  --> ⊢ ∑ i ∈ range (n2 + nH), ∑ j ∈ range (n2 + nH), c i * Pv G A s v i j * c j = ∫ (x : Space), …
  simp only [e]; /-> ⊢ ∑ x ∈ range (n2 + nH), ∑ x_1 ∈ range (n2 + nH), (c x * ∫ (x_2 : Space), GS s (pos G A) x_2 * (uv G v x x_2 * uv G v x_1 x_2)) * c x_1 = … -/ exact quad_int (GS_slow _ _) (fun m => (uv_trial G v m).rapid) _ _
def PU (t : ℕ) (P : Space) (u : Space → ℝ) : ℝ := (∫ x, GS (ta t) P x * u x ^ 2) + ∫ x, GS (tE t) P x * gradSq u x
theorem Dec.pot (D : Dec G c u χ) (f : Flat G) (hA : A < 3) (t) : QF c (Pot G A t) (PU t (pos G A) u) := by
  have q := QF.pv (c := c) f hA
  --> q : ∀ (s v : ℕ), QF c (Pv G A s v) (∫ (x : Space), GS s (pos G A) x * (∑ i ∈ range (n2 + nH), c i * uv G v i x) ^ 2)
  have e (k : Fin 3) x : (∑ i ∈ range (n2 + nH), c i * uv G (k + 4) i x) ^ 2 = pd (unit k) u x ^ 2 := by
    rw [funext D.hu, pd_sum _ fun i _ => ((uv_diff G 0 i).const_mul _) x, ← neg_sq, ← sum_neg_distrib]
    --> ⊢ (∑ x_1 ∈ range (n2 + nH), -(c x_1 * uv G (↑k + 4) x_1 x)) ^ 2 = (∑ i ∈ range (n2 + nH), pd (unit k) (fun y => c i * uv G 0 i y) x) ^ 2
    simp only [uv, pd_const_mul, gp_pd, mul_neg]
  have h := (q (ta t) 0).add (((q (tE t) ((0 : Fin 3) + 4 : ℕ)).add (q (tE t) ((1 : Fin 3) + 4 : ℕ))).add (q (tE t) ((2 : Fin 3) + 4 : ℕ)))
  simp only [e, ← D.hu] at h
  --> h : QF c (fun i j => Pv G A (ta t) 0 i j + (Pv G A (tE t) (↑0 + 4) i j + Pv G A (tE t) (↑1 + 4) i j + Pv G A (tE t) (↑2 + 4) i j)) ((∫ (x : Space), GS (ta t) (pos G A) x * u x ^ 2) + (((∫ (x : Space), GS (tE t) (pos G A) x * pd (unit 0) u x ^ 2) + ∫ (x : Space), GS (tE t) (pos G A) x * pd (unit 1) u x ^ 2) + ∫ (x : Space), GS (tE t) (pos G A) x * pd (unit 2) u x ^ 2))
  have := D.tu
  --> this : Trial u
  simp (disch := fun_prop) only [PU, gradSq, Fin.sum_univ_three, mul_add, integral_add]; /-> ⊢ QF c (Pot G A t) ((∫ (x : Space), GS (ta t) (pos G A) x * u x ^ 2) + (((∫ (a : Space), GS (tE t) (pos G A) a * pd (unit 0) u a ^ 2) + ∫ (a : Space), GS (tE t) (pos G A) a * pd (unit 1) u a ^ 2) + ∫ (a : Space), GS (tE t) (pos G A) a * pd (unit 2) u a ^ 2)) -/ exact h
def Loss (t : ℕ) (P : Space) (ψ : Space → ℝ) : ℝ := (∫ x, tm t * GX (bga (tB t)) P x * gradSq ψ x) + ∫ x, GS (tV t) P x * ψ x ^ 2
theorem Dec.atom (D : Dec G c u χ) (F : Rad.Facts) {t m : ℕ} (ht : t < ntype) {P : Space} (T : 0 ≤ form₁ (fun x => kap - GS (tO t) P x) χ χ)
    {f : ℕ → Space → ℝ} (hf : ∀ a, Trial (f a)) (hp : psd m fun a b => (if a = b then 1 else 0) - ∫ x, GS (td t) P x * (f a x * f b x)) :
    Loss t P (fun x => u x + χ x) + ∑ a ∈ range m, (∫ x, f a x * (GS (tb t) P x * u x + χ x)) ^ 2 ≤ PU t P u + (ts t + 2 * tsm t) * Lf χ χ := by
  have tu := D.tu; have tc := D.tc
  --> tu : Trial u;  tc : Trial χ
  obtain ⟨y, hy⟩ : ∃ y : ℕ → ℝ, ∀ a, ∫ x, f a x * (GS (tb t) P x * u x + χ x) = y a := ⟨_, fun _ => rfl⟩
  obtain ⟨g, tg, eg⟩ : ∃ g : Space → ℝ, Trial g ∧ ∀ x, ∑ a ∈ range m, y a * f a x = g x := ⟨_, Trial.sum (range m) (u := fun a x => y a * f a x) fun a _ => by have := hf a; fun_prop, fun _ => rfl⟩
  have h1 := hp y
  simp only [mul_sub, sub_mul, sum_sub_distrib] at h1
  --> h1 : 0 ≤ ∑ x ∈ range m, ∑ x_1 ∈ range m, (y x * if x = x_1 then 1 else 0) * y x_1 - ∑ x ∈ range m, ∑ x_1 ∈ range m, (y x * ∫ (x_2 : Space), GS (td t) P x_2 * (f x x_2 * f x_1 x_2)) * y x_1
  rw [quad_int (GS_slow _ _) fun a => (hf a).rapid, scg (g := fun a => y a ^ 2) fun a ha => by simp [ha, pow_two]] at h1
  --> h1 : 0 ≤ ∑ i ∈ range m, y i ^ 2 - ∫ (x : Space), GS (td t) P x * (∑ m ∈ range m, y m * f m x) ^ 2
  have h2 := int_lin m y (f := fun a x => f a x * (GS (tb t) P x * u x + χ x)) (g := fun x => g x * (GS (tb t) P x * u x + χ x))
    (fun a _ => by have := hf a; fun_prop) fun x => by simp only [← eg, sum_mul, mul_assoc]
  --> h2 : ∑ m ∈ range m, y m * ∫ (x : Space), f m x * (GS (tb t) P x * u x + χ x) = ∫ (x : Space), g x * (GS (tb t) P x * u x + χ x)
  simp only [hy, eg, ← pow_two] at h1 h2 ⊢
  --> h1 : 0 ≤ ∑ i ∈ range m, y i ^ 2 - ∫ (x : Space), GS (td t) P x * g x ^ 2
  --> h2 : ∑ x ∈ range m, y x ^ 2 = ∫ (x : Space), g x * (GS (tb t) P x * u x + χ x)
  --> ⊢ (Loss t P fun x => u x + χ x) + ∑ x ∈ range m, y x ^ 2 ≤ PU t P u + (ts t + 2 * tsm t) * Lf χ χ
  have h3 := integral_mono (μ := volume) (by fun_prop) (by fun_prop) fun x => type_form F ht P x (u x) (χ x) (g x)
  --> h3 : ∫ (x : Space), GS (tV t) P x * (u x + χ x) ^ 2 ≤ ∫ (x : Space), GS (ta t) P x * u x ^ 2 + ts t * GS (tO t) P x * χ x ^ 2 - 2 * (g x * (GS (tb t) P x * u x + χ x)) + GS (td t) P x * g x ^ 2
  rw [integral_add (by fun_prop) (by fun_prop), integral_sub (by fun_prop) (by fun_prop), integral_add (by fun_prop) (by fun_prop)] at h3
  --> h3 : … ≤ (((∫ (a : Space), GS (ta t) P a * u a ^ 2) + ∫ (a : Space), ts t * GS (tO t) P a * χ a ^ 2) - ∫ (a : Space), 2 * (g a * (GS (tb t) P a * u a + χ a))) + ∫ (a : Space), GS (td t) P a * g a ^ 2
  simp only [mul_assoc (ts t), integral_const_mul] at h3
  --> h3 : … ≤ ((… + ts t * ∫ (a : Space), GS (tO t) P a * χ a ^ 2) - 2 * ∫ (a : Space), g a * (GS (tb t) P a * u a + χ a)) + …
  have h4 : ∫ x, tm t * GX (bga (tB t)) P x * gradSq (fun x => u x + χ x) x ≤ ∫ x, GS (tE t) P x * gradSq u x + tsm t * gradSq χ x := by
    simp only [gradSq, pd_add (D.du _) (D.dc _)]
    --> ⊢ ∫ (x : Space), tm t * GX (bga (tB t)) P x * ∑ x_1, (pd (unit x_1) u x + pd (unit x_1) χ x) ^ 2 ≤ ∫ (x : Space), GS (tE t) P x * ∑ k, pd (unit k) u x ^ 2 + tsm t * ∑ k, pd (unit k) χ x ^ 2
    refine integral_mono (by fun_prop) (by fun_prop) fun x => ?_
    --> x : Space
    --> ⊢ tm t * GX (bga (tB t)) P x * ∑ x_1, (pd (unit x_1) u x + pd (unit x_1) χ x) ^ 2 ≤ GS (tE t) P x * ∑ k, pd (unit k) u x ^ 2 + tsm t * ∑ k, pd (unit k) χ x ^ 2
    simp only [mul_sum, ← sum_add_distrib]; /-> ⊢ ∑ i, tm t * GX (bga (tB t)) P x * (pd (unit i) u x + pd (unit i) χ x) ^ 2 ≤ ∑ x_1, (GS (tE t) P x * pd (unit x_1) u x ^ 2 + tsm t * pd (unit x_1) χ x ^ 2) -/ exact sum_le_sum fun k _ => type_mass F ht P x _ _
  rw [integral_add (by fun_prop) (by fun_prop), integral_const_mul] at h4
  --> h4 : … ≤ (∫ (a : Space), GS (tE t) P a * gradSq u a) + tsm t * ∫ (a : Space), gradSq χ a
  rw [form₁_self (by fun_prop) tc] at T
  --> T : 0 ≤ (∫ (x : Space), gradSq χ x) / 2 + ∫ (x : Space), (kap - GS (tO t) P x) * χ x ^ 2
  simp (disch := fun_prop) only [sub_mul, integral_sub, integral_const_mul] at T
  --> T : 0 ≤ (∫ (x : Space), gradSq χ x) / 2 + ((kap * ∫ (a : Space), χ a ^ 2) - ∫ (a : Space), GS (tO t) P a * χ a ^ 2)
  obtain ⟨-, s0, m0, m1, -⟩ := F.2.2.2.1 t ht
  --> s0 : 0 ≤ ts t;  m0 : 0 ≤ tm t;  m1 : tm t ≤ tsm t
  have hk : 0 < kap := by have := F.1; /-> this : 0 < kap ∧ 0 ≤ eta ∧ ∀ G < 3, 0 ≤ gr0 G ∧ 0 < gN G ∧ 100 ≤ rx G (gN G - 1) -/ tauto
  have h5 := mul_nonneg s0 T
  --> h5 : 0 ≤ ts t * ((∫ (x : Space), gradSq χ x) / 2 + ((kap * ∫ (a : Space), χ a ^ 2) - ∫ (a : Space), GS (tO t) P a * χ a ^ 2))
  have h6 := mul_le_mul_of_nonneg_left (Lf_ge hk tc) (m0.trans m1)
  --> h6 : tsm t * ((∫ (x : Space), gradSq χ x) / 2) ≤ tsm t * Lf χ χ
  rw [Lf_self tc] at h6 ⊢; unfold Loss PU; linarith
end LB
end
end

-- Module Pt
def Pt.Facts : Prop :=
  (((Numerics.«nph») ≤ (Numerics.«o0»)) ∧ ((∀ «s» : ℕ, «s» < (64 : ℕ) → ((Numerics.«ss» «s») < (3 : ℕ))) ∧ ((∀ «i» : ℕ, «i» < (Numerics.«n2») → ((Numerics.«ss» (Numerics.«ps» «i»)) < (2 : ℕ))) ∧ ((∀ «a» : ℕ, «a» < (Numerics.«nK») → ((Numerics.«hk» «a») < ((Numerics.«n2») + … (the rest restates the numerics in Lean)
section
noncomputable section
open MeasureTheory Finset QM Numerics
namespace LB
set_option maxHeartbeats 400000
def TailOK : Prop := ∀ t < ntype, ∀ (G : ℕ) (χ : Space → ℝ), Trial χ → (∀ i, nF ≤ i → i < n2 + nH → ∫ x, ep G i x * χ x = 0) →
    0 ≤ form₁ (fun x => kap - GS (tO t) (pos G (bA (tB t))) x) χ χ
def hf (p t : ℕ) (x : Space) : ℝ := ∑ a ∈ range (t + 1), TH p t a * ep (ninst + p) (hk a) x
@[fun_prop] theorem hf_trial (p t) : Trial fun x => hf p t x := by unfold hf; /-> ⊢ Trial fun x => ∑ a ∈ range (t + 1), TH p t a * ep (ninst + p) (hk a) x -/ fun_prop
def bf (p t : ℕ) : Space → ℝ := if t < o0 then rf (ninst + p) (pI p) t else ep (ninst + p) (n2 + (t - o0))
@[fun_prop] theorem bf_trial (p t) : Trial fun x => bf p t x := by unfold bf; /-> ⊢ Trial fun x => (if t < o0 then rf (ninst + p) (pI p) t else ep (ninst + p) (n2 + (t - o0))) x -/ split_ifs <;> fun_prop
def xf (p a : ℕ) (x : Space) : ℝ := ∑ t ∈ range (o0 + nH), Xc p a t * bf p t x
theorem rA_og {A t : ℕ} (hA : A < 2) (ht : t < ng A) : rA (og A + t) = A ∧ og A + t < o0 + ng 0 + ng 1 := by
  unfold rA og; /-> ⊢ (if (if A = 0 then o0 else o0 + ng 0) + t < o0 then 2 else if (if A = 0 then o0 else o0 + ng 0) + t < o0 + ng 0 then 0 else 1) = A ∧ (if A = 0 then o0 else o0 + ng 0) + t < o0 + ng 0 + ng 1 -/ interval_cases A <;> simp only [if_true, one_ne_zero, if_false] <;> split_ifs <;> omega
variable (H : Gs.Facts) (K : Pt.Facts) {p : ℕ} (h : p < npt)
include K h
theorem pflat : Flat (ninst + p) := ⟨(K.2.2.1 p h).2.2.2.1, K.1.2.1⟩
theorem ppos {A} (hA : A < 2) : pos (pI p) A = pos (ninst + p) A := by
  unfold pos; congr 1; ext k; /-> k : Fin 3  ⊢ wx (gw (pI p) ↑k) A = wx (gw (ninst + p) ↑k) A -/ exact (K.2.2.1 p h).2.2.2.2.1 k k.2 A hA
theorem pgp {i} (hi : i < n2) (v) : gp (pI p) i v = gp (ninst + p) i v := by unfold gp; /-> ⊢ (fun x => hermiteGauss (sa (ps i)) (fun k => pl i ↑k + dv v ↑k) (pos (pI p) (ss (ps i)) - x)) = fun x => hermiteGauss (sa (ps i)) (fun k => pl i ↑k + dv v ↑k) (pos (ninst + p) (ss (ps i)) - x) -/ rw [ppos K h (K.1.2.2.1 i hi)]
theorem pJ3 {A i j} (hA : A < 2) (hi : i < n2) (hj : j < n2) (s v u) : J3 (pI p) A s i v j u = J3 (ninst + p) A s i v j u := by
  rw [J3_eq _ (by omega), J3_eq _ (by omega), ppos K h hA, pgp K h hi, pgp K h hj]
theorem pLam {A i j} (hA : A < 2) (hi : i < n2) (hj : j < n2) (s) : Lam (pI p) A s i j = Lam (ninst + p) A s i j := by
  simp only [Lam, Je, pJ3 K h hA hi hj]
theorem pJee {A i j} (hA : A < 2) (hi : i < n2) (hj : j < n2) (s) : Jee (pI p) A s i j = Jee (ninst + p) A s i j := by
  simp only [Jee, Je, pJ3 K h hA hi hj]
theorem prf {t} (ht : t < o0 + ng 0 + ng 1) (x) : rf (pI p) (pI p) t x = rf (ninst + p) (pI p) t x :=
  scg fun m hm => by simp only [ep, pgp K h (K.1.2.2.2.2 t ht m hm).1]
theorem GG_eq {t u} (ht : t < o0 + ng 0 + ng 1) (hu : u < o0 + ng 0 + ng 1) : GG (pI p) t u =
    ∫ x, GS (if rA t < 2 then td (iT (pI p) (rA t)) else 0) (pos (ninst + p) (rA t % 2)) x * (rf (ninst + p) (pI p) t x * rf (ninst + p) (pI p) u x) := by
  refine (scg fun b hb => ?_).trans (int_right (GS_slow _ _) (fun m => (ep_trial _ (rk u m)).rapid) (rf_trial _ _ _).rapid _ _)
  --> b : ℕ;  hb : b < rl u
  --> ⊢ rT (pI p) u b * TD2 (pI p) t (rk u b) = rT (pI p) u b * ∫ (x : Space), … * (rf (ninst + p) (pI p) t x * ep (ninst + p) (rk u b) x)
  congr 1
  --> ⊢ TD2 (pI p) t (rk u b) = …
  refine (scg fun a ha => ?_).trans (int_left (GS_slow _ _) (fun m => (ep_trial _ (rk t m)).rapid) (ep_trial _ _).rapid _ _)
  --> a : ℕ;  ha : a < rl t
  --> ⊢ (rT (pI p) t a * if rk u b ≤ rk t a then D2 (pI p) (rA t) (rk t a) (rk u b) else D2 (pI p) (rA t) (rk u b) (rk t a)) = rT (pI p) t a * ∫ (x : Space), … * (ep (ninst + p) (rk t a) x * ep (ninst + p) (rk u b) x)
  have x := (K.1.2.2.2.2 t ht a ha).1; have y := (K.1.2.2.2.2 u hu b hb).1
  --> x : rk t a < n2;  y : rk u b < n2
  have A2 : rA t % 2 < 2 := by omega
  congr 1; by_cases l : rk u b ≤ rk t a
  --> l : rk u b ≤ rk t a
  --> ⊢ (if rk u b ≤ rk t a then D2 (pI p) (rA t) (rk t a) (rk u b) else D2 (pI p) (rA t) (rk u b) (rk t a)) = …
  · rw [if_pos l, D2, if_pos l, pJee K h A2 x y, Jee_eq (pflat K h) (by omega)]
  --> l : ¬rk u b ≤ rk t a
  --> ⊢ (if rk u b ≤ rk t a then D2 (pI p) (rA t) (rk t a) (rk u b) else D2 (pI p) (rA t) (rk u b) (rk t a)) = …
  · rw [if_neg l, D2, if_pos (by omega), pJee K h A2 y x, Jee_eq (pflat K h) (by omega)]; /-> ⊢ ∫ (x : Space), … * (ep (ninst + p) (rk u b) x * ep (ninst + p) (rk t a) x) = ∫ (x : Space), GS (if rA t < 2 then td (iT (pI p) (rA t)) else 0) (pos (ninst + p) (rA t % 2)) x * … -/ simp only [mul_comm (ep _ (rk u b) _)]
theorem RR_rw {c u χ} (D : Dec (ninst + p) c u χ) {t} (ht : t < o0 + ng 0 + ng 1) :
    Rw c (rp t) (RR p t) (∫ x, rf (ninst + p) (pI p) t x * (GS (fs (pI p) (rA t)) (pos (ninst + p) (rA t % 2)) x * u x + χ x)) := by
  have k := K.1.2.2.2.2 t ht
  --> k : ∀ m < rl t, rk t m < n2 ∧ par (rk t m) = rp t
  have := D.tu; have := D.tc
  --> this✝ : Trial u;  this : Trial χ
  refine Rw.lin (rT (pI p) t) (by fun_prop) (fun m => ep_trial _ (rk t m)) (fun m hm => D.lam (pflat K h) (by omega) _ (by have := k m hm; /-> m : ℕ;  hm : m < rl t;  this : rk t m < n2 ∧ par (rk t m) = rp t  ⊢ rk t m < n2 + nH -/ omega))
    (fun m hm z => (z (k m hm).2).elim) fun i hi => ?_
  --> i : ℕ;  hi : i < n2 + nH
  --> ⊢ RR p t i = if par i = rp t then ∑ m ∈ range (rl t), rT (pI p) t m * Lam (ninst + p) (rA t % 2) (fs (pI p) (rA t)) (rk t m) i else 0
  unfold RR; by_cases l : i < n2
  --> l : i < n2  ⊢ (if i < n2 then R2 (pI p) i t else RH p (i - n2) t) = …
  · rw [if_pos l, R2]; congr 1; /-> ⊢ ∑ m ∈ range (rl t), rT (pI p) t m * Lam2 (pI p) (rA t) i (rk t m) = … -/ exact scg fun m hm => by rw [Lam2, pLam K h (by omega) (k m hm).1 l]
  --> l : ¬i < n2  ⊢ (if i < n2 then R2 (pI p) i t else RH p (i - n2) t) = …
  · simp only [if_neg l, RH, LamH, show n2 + (i - n2) = i by omega]
theorem hf_psd : psd nK fun a b => (if a = b then 1 else 0) - ∫ x, GS (td (pT p)) (pos (ninst + p) 2) x * (hf p a x * hf p b x) := by
  obtain ⟨-, -, -, -, -, -, -, -, -, -, -, -, -, P, -⟩ := K.2.2.1 p h
  --> P : psd nK fun t u => if u ≤ t then ↑(if t = u then 1 else 2) * (↑(if t = u then 1 else 0) - ∑ b ∈ range (u + 1), TH p u b * TDH p t b) else 0
  refine psd_low P (fun i _ j _ => by simp only [eq_comm (a := i), mul_comm (hf p i _)]) fun t _ u l => ?_
  --> t : ℕ;  x✝ : t < nK;  u : ℕ;  l : u ≤ t
  --> ⊢ ((if u ≤ t then ↑(if t = u then 1 else 2) * (↑(if t = u then 1 else 0) - ∑ b ∈ range (u + 1), TH p u b * TDH p t b) else 0) + if t ≤ u then ↑(if u = t then 1 else 2) * (↑(if u = t then 1 else 0) - ∑ b ∈ range (t + 1), TH p t b * TDH p u b) else 0) = 2 * ((if t = u then 1 else 0) - ∫ (x : Space), … * (hf p t x * hf p u x))
  have e : ∑ b ∈ range (u + 1), TH p u b * TDH p t b = ∫ x, GS (td (pT p)) (pos (ninst + p) 2) x * (hf p t x * hf p u x) := by
    refine (scg fun b hb => ?_).trans (int_right (GS_slow _ _) (fun m => (ep_trial _ (hk m)).rapid) (hf_trial _ _).rapid _ _)
    --> b : ℕ;  hb : b < u + 1
    --> ⊢ TH p u b * TDH p t b = TH p u b * ∫ (x : Space), … * (hf p t x * ep (ninst + p) (hk b) x)
    congr 1; rw [TDH, if_pos (by omega)]
    --> ⊢ (∑ a ∈ range (t + 1), TH p t a * if b ≤ a then DH p a b else DH p b a) = …
    refine (scg fun a ha => ?_).trans (int_left (GS_slow _ _) (fun m => (ep_trial _ (hk m)).rapid) (ep_trial _ _).rapid _ _)
    --> a : ℕ;  ha : a < t + 1
    --> ⊢ (TH p t a * …) = TH p t a * ∫ (x : Space), … * (ep (ninst + p) (hk a) x * ep (ninst + p) (hk b) x)
    congr 1; by_cases l : b ≤ a
    --> l : b ≤ a  ⊢ (if b ≤ a then DH p a b else DH p b a) = …
    · rw [if_pos l, DH, if_pos l, Jee_eq (pflat K h) (by omega)]
    --> l : ¬b ≤ a  ⊢ (if b ≤ a then DH p a b else DH p b a) = …
    · rw [if_neg l, DH, if_pos (by omega), Jee_eq (pflat K h) (by omega)]; /-> ⊢ ∫ (x : Space), … * (ep (ninst + p) (hk b) x * ep (ninst + p) (hk a) x) = ∫ (x : Space), GS (td (pT p)) (pos (ninst + p) 2) x * … -/ simp only [mul_comm (ep _ (hk b) _)]
  rcases l.eq_or_lt with rfl | l
  --> x✝ : u < nK;  l : u ≤ u
  --> e : ∑ b ∈ range (u + 1), TH p u b * TDH p u b = ∫ (x : Space), … * (hf p u x * hf p u x)
  --> ⊢ ((if u ≤ u then ↑(if u = u then 1 else 2) * (↑(if u = u then 1 else 0) - ∑ b ∈ range (u + 1), TH p u b * TDH p u b) else 0) + if u ≤ u then ↑(if u = u then 1 else 2) * (↑(if u = u then 1 else 0) - ∑ b ∈ range (u + 1), TH p u b * TDH p u b) else 0) = 2 * ((if u = u then 1 else 0) - ∫ (x : Space), … * (hf p u x * hf p u x))
  · simp only [le_refl, if_true, e]; /-> ⊢ ↑1 * (↑1 - …) + ↑1 * (↑1 - ∫ (x : Space), GS (td (pT p)) (pos (ninst + p) 2) x * (hf p u x * hf p u x)) = 2 * (1 - ∫ (x : Space), GS (td (pT p)) (pos (ninst + p) 2) x * (hf p u x * hf p u x)) -/ ring
  --> l : u < t
  · simp only [if_pos l.le, if_neg l.not_ge, if_neg l.ne', e]; /-> ⊢ ↑2 * (↑0 - …) + 0 = 2 * (0 - ∫ (x : Space), GS (td (pT p)) (pos (ninst + p) 2) x * (hf p t x * hf p u x)) -/ ring
include H
theorem Xn_eq (a) : Xn p a = ∫ x, xf p a x ^ 2 := by
  have g {t u} (l : u ≤ t) : GB p t u = ∫ x, bf p u x * bf p t x := by
    unfold GB bf; by_cases x : t < o0
    --> x : t < o0
    --> ⊢ (if t < o0 then G2 (pI p) u t else GH p u (t - o0)) = ∫ (x : Space), (if u < o0 then rf (ninst + p) (pI p) u else ep (ninst + p) (n2 + (u - o0))) x * (if t < o0 then rf (ninst + p) (pI p) t else ep (ninst + p) (n2 + (t - o0))) x
    · have y : u < o0 := by omega
      rw [if_pos x, G2, GG_eq K h (by omega) (by omega)]; /-> ⊢ ∫ (x : Space), GS (if rA u < 2 then td (iT (pI p) (rA u)) else 0) (pos (ninst + p) (rA u % 2)) x * (rf (ninst + p) (pI p) u x * rf (ninst + p) (pI p) t x) = … -/ simp [rA, x, y, GS_one H]
    --> x : ¬t < o0
    --> ⊢ (if t < o0 then G2 (pI p) u t else GH p u (t - o0)) = ∫ (x : Space), (if u < o0 then rf (ninst + p) (pI p) u else ep (ninst + p) (n2 + (u - o0))) x * (if t < o0 then rf (ninst + p) (pI p) t else ep (ninst + p) (n2 + (t - o0))) x
    simp only [if_neg x, GH, SE, Jee_eq (pflat K h) (show 0 < 3 by omega)]; split_ifs
    --> h✝ : u < o0
    --> ⊢ ∑ x ∈ range (rl u), rT (pI p) u x * ∫ (x_1 : Space), GS 0 (pos (ninst + p) 0) x_1 * (ep (ninst + p) (rk u x) x_1 * ep (ninst + p) (n2 + (t - o0)) x_1) = ∫ (x : Space), rf (ninst + p) (pI p) u x * ep (ninst + p) (n2 + (t - o0)) x
    · rw [int_left (GS_slow _ _) (fun m => (ep_trial _ (rk u m)).rapid) (ep_trial _ _).rapid]; /-> ⊢ ∫ (x : Space), GS 0 (pos (ninst + p) 0) x * ((∑ m ∈ range (rl u), rT (pI p) u m * ep (ninst + p) (rk u m) x) * ep (ninst + p) (n2 + (t - o0)) x) = … -/ simp only [GS_one H, one_mul, rf]
    --> h✝ : ¬u < o0
    --> ⊢ ∫ (x : Space), GS 0 (pos (ninst + p) 0) x * (ep (ninst + p) (n2 + (u - o0)) x * ep (ninst + p) (n2 + (t - o0)) x) = ∫ (x : Space), ep (ninst + p) (n2 + (u - o0)) x * ep (ninst + p) (n2 + (t - o0)) x
    · simp only [GS_one H, one_mul]
  unfold Xn xf; generalize o0 + nH = n
  --> n : ℕ
  --> ⊢ (∑ t ∈ range n, if bp t = Xp p a then Xc p a t * (Xc p a t * GB p t t + 2 * ∑ u ∈ range t, Xc p a u * GB p t u) else 0) = ∫ (x : Space), (∑ t ∈ range n, Xc p a t * bf p t x) ^ 2
  induction n with
  --> ⊢ (∑ t ∈ range 0, …) = ∫ (x : Space), (∑ t ∈ range 0, Xc p a t * bf p t x) ^ 2
  | zero => simp
  | succ n ih =>
    --> ih : (∑ t ∈ range n, if bp t = Xp p a then Xc p a t * (Xc p a t * GB p t t + 2 * ∑ u ∈ range t, Xc p a u * GB p t u) else 0) = ∫ (x : Space), (∑ t ∈ range n, Xc p a t * bf p t x) ^ 2
    --> ⊢ (∑ t ∈ range (n + 1), …) = ∫ (x : Space), (∑ t ∈ range (n + 1), Xc p a t * bf p t x) ^ 2
    rw [sum_range_succ, ih]; simp only [sum_range_succ]; split_ifs with z
    --> z : bp n = Xp p a
    --> ⊢ (∫ (x : Space), (∑ t ∈ range n, Xc p a t * bf p t x) ^ 2) + Xc p a n * (Xc p a n * GB p n n + 2 * ∑ u ∈ range n, Xc p a u * GB p n u) = ∫ (x : Space), (∑ t ∈ range n, Xc p a t * bf p t x + Xc p a n * bf p n x) ^ 2
    · rw [g le_rfl, scg (n := n) (f := fun u => Xc p a u * GB p n u) fun u hu => by rw [g hu.le],
        int_lin n _ (g := fun x => (∑ t ∈ range n, Xc p a t * bf p t x) * bf p n x) (fun _ _ => by fun_prop) fun x => by simp only [sum_mul, mul_assoc]]
      --> ⊢ … + Xc p a n * ((Xc p a n * ∫ (x : Space), bf p n x * bf p n x) + 2 * ∫ (x : Space), (∑ t ∈ range n, Xc p a t * bf p t x) * bf p n x) = …
      rw [← integral_const_mul, ← integral_const_mul, ← integral_add (by fun_prop) (by fun_prop), ← integral_const_mul, ← integral_add (by fun_prop) (by fun_prop)]
      --> ⊢ ∫ (a_1 : Space), (∑ t ∈ range n, Xc p a t * bf p t a_1) ^ 2 + Xc p a n * (Xc p a n * (bf p n a_1 * bf p n a_1) + 2 * ((∑ t ∈ range n, Xc p a t * bf p t a_1) * bf p n a_1)) = …
      congr 1; ext x; /-> x : Space  ⊢ (∑ t ∈ range n, Xc p a t * bf p t x) ^ 2 + Xc p a n * (Xc p a n * (bf p n x * bf p n x) + 2 * ((∑ t ∈ range n, Xc p a t * bf p t x) * bf p n x)) = … -/ ring
    --> z : ¬bp n = Xp p a
    --> ⊢ (∫ (x : Space), (∑ t ∈ range n, Xc p a t * bf p t x) ^ 2) + 0 = ∫ (x : Space), (∑ t ∈ range n, Xc p a t * bf p t x + Xc p a n * bf p n x) ^ 2
    · simp [show Xc p a n = 0 by simp [Xc, z]]
theorem pg_of (F : Rad.Facts) (T : TailOK) (MB : ∀ r < ninst, MBG r) : PG p := by
  obtain ⟨hr, ht, hA, z, -, x0, x1, x2, y0, y1, y2, sh, hc, -, P⟩ := K.2.2.1 p h
  --> hr : pI p < ninst;  ht : pT p < ntype;  hA : bA (tB (pT p)) = 2
  --> z : ∀ A < 3, wx (gw (ninst + p) 2) A = 0;  x0 : wx (gw (ninst + p) 0) 0 = 0
  --> x1 : wx (gw (ninst + p) 0) 1 = iR (pI p);  x2 : wx (gw (ninst + p) 0) 2 = px p
  --> y0 : wx (gw (ninst + p) 1) 0 = 0;  y1 : wx (gw (ninst + p) 1) 1 = 0
  --> y2 : wx (gw (ninst + p) 1) 2 = py p
  --> sh : ts (pT p) + 2 * tsm (pT p) + (ts (iT (pI p) 0) + 2 * tsm (iT (pI p) 0)) + (ts (iT (pI p) 1) + 2 * tsm (iT (pI p) 1)) ≤ 1
  --> hc : pc p ≤ iC (pI p) - 2 * ∑ a ∈ range (nX p), Xn p a
  --> P : psd (n2 + nH) fun i j => if j ≤ i ∧ par i = par j then ↑(if i = j then 1 else 2) * MM p i j else 0
  have p0 : pt 0 0 = pos (ninst + p) 0 := by ext k; /-> k : Fin 3  ⊢ (pt 0 0).ofLp k = (pos (ninst + p) 0).ofLp k -/ fin_cases k <;> simp [pos, x0, y0, z]
  have p1 : pt (iR (pI p)) 0 = pos (ninst + p) 1 := by ext k; /-> k : Fin 3  ⊢ (pt (iR (pI p)) 0).ofLp k = (pos (ninst + p) 1).ofLp k -/ fin_cases k <;> simp [pos, x1, y1, z]
  have p2 : pt (px p) (py p) = pos (ninst + p) 2 := by ext k; /-> k : Fin 3  ⊢ (pt (px p) (py p)).ofLp k = (pos (ninst + p) 2).ofLp k -/ fin_cases k <;> simp [pos, x2, y2, z]
  clear x0 x1 x2 y0 y1 y2 z
  have hk0 : 0 < kap := by have := F.1; clear * - this; tauto
  have fl := pflat K h
  --> fl : Flat (ninst + p)
  have hF : nF ≤ n2 := H.1.2.2.2
  simp only [Xn_eq H K h] at hc
  --> hc : pc p ≤ iC (pI p) - 2 * ∑ x ∈ range (nX p), ∫ (x_1 : Space), xf p x x_1 ^ 2
  unfold PG; rw [p0, p1, p2]
  --> ⊢ Good W (fun x => 1 / 2 - tm (pT p) * GX (bga (tB (pT p))) (pos (ninst + p) 2) x - tm (iT (pI p) 0) * GX (bga (tB (iT (pI p) 0))) (pos (ninst + p) 0) x - tm (iT (pI p) 1) * GX (bga (tB (iT (pI p) 1))) (pos (ninst + p) 1) x) (fun x => kap - GS (tV (pT p)) (pos (ninst + p) 2) x - GS (tV (iT (pI p) 0)) (pos (ninst + p) 0) x - GS (tV (iT (pI p) 1)) (pos (ninst + p) 1) x) (pc p)
  refine (MB _ hr _ _ (nX p) (xf p) (by fun_prop) (by fun_prop) (fun a => by unfold xf; fun_prop) fun ψ hψ => ?_).weaken hc
  --> ψ : Space → ℝ;  hψ : Test ψ
  --> ⊢ 0 ≤ (q1 … … ψ + S2 nph fun p_1 q => Bs (pI p) p_1 q * ((∫ (y : Space), rf (pI p) (pI p) p_1 y * ψ y) * ∫ (y : Space), rf (pI p) (pI p) q y * ψ y)) + ∑ a ∈ range (nX p), (∫ (y : Space), xf p a y * ψ y) ^ 2
  have q (a b c : ℕ) (A B C : Space) : q1 (fun x => 1 / 2 - tm a * GX (bga (tB a)) A x - tm b * GX (bga (tB b)) B x - tm c * GX (bga (tB c)) C x)
      (fun x => kap - GS (tV a) A x - GS (tV b) B x - GS (tV c) C x) ψ = Lf ψ ψ - Loss a A ψ - Loss b B ψ - Loss c C ψ := by
    have := hψ.trial; clear * - this
    --> this : Trial ψ
    rw [Lf_self this]; simp (disch := fun_prop) only [q1, Loss, sub_mul, integral_sub, integral_const_mul]; ring
  rw [q]; clear q
  --> ⊢ 0 ≤ (Lf ψ ψ - Loss (pT p) (pos (ninst + p) 2) ψ - Loss (iT (pI p) 0) (pos (ninst + p) 0) ψ - Loss (iT (pI p) 1) (pos (ninst + p) 1) ψ + …) + …
  obtain ⟨c, u, χ, D, rfl⟩ := dec_ex hk0 (ninst + p) hψ
  --> c : ℕ → ℝ;  u χ : Space → ℝ;  D : Dec (ninst + p) c u χ;  hψ : Test fun x => u x + χ x  ⊢ (long)
  have tu := D.tu; have tc := D.tc
  --> tu : Trial u;  tc : Trial χ  ⊢ (long)
  have tl {t} (ht : t < ntype) := T t ht (ninst + p) χ tc fun i a b => by rw [D.o i b, if_neg (by omega)]
  --> tl : ∀ {t : ℕ}, t < ntype → 0 ≤ form₁ (fun x => kap - GS (tO t) (pos (ninst + p) (bA (tB t))) x) χ χ
  --> ⊢ (long)
  have aH := D.atom F ht (hA ▸ tl ht) (hf_trial p) (hf_psd K h)
  --> aH : (Loss (pT p) (pos (ninst + p) 2) fun x => u x + χ x) + ∑ a ∈ range nK, (∫ (x : Space), hf p a x * (GS (tb (pT p)) (pos (ninst + p) 2) x * u x + χ x)) ^ 2 ≤ PU (pT p) (pos (ninst + p) 2) u + (ts (pT p) + 2 * tsm (pT p)) * Lf χ χ
  --> ⊢ (long)
  have aA {A} (hA : A < 2) := D.atom F (m := ng A) (P := pos (ninst + p) A) (K.2.1 _ hr A hA).1 (by have := tl (K.2.1 _ hr A hA).1; /-> A : ℕ;  hA : A < 2;  this : 0 ≤ form₁ (fun x => kap - GS (tO (iT (pI p) A)) (pos (ninst + p) (bA (tB (iT (pI p) A)))) x) χ χ  ⊢ 0 ≤ form₁ (fun x => kap - GS (tO (iT (pI p) A)) (pos (ninst + p) A) x) χ χ -/ rwa [(K.2.1 _ hr A hA).2.1] at this)
    (fun t => rf_trial (ninst + p) (pI p) (og A + t)) (psd_cg (K.2.1 _ hr A hA).2.2 fun i hi j hj => by
      --> A : ℕ;  hA : A < 2;  i : ℕ;  hi : i < ng A;  j : ℕ;  hj : j < ng A
      --> ⊢ ↑(if i = j then 1 else 0) - GG (pI p) (og A + i) (og A + j) = (if i = j then 1 else 0) - ∫ (x : Space), GS (td (iT (pI p) A)) (pos (ninst + p) A) x * (rf (ninst + p) (pI p) (og A + i) x * rf (ninst + p) (pI p) (og A + j) x)
      rw [GG_eq K h (rA_og hA hi).2 (rA_og hA hj).2, (rA_og hA hi).1, if_pos hA, Nat.mod_eq_of_lt hA]; push_cast; /-> ⊢ … = (if i = j then 1 else 0) - ∫ (x : Space), GS (td (iT (pI p) A)) (pos (ninst + p) A) x * (rf (ninst + p) (pI p) (og A + i) x * rf (ninst + p) (pI p) (og A + j) x) -/ rfl)
  --> aA : ∀ {A : ℕ}, A < 2 → (Loss (iT (pI p) A) (pos (ninst + p) A) fun x => u x + χ x) + ∑ a ∈ range (ng A), (∫ (x : Space), rf (ninst + p) (pI p) (og A + a) x * (GS (tb (iT (pI p) A)) (pos (ninst + p) A) x * u x + χ x)) ^ 2 ≤ PU (iT (pI p) A) (pos (ninst + p) A) u + (ts (iT (pI p) A) + 2 * tsm (iT (pI p) A)) * Lf χ χ
  --> ⊢ (long)
  have rG {A} (hA : A < 2) t (ht : t < ng A) : Rw c (rp (og A + t)) (RR p (og A + t))
      (∫ x, rf (ninst + p) (pI p) (og A + t) x * (GS (tb (iT (pI p) A)) (pos (ninst + p) A) x * u x + χ x)) := by
    have := RR_rw K h D (rA_og hA ht).2
    --> this : Rw c (rp (og A + t)) (RR p (og A + t)) (∫ (x : Space), rf (ninst + p) (pI p) (og A + t) x * (GS (fs (pI p) (rA (og A + t))) (pos (ninst + p) (rA (og A + t) % 2)) x * u x + χ x))
    rwa [(rA_og hA ht).1, fs, if_pos hA, Nat.mod_eq_of_lt hA] at this
  have rP t (ht : t < o0) : Rw c (rp t) (RR p t) (∫ x, rf (ninst + p) (pI p) t x * (u x + χ x)) := by
    simpa [rA, ht, fs, GS_one H] using RR_rw K h D (t := t) (by omega)
  have rφ t (ht : t < nph) : Rw c (rp t) (RR p t) (∫ x, rf (pI p) (pI p) t x * (u x + χ x)) := by
    have := K.1.1; simp only [prf K h (t := t) (by omega)]; /-> this : nph ≤ o0  ⊢ Rw c (rp t) (RR p t) (∫ (x : Space), rf (ninst + p) (pI p) t x * (u x + χ x)) -/ exact rP t (by omega)
  have rB t (ht : t < o0 + nH) : Rw c (bp t) (RB p t) (∫ x, bf p t x * (u x + χ x)) := by
    unfold bp RB bf; by_cases l : t < o0
    --> l : t < o0
    --> ⊢ Rw c (if t < o0 then rp t else par (n2 + (t - o0))) (fun i => if t < o0 then RR p t i else NH p (t - o0) i) (∫ (x : Space), (if t < o0 then rf (ninst + p) (pI p) t else ep (ninst + p) (n2 + (t - o0))) x * (u x + χ x))
    · simp only [if_pos l]; /-> ⊢ Rw c (rp t) (fun i => RR p t i) (∫ (x : Space), rf (ninst + p) (pI p) t x * (u x + χ x)) -/ exact rP t l
    --> l : ¬t < o0
    --> ⊢ Rw c (if t < o0 then rp t else par (n2 + (t - o0))) (fun i => if t < o0 then RR p t i else NH p (t - o0) i) (∫ (x : Space), (if t < o0 then rf (ninst + p) (pI p) t else ep (ninst + p) (n2 + (t - o0))) x * (u x + χ x))
    · simpa only [if_neg l, NH, GS_one H, one_mul] using D.lam fl (A := 0) (by omega) 0 (k := n2 + (t - o0)) (by omega)
  have rX a (ha : a < nX p) : Rw c (Xp p a) (fun i => XR p i a) (∫ x, xf p a x * (u x + χ x)) :=
    Rw.lin (Xc p a) hψ.rapid (bf_trial p) rB (fun m _ z => by simp [Xc, z]) fun i _ => by simp only [XR, ha, true_and]
  have rH t (ht : t < nK) : Rw c (hp t) (fun i => CH p i t) (∫ x, hf p t x * (GS (tb (pT p)) (pos (ninst + p) 2) x * u x + χ x)) :=
    Rw.lin (TH p t) (by clear * - tu tc; fun_prop) (fun m => ep_trial _ (hk m)) (fun m hm => D.lam fl (by omega) _ (K.1.2.2.2.1 m (by omega)))
      (fun m _ z => if_neg z) fun i _ => rfl
  have Q := ((((((((D.lm H fl).sub (D.pot fl (A := 0) (by omega) (iT (pI p) 0))).sub (D.pot fl (A := 1) (by omega) (iT (pI p) 1))).add (QF.bs (pI p) rφ)).add
    (QF.sq (rG two_pos))).add (QF.sq (rG one_lt_two))).sub (D.pot fl (A := 2) (by omega) (pT p))).add (QF.sq rH)).add (QF.sq rX)
  have N := (psd_low P (fun i _ j _ => Q.s i j) (fun i hi j l => by
    --> i : ℕ;  hi : i < n2 + nH;  j : ℕ;  l : j ≤ i  ⊢ (long)
    by_cases e : par i = par j
    swap
    --> e : ¬par i = par j  ⊢ (long)
    · rw [Q.z i hi j (by omega) e]; simp only [e, Ne.symm e, and_false, if_false]; /-> ⊢ 0 + 0 = 2 * 0 -/ ring
    --> e : par i = par j  ⊢ (long)
    trans 2 * MM p i j
    --> ⊢ ((if j ≤ i ∧ par i = par j then ↑(if i = j then 1 else 2) * MM p i j else 0) + if i ≤ j ∧ par j = par i then ↑(if j = i then 1 else 2) * MM p j i else 0) = 2 * MM p i j
    · rcases l.eq_or_lt with rfl | l
      --> hi : j < n2 + nH;  l : j ≤ j;  e : par j = par j
      --> ⊢ ((if j ≤ j ∧ par j = par j then ↑(if j = j then 1 else 2) * MM p j j else 0) + if j ≤ j ∧ par j = par j then ↑(if j = j then 1 else 2) * MM p j j else 0) = 2 * MM p j j
      · simp only [le_refl, and_self, if_true]; /-> ⊢ ↑1 * MM p j j + ↑1 * MM p j j = 2 * MM p j j -/ ring
      --> l : j < i
      · simp only [l.le, e, and_self, if_true, l.not_ge, false_and, if_false, l.ne']; /-> ⊢ ↑2 * MM p i j + 0 = 2 * MM p i j -/ ring
    --> ⊢ 2 * MM p i j = 2 * (Lm (ninst + p) i j - Pot (ninst + p) 0 (iT (pI p) 0) i j - Pot (ninst + p) 1 (iT (pI p) 1) i j + ∑ t ∈ range nph, (∑ q ∈ range nph, Bs (pI p) t q * RR p q i) * RR p t j + ∑ t ∈ range (ng 0), RR p (og 0 + t) i * RR p (og 0 + t) j + ∑ t ∈ range (ng 1), RR p (og 1 + t) i * RR p (og 1 + t) j - Pot (ninst + p) 2 (pT p) i j + ∑ t ∈ range nK, CH p i t * CH p j t + ∑ t ∈ range (nX p), XR p i t * XR p j t)
    rw [MM]; congr 4
    --> ⊢ (if i < n2 then M2 (pI p) i j else M3 p i j) = …
    by_cases x : i < n2
    --> x : i < n2
    · have y : j < n2 := by omega
      simp only [M2, l, e, and_self, if_true, x, y, RR, BR2, Lm, Pot, Pv, pLam K h two_pos x y, pJ3 K h two_pos x y, pJ3 K h one_lt_two x y]
    --> x : ¬i < n2
    · have r t : RH p (i - n2) t = RR p t i := (if_neg x).symm
      simp only [if_neg x, M3, BRH, r, NH, Lm, if_neg (show ¬i < nF by omega), show n2 + (i - n2) = i by omega]) c).trans_eq Q.v
  have L := Lf_sq tu tc 1
  --> L : (Lf (fun x => u x + 1 * χ x) fun x => u x + 1 * χ x) = Lf u u + 2 * 1 * Lf u χ + 1 ^ 2 * Lf χ χ
  --> ⊢ (long)
  simp only [one_mul, D.L] at L
  --> L : (Lf (fun x => u x + χ x) fun x => u x + χ x) = Lf u u + 2 * 1 * 0 + 1 ^ 2 * Lf χ χ  ⊢ (long)
  have := mul_le_mul_of_nonneg_right sh (Lf_nn hk0 tc)
  --> this : (ts (pT p) + 2 * tsm (pT p) + (ts (iT (pI p) 0) + 2 * tsm (iT (pI p) 0)) + (ts (iT (pI p) 1) + 2 * tsm (iT (pI p) 1))) * Lf χ χ ≤ 1 * Lf χ χ
  --> ⊢ (long)
  linarith only [N, L, this, aH, aA two_pos, aA one_lt_two]
end LB
end
end

-- Module Mb
def Mb.Facts : Prop :=
  (((0 : ℝ) ≤ (Numerics.«Yg»)) ∧ (((0 : ℕ) < (Numerics.«nph»)) ∧ ((∀ «i» : ℕ, «i» < (Numerics.«nF») → (((Numerics.«Yg») < (Numerics.«sa» (Numerics.«ps» «i»))) ∧ (∀ «k» : ℕ, «k» < (3 : ℕ) → (((Numerics.«pl» «i» «k») < (2 : ℕ)) ∧ (∀ «j» : ℕ, «j» < (Numerics.«nF») → … (the rest restates the numerics in Lean)
section
noncomputable section
open MeasureTheory Finset QM Numerics Real QM.HermiteGaussian
namespace LB
set_option maxHeartbeats 200000
def HI {X : Type*} [MeasureSpace X] (g : X → ℝ) (v : ℝ) : Prop := Integrable g ∧ ∫ x, g x = v
theorem HI.lin {X : Type*} [MeasureSpace X] {n : ℕ} (a : ℕ → ℝ) {f : ℕ → X → ℝ} {v : ℕ → ℝ} (h : ∀ m < n, HI (f m) (v m)) :
    HI (fun x => ∑ m ∈ range n, a m * f m x) (∑ m ∈ range n, a m * v m) :=
  ⟨integrable_finsetSum _ fun m hm => (h m (mem_range.1 hm)).1.const_mul _,
    (int_lin n a (fun m hm => (h m hm).1) fun _ => rfl).symm.trans (scg fun m hm => by rw [(h m hm).2])⟩
theorem HI.cg {X : Type*} [MeasureSpace X] {f g : X → ℝ} {v w : ℝ} (h : HI f v) (e : ∀ x, f x = g x) (e' : v = w) : HI g w := by
  rwa [← funext e, ← e']
theorem HI.lin2 {X : Type*} [MeasureSpace X] {n k : ℕ} (a b : ℕ → ℝ) (f g : ℕ → X → ℝ) (w : X → ℝ) {v : ℕ → ℕ → ℝ}
    (h : ∀ m < n, ∀ l < k, HI (fun x => f m x * g l x * w x) (v m l)) :
    HI (fun x => (∑ m ∈ range n, a m * f m x) * (∑ l ∈ range k, b l * g l x) * w x) (∑ m ∈ range n, a m * ∑ l ∈ range k, b l * v m l) :=
  (HI.lin a fun m hm => HI.lin b (h m hm)).cg (fun x => by
    --> ⊢ ∑ m ∈ range n, a m * ∑ m_1 ∈ range k, b m_1 * (f m x * g m_1 x * w x) = ((∑ m ∈ range n, a m * f m x) * ∑ l ∈ range k, b l * g l x) * w x
    rw [sum_mul, sum_mul]; refine scg fun m _ => ?_; rw [mul_sum, mul_sum, sum_mul]; exact scg fun l _ => by ring) rfl
theorem D_prod {i j : ℕ} (hi : i < 2) (hj : j < 2) {a b : ℝ} (hp : 0 < a + b) (A B x : ℝ) :
    D i a (A - x) * D j b (B - x) = ∑ t ∈ range (i + j + 1), ec t i j a b (A - B) * D t (a + b) ((a * A + b * B) / (a + b) - x) := by
  have e : exp (-a * (A - x) ^ 2) = exp (-(a * b / (a + b)) * (A - B) ^ 2) * exp (-(a + b) * ((a * A + b * B) / (a + b) - x) ^ 2) / exp (-b * (B - x) ^ 2) := by
    rw [← exp_add, ← exp_sub]; congr 1; field_simp; /-> ⊢ -(a * (A - x) ^ 2 * (a + b)) = -(a * b * (A - B) ^ 2) + -(a * A + b * B - x * (a + b)) ^ 2 - -(b * (a + b) * (B - x) ^ 2) -/ ring
  have := exp_pos (-b * (B - x) ^ 2)
  --> this : 0 < rexp (-b * (B - x) ^ 2)
  interval_cases i <;> interval_cases j <;> simp only [sum_range_succ, sum_range_zero, D_succ, D_zero, ec, e, Nat.zero_sub, Nat.sub_self] <;>
    generalize exp (-b * (B - x) ^ 2) = E at * <;> generalize exp (-(a * b / (a + b)) * (A - B) ^ 2) = K <;>
    generalize exp (-(a + b) * ((a * A + b * B) / (a + b) - x) ^ 2) = L <;> norm_num [ec1] <;> field_simp <;> ring
theorem F1_hi {a b : ℝ} (hp : 0 < a + b) (A B : ℝ) {i j : ℕ} (hi : i < 3) (hj : j < 3) :
    HI (fun x => D i a (A - x) * D j b (B - x)) (√(π / (a + b)) * exp (-(2 * a * b / (a + b) * (A - B) * (A - B)) / 2) *
      he2 i j (-(2 * a * b / (a + b) * (A - B))) (-(2 * a * b / (a + b))) (2 * a * b / (a + b) * (A - B)) (-(2 * a * b / (a + b))) (2 * a * b / (a + b))) := by
  have h : 0 < a + b + 0 := by linarith
  exact HI.cg ⟨F1_int h A B 0 i j, I1_eq h A B 0 i j (by omega) (by omega)⟩ (fun x => by simp [F1]) (by simp [I1, I1b])
theorem conv1 {a g : ℝ} (hp : 0 < a + g) (A y : ℝ) {i : ℕ} (hi : i < 3) :
    HI (fun x => D i a (A - x) * exp (-g * (x - y) ^ 2)) (√(π / (a + g)) * D i (a * g / (a + g)) (A - y)) := by
  refine (F1_hi hp A y hi (j := 0) (by norm_num)).cg (fun x => by rw [D_zero]; congr 2; ring) ?_
  --> ⊢ √(π / (a + g)) * rexp (-(2 * a * g / (a + g) * (A - y) * (A - y)) / 2) * he2 i 0 (-(2 * a * g / (a + g) * (A - y))) (-(2 * a * g / (a + g))) (2 * a * g / (a + g) * (A - y)) (-(2 * a * g / (a + g))) (2 * a * g / (a + g)) = √(π / (a + g)) * D i (a * g / (a + g)) (A - y)
  rw [show -(2 * a * g / (a + g) * (A - y) * (A - y)) / 2 = -(a * g / (a + g)) * (A - y) ^ 2 by ring, mul_assoc]; congr 1
  --> ⊢ rexp (-(a * g / (a + g)) * (A - y) ^ 2) * … = D i (a * g / (a + g)) (A - y)
  interval_cases i <;> simp only [D_succ, D_zero, Nat.zero_sub, Nat.sub_self] <;> generalize exp (-(a * g / (a + g)) * (A - y) ^ 2) = E <;>
    norm_num [he2, he] <;> ring
def dfn (w d : ℕ) (x : ℝ) : ℝ := ∑ t ∈ range (dN d), dE w d t * D t (dA d) (dP w d - x)
theorem K1g_eq (w : ℕ) {d e : ℕ} (hd : dN d ≤ 3) (he : dN e ≤ 3) {g y : ℝ} (hy : 0 ≤ y) (hg : -y ≤ g) (h1 : 2 * y < dA d) (h2 : 2 * y < dA e) :
    ∫ z, (∫ x, dfn w d x * exp (-g * (x - z) ^ 2)) * dfn w e z = K1g w d e g := by
  have p1 : 0 < dA d + g := by linarith
  have p2 : 0 < dA d * g / (dA d + g) + dA e := by
    rw [div_add' _ _ _ p1.ne']; refine div_pos ?_ p1
    --> ⊢ 0 < dA d * g + dA e * (dA d + g)
    nlinarith [mul_pos (sub_pos.2 h1) (sub_pos.2 h2), mul_nonneg hy (sub_pos.2 h1).le, mul_nonneg hy (sub_pos.2 h2).le,
      mul_nonneg (show 0 ≤ g + y by linarith) (show 0 ≤ dA d + dA e by linarith)]
  have a (z : ℝ) : ∫ x, dfn w d x * exp (-g * (x - z) ^ 2) = _ :=
    ((HI.lin (n := dN d) (dE w d) fun t ht => conv1 p1 (dP w d) z (i := t) (by omega)).cg (fun x => by
      --> z x : ℝ
      --> ⊢ ∑ m ∈ range (dN d), dE w d m * (D m (dA d) (dP w d - x) * rexp (-g * (x - z) ^ 2)) = dfn w d x * rexp (-g * (x - z) ^ 2)
      unfold dfn; rw [sum_mul]; exact scg fun _ _ => by ring) rfl).2
  --> a : ∀ (z : ℝ), ∫ (x : ℝ), dfn w d x * rexp (-g * (x - z) ^ 2) = ∑ m ∈ range (dN d), dE w d m * (√(π / (dA d + g)) * D m (dA d * g / (dA d + g)) (dP w d - z))
  simp only [a]
  --> ⊢ ∫ (z : ℝ), (∑ m ∈ range (dN d), dE w d m * (√(π / (dA d + g)) * D m (dA d * g / (dA d + g)) (dP w d - z))) * dfn w e z = K1g w d e g
  refine ((HI.lin (n := dN d) (fun t => √(π / (dA d + g)) * dE w d t) fun t ht => HI.lin (n := dN e) (dE w e) fun s hs =>
    F1_hi p2 (dP w d) (dP w e) (i := t) (j := s) (by omega) (by omega)).cg (fun x => ?_) ?_).2
  --> x : ℝ
  --> ⊢ ∑ m ∈ range (dN d), √(π / (dA d + g)) * dE w d m * ∑ m_1 ∈ range (dN e), dE w e m_1 * (D m (dA d * g / (dA d + g)) (dP w d - x) * D m_1 (dA e) (dP w e - x)) = (∑ m ∈ range (dN d), dE w d m * (√(π / (dA d + g)) * D m (dA d * g / (dA d + g)) (dP w d - x))) * dfn w e x
  · unfold dfn; rw [sum_mul]; refine scg fun _ _ => ?_; rw [mul_sum, mul_sum]; /-> x✝ : x✝¹ < dN d  ⊢ ∑ i ∈ range (dN e), √(π / (dA d + g)) * dE w d x✝¹ * (dE w e i * (D x✝¹ (dA d * g / (dA d + g)) (dP w d - x) * D i (dA e) (dP w e - x))) = ∑ i ∈ range (dN e), dE w d x✝¹ * (√(π / (dA d + g)) * D x✝¹ (dA d * g / (dA d + g)) (dP w d - x)) * (dE w e i * D i (dA e) (dP w e - x)) -/ exact scg fun _ _ => by ring
  · simp only [K1g, K1a, K1b, K1c, mul_sum]; exact scg fun _ _ => scg fun _ _ => by ring
theorem dfn_eq (M : Mb.Facts) {i j : ℕ} (hi : i < nF) (hj : j < nF) (k : Fin 3) : dN (dd i j k) ≤ 3 ∧ 2 * Yg < dA (dd i j k) ∧
    ∀ w x, dfn w (dd i j k) x = f1 w (pf i 0 k) x * f1 w (pf j 0 k) x := by
  have z {i} (hi : i < nF) : pf i 0 k % 6 < 2 ∧ Yg < sa (pf i 0 k / 6) := by
    have a := M.1.2.2.1 i hi; have b := (a.2 k k.2).1
    --> a : Yg < sa (ps i) ∧ ∀ k < 3, pl i k < 2 ∧ ∀ j < nF, df (dd i j k) = pf i 0 k ∧ dh (dd i j k) = pf j 0 k ∨ df (dd i j k) = pf j 0 k ∧ dh (dd i j k) = pf i 0 k
    --> b : pl i ↑k < 2
    have : pf i 0 k = 6 * ps i + pl i k := by simp [pf, dv]
    exact ⟨by omega, by rw [show pf i 0 k / 6 = ps i by omega]; /-> ⊢ Yg < sa (ps i) -/ exact a.1⟩
  have key (d) (a : df d % 6 < 2 ∧ Yg < sa (df d / 6)) (b : dh d % 6 < 2 ∧ Yg < sa (dh d / 6)) :
      dN d ≤ 3 ∧ 2 * Yg < dA d ∧ ∀ w x, dfn w d x = f1 w (df d) x * f1 w (dh d) x :=
    ⟨by unfold dN; omega, by unfold dA; linarith [a.2, b.2], fun w x => (D_prod a.1 b.1 (add_pos (sa_pos _) (sa_pos _)) _ _ x).symm⟩
  rcases ((M.1.2.2.1 i hi).2 k k.2).2 j hj with ⟨a, b⟩ | ⟨a, b⟩
  --> a : df (dd i j ↑k) = pf i 0 ↑k;  b : dh (dd i j ↑k) = pf j 0 ↑k
  · simpa only [a, b] using key (dd i j k) (a ▸ z hi) (b ▸ z hj)
  --> a : df (dd i j ↑k) = pf j 0 ↑k;  b : dh (dd i j ↑k) = pf i 0 ↑k
  · simpa only [a, b, mul_comm (f1 _ (pf j 0 k) _)] using key (dd i j k) (a ▸ z hj) (b ▸ z hi)
theorem gg_int (M : Mb.Facts) (r : ℕ) {i j : ℕ} (hi : i < nF) (hj : j < nF) :
    Integrable fun x : Space => gp r i 0 x * gp r j 0 x * exp (-(-(2 * Yg)) * ‖x‖ ^ 2) := by
  have h : 0 < sa (ps i) + sa (ps j) + -(2 * Yg) := by linarith [(M.1.2.2.1 i hi).1, (M.1.2.2.1 j hj).1]
  have := Integrable.fintype_prod (μ := fun _ => volume) fun k : Fin 3 => F1_int h (wx (gw r k) (ss (ps i))) (wx (gw r k) (ss (ps j))) 0 (pl i k + dv 0 k) (pl j k + dv 0 k)
  --> this : Integrable (fun x => ∏ i_1, F1 (pl i ↑i_1 + dv 0 ↑i_1) (pl j ↑i_1 + dv 0 ↑i_1) (sa (ps i)) (sa (ps j)) (-(2 * Yg)) (wx (gw r ↑i_1) (ss (ps i))) (wx (gw r ↑i_1) (ss (ps j))) 0 (x i_1)) (Measure.pi fun x => volume)
  refine ((PiLp.volume_preserving_ofLp (Fin 3)).integrable_comp_of_integrable this).congr (.of_forall fun x => ?_)
  --> x : WithLp 2 (Fin 3 → ℝ)
  --> ⊢ ((fun x => ∏ i_1, F1 (pl i ↑i_1 + dv 0 ↑i_1) (pl j ↑i_1 + dv 0 ↑i_1) (sa (ps i)) (sa (ps j)) (-(2 * Yg)) (wx (gw r ↑i_1) (ss (ps i))) (wx (gw r ↑i_1) (ss (ps j))) 0 (x i_1)) ∘ WithLp.ofLp) x = … x
  simp only [Function.comp, gp_prod, exp_norm_sq, f1_pf, F1, prod_mul_distrib, sub_zero]
def YY (y : Config 2) : ℝ := exp (Yg * ‖y 0 - y 1‖ ^ 2) * gs Ys ‖y 0 - y 1‖
theorem K3 (M : Mb.Facts) (r : ℕ) {i j k l : ℕ} (hi : i < nF) (hj : j < nF) (hk : k < nF) (hl : l < nF) {g : ℝ} (hg : -Yg ≤ g) :
    HI (fun z : Space × Space => gp r i 0 z.1 * gp r j 0 z.1 * exp (-g * ‖z.1 - z.2‖ ^ 2) * (gp r k 0 z.2 * gp r l 0 z.2))
      (∏ c : Fin 3, K1g (gw r c) (dd i j c) (dd k l c) g) := by
  have ct (i) : Continuous fun x => gp r i 0 x := (gp_trial r i 0).continuous
  have I : Integrable fun z : Space × Space => gp r i 0 z.1 * gp r j 0 z.1 * exp (-g * ‖z.1 - z.2‖ ^ 2) * (gp r k 0 z.2 * gp r l 0 z.2) := by
    refine ((gg_int M r hi hj).mul_prod (gg_int M r hk hl)).mono (Continuous.aestronglyMeasurable (by fun_prop)) (.of_forall fun z => ?_)
    --> z : Space × Space
    --> ⊢ ‖…‖ ≤ ‖gp r i 0 z.1 * gp r j 0 z.1 * rexp (- -(2 * Yg) * ‖z.1‖ ^ 2) * (gp r k 0 z.2 * gp r l 0 z.2 * rexp (- -(2 * Yg) * ‖z.2‖ ^ 2))‖
    have : exp (-g * ‖z.1 - z.2‖ ^ 2) ≤ exp (-(-(2 * Yg)) * ‖z.1‖ ^ 2) * exp (-(-(2 * Yg)) * ‖z.2‖ ^ 2) := by
      rw [← exp_add, exp_le_exp]
      --> ⊢ -g * ‖z.1 - z.2‖ ^ 2 ≤ - -(2 * Yg) * ‖z.1‖ ^ 2 + - -(2 * Yg) * ‖z.2‖ ^ 2
      have : ‖z.1 - z.2‖ ^ 2 ≤ 2 * ‖z.1‖ ^ 2 + 2 * ‖z.2‖ ^ 2 := by nlinarith [norm_sub_le z.1 z.2, norm_nonneg (z.1 - z.2), sq_nonneg (‖z.1‖ - ‖z.2‖)]
      nlinarith [mul_le_mul_of_nonneg_left this M.1.1, sq_nonneg ‖z.1 - z.2‖]
    simp only [norm_mul, Real.norm_eq_abs, abs_exp]
    --> ⊢ |gp r i 0 z.1| * |gp r j 0 z.1| * rexp (-g * ‖z.1 - z.2‖ ^ 2) * (|gp r k 0 z.2| * |gp r l 0 z.2|) ≤ |gp r i 0 z.1| * |gp r j 0 z.1| * rexp (- -(2 * Yg) * ‖z.1‖ ^ 2) * (|gp r k 0 z.2| * |gp r l 0 z.2| * rexp (- -(2 * Yg) * ‖z.2‖ ^ 2))
    linarith [mul_le_mul_of_nonneg_left this (show 0 ≤ |gp r i 0 z.1| * |gp r j 0 z.1| * |gp r k 0 z.2| * |gp r l 0 z.2| by positivity)]
  refine ⟨I, (integral_prod_symm _ I).trans ?_⟩
  --> ⊢ ∫ (y : Space) (x : Space), gp r i 0 (x, y).1 * gp r j 0 (x, y).1 * rexp (-g * ‖(x, y).1 - (x, y).2‖ ^ 2) * (gp r k 0 (x, y).2 * gp r l 0 (x, y).2) = ∏ c, …
  rw [← prod_congr rfl fun (c : Fin 3) _ => K1g_eq (gw r c) (dfn_eq M hi hj c).1 (dfn_eq M hk hl c).1 M.1.1 hg (dfn_eq M hi hj c).2.1 (dfn_eq M hk hl c).2.1,
    ← integral_prod_coord]
  --> ⊢ … = ∫ (x : Space), ∏ k_1, (∫ (x_1 : ℝ), dfn (gw r ↑k_1) (dd i j ↑k_1) x_1 * rexp (-g * (x_1 - x.ofLp k_1) ^ 2)) * dfn (gw r ↑k_1) (dd k l ↑k_1) (x.ofLp k_1)
  congr 1; ext y
  --> y : Space
  --> ⊢ ∫ (x : Space), … = ∏ k_1, (∫ (x : ℝ), dfn (gw r ↑k_1) (dd i j ↑k_1) x * rexp (-g * (x - y.ofLp k_1) ^ 2)) * dfn (gw r ↑k_1) (dd k l ↑k_1) (y.ofLp k_1)
  rw [prod_mul_distrib, ← integral_prod_coord, ← integral_mul_const]
  --> ⊢ … = ∫ (a : Space), (∏ k, dfn (gw r ↑k) (dd i j ↑k) (a.ofLp k) * rexp (-g * (a.ofLp k - y.ofLp k) ^ 2)) * ∏ x, dfn (gw r ↑x) (dd k l ↑x) (y.ofLp x)
  simp only [(dfn_eq M hi hj _).2.2, (dfn_eq M hk hl _).2.2, gp_prod, exp_norm_sq, prod_mul_distrib, PiLp.sub_apply]
theorem HI.two {f : Space × Space → ℝ} {v : ℝ} (h : HI f v) : HI (fun y : Config 2 => f (y 0, y 1)) v :=
  ⟨(volume_preserving_finTwoArrow Space).integrable_comp_of_integrable h.1, ((volume_preserving_finTwoArrow Space).integral_comp' f).trans h.2⟩
theorem Y0_eq (M : Mb.Facts) (r : ℕ) {i j k l : ℕ} (hi : i < nF) (hj : j < nF) (hk : k < nF) (h : l ≤ k) :
    HI (fun y : Config 2 => gp r i 0 (y 0) * gp r j 0 (y 0) * (gp r k 0 (y 1) * gp r l 0 (y 1) * YY y)) (Y0s r i j k l) := by
  have a {i j} (hi : i < nF) (e : j ≤ i) : HI (fun y : Config 2 => gp r i 0 (y 0) * gp r j 0 (y 0) * (gp r k 0 (y 1) * gp r l 0 (y 1) * YY y)) (Y0 r i j k l) := by
    refine (HI.lin (n := gl Ys) (gc Ys) fun m _ => (K3 M r hi (e.trans_lt hi) hk (h.trans_lt hk) (g := ga Ys m - Yg) (by linarith [ga_nonneg Ys m])).two).cg (fun y => ?_) ?_
    --> y : Config 2
    --> ⊢ ∑ m ∈ range (gl Ys), gc Ys m * (gp r i 0 (y 0, y 1).1 * gp r j 0 (y 0, y 1).1 * rexp (-(ga Ys m - Yg) * ‖(y 0, y 1).1 - (y 0, y 1).2‖ ^ 2) * (gp r k 0 (y 0, y 1).2 * gp r l 0 (y 0, y 1).2)) = …
    · simp only [YY, gs, mul_sum]; refine scg fun m _ => ?_
      --> m : ℕ;  x✝ : m < gl Ys
      --> ⊢ gc Ys m * (gp r i 0 (y 0) * gp r j 0 (y 0) * rexp (-(ga Ys m - Yg) * ‖y 0 - y 1‖ ^ 2) * (gp r k 0 (y 1) * gp r l 0 (y 1))) = gp r i 0 (y 0) * gp r j 0 (y 0) * (gp r k 0 (y 1) * gp r l 0 (y 1) * (rexp (Yg * ‖y 0 - y 1‖ ^ 2) * (gc Ys m * rexp (-ga Ys m * ‖y 0 - y 1‖ ^ 2))))
      rw [show -(ga Ys m - Yg) * ‖y 0 - y 1‖ ^ 2 = Yg * ‖y 0 - y 1‖ ^ 2 + -ga Ys m * ‖y 0 - y 1‖ ^ 2 by ring, exp_add]; /-> ⊢ gc Ys m * (gp r i 0 (y 0) * gp r j 0 (y 0) * (rexp (Yg * ‖y 0 - y 1‖ ^ 2) * rexp (-ga Ys m * ‖y 0 - y 1‖ ^ 2)) * (gp r k 0 (y 1) * gp r l 0 (y 1))) = … -/ ring
    --> ⊢ ∑ m ∈ range (gl Ys), gc Ys m * ∏ c, K1g (gw r ↑c) (dd i j ↑c) (dd k l ↑c) (ga Ys m - Yg) = Y0 r i j k l
    · simp only [Y0, if_pos (And.intro e h), Fin.prod_univ_three, K1]; /-> ⊢ ∑ x ∈ range (gl Ys), gc Ys x * (K1g (gw r ↑0) (dd i j ↑0) (dd k l ↑0) (ga Ys x - Yg) * K1g (gw r ↑1) (dd i j ↑1) (dd k l ↑1) (ga Ys x - Yg) * K1g (gw r ↑2) (dd i j ↑2) (dd k l ↑2) (ga Ys x - Yg)) = ∑ m ∈ range (gl Ys), gc Ys m * (K1g (gw r 0) (dd i j 0) (dd k l 0) (ga Ys m - Yg) * K1g (gw r 1) (dd i j 1) (dd k l 1) (ga Ys m - Yg) * K1g (gw r 2) (dd i j 2) (dd k l 2) (ga Ys m - Yg)) -/ rfl
  unfold Y0s; split_ifs with e
  --> e : j ≤ i
  --> ⊢ HI (fun y => gp r i 0 (y 0) * gp r j 0 (y 0) * (gp r k 0 (y 1) * gp r l 0 (y 1) * YY y)) (Y0 r i j k l)
  exacts [a hi e, (a hj (j := i) (by omega)).cg (fun _ => by ring) rfl]
theorem rf_gp (M : Mb.Facts) (r : ℕ) {p : ℕ} (hp : p < nph) (x) : rf r r p x = ∑ m ∈ range (rl p), rT r p m * gp r (rk p m) 0 x :=
  scg fun m hm => by rw [ep, if_pos (M.1.2.2.2 p hp m hm)]
theorem Y5_eq (M : Mb.Facts) (r : ℕ) {p q s t : ℕ} (hp : p < nph) (hq : q < nph) (hs : s < nph) (ht : t < nph) :
    HI (fun y : Config 2 => rf r r p (y 0) * rf r r q (y 0) * (rf r r s (y 1) * rf r r t (y 1) * YY y)) (Y5 r p q s t) := by
  have R := M.1.2.2.2
  --> R : ∀ p < nph, ∀ m < rl p, rk p m < nF
  have a {p q k l} (hp : p < nph) (e : q ≤ p) (hk : k < nF) (h : l ≤ k) :
      HI (fun y : Config 2 => gp r k 0 (y 1) * gp r l 0 (y 1) * (rf r r p (y 0) * rf r r q (y 0) * YY y)) (Y1 r p q k l) :=
    (HI.lin2 (rT r p) (rT r q) _ _ _ fun m hm n hn => Y0_eq M r (R p hp m hm) (R q (e.trans_lt hp) n hn) hk h).cg
      (fun y => by rw [rf_gp M r hp, rf_gp M r (e.trans_lt hp)]; ring) (by rw [Y1, if_pos ⟨e, h⟩])
  have b {p q k l} (hp : p < nph) (e : q ≤ p) (hk : k < nF) (hl : l < nF) :
      HI (fun y : Config 2 => gp r k 0 (y 1) * gp r l 0 (y 1) * (rf r r p (y 0) * rf r r q (y 0) * YY y)) (Y1s r p q k l) := by
    unfold Y1s; split_ifs with h
    --> h : l ≤ k
    --> ⊢ HI (fun y => gp r k 0 (y 1) * gp r l 0 (y 1) * (rf r r p (y 0) * rf r r q (y 0) * YY y)) (Y1 r p q k l)
    exacts [a hp e hk h, (a hp e hl (l := k) (by omega)).cg (fun _ => by ring) rfl]
  have c {p q s t} (hp : p < nph) (e : q ≤ p) (hs : s < nph) (h : t ≤ s) :
      HI (fun y : Config 2 => rf r r p (y 0) * rf r r q (y 0) * (rf r r s (y 1) * rf r r t (y 1) * YY y)) (Y3 r p q s t) :=
    (HI.lin2 (rT r s) (rT r t) _ _ _ fun m hm n hn => b hp e (R s hs m hm) (R t (h.trans_lt hs) n hn)).cg
      (fun y => by rw [rf_gp M r hs, rf_gp M r (h.trans_lt hs)]; ring) (by rw [Y3, if_pos ⟨e, h⟩, Y2])
  unfold Y5 Y4; split_ifs with e h h
  --> e : q ≤ p;  h : t ≤ s
  --> ⊢ HI (fun y => rf r r p (y 0) * rf r r q (y 0) * (rf r r s (y 1) * rf r r t (y 1) * YY y)) (Y3 r p q s t)
  exacts [c hp e hs h, (c hp e ht (t := s) (by omega)).cg (fun _ => by ring) rfl, (c hq (q := p) (by omega) hs h).cg (fun _ => by ring) rfl,
    (c hq (q := p) (by omega) ht (t := s) (by omega)).cg (fun _ => by ring) rfl]
theorem blk (M : Mb.Facts) (f : ℕ → ℝ) : ∑ i ∈ range (nph * nph), f i = ∑ c ∈ range 4, ∑ m ∈ range (kn c), f (kl c m) := by
  obtain ⟨a, b⟩ := M.2.1
  --> a : ∀ i < nph * nph, kc i < 4 ∧ kp i < kn (kc i) ∧ kl (kc i) (kp i) = i
  --> b : ∀ c < 4, ∀ m < kn c, kl c m < nph * nph ∧ kc (kl c m) = c ∧ kp (kl c m) = m
  rw [sum_sigma']
  --> ⊢ ∑ i ∈ range (nph * nph), f i = ∑ x ∈ (range 4).sigma fun c => range (kn c), f (kl x.fst x.snd)
  refine sum_nbij' (fun i => ⟨kc i, kp i⟩) (fun x => kl x.1 x.2) ?_ ?_ ?_ ?_ ?_ <;> simp only [mem_sigma, mem_range]
  --> ⊢ ∀ a < nph * nph, kc a < 4 ∧ kp a < kn (kc a)
  · exact fun i h => ⟨(a i h).1, (a i h).2.1⟩
  --> ⊢ ∀ (a : (_ : ℕ) × ℕ), a.fst < 4 ∧ a.snd < kn a.fst → kl a.fst a.snd < nph * nph
  · exact fun x h => (b _ h.1 _ h.2).1
  --> ⊢ ∀ a < nph * nph, kl (kc a) (kp a) = a
  · exact fun i h => (a i h).2.2
  --> ⊢ ∀ (a : (_ : ℕ) × ℕ), a.fst < 4 ∧ a.snd < kn a.fst → ⟨kc (kl a.fst a.snd), kp (kl a.fst a.snd)⟩ = a
  · intro x h; /-> x : (_ : ℕ) × ℕ;  h : x.fst < 4 ∧ x.snd < kn x.fst  ⊢ ⟨kc (kl x.fst x.snd), kp (kl x.fst x.snd)⟩ = x -/ rw [(b _ h.1 _ h.2).2.1, (b _ h.1 _ h.2).2.2]
  --> ⊢ ∀ a < nph * nph, f a = f (kl (kc a) (kp a))
  · intro i h; /-> i : ℕ;  h : i < nph * nph  ⊢ f i = f (kl (kc i) (kp i)) -/ rw [(a i h).2.2]
theorem blk2 (M : Mb.Facts) (f : ℕ → ℕ → ℝ) (h : ∀ i < nph * nph, ∀ j < nph * nph, kc i = kc j ∨ f i j = 0) :
    ∑ i ∈ range (nph * nph), ∑ j ∈ range (nph * nph), f i j = ∑ c ∈ range 4, ∑ a ∈ range (kn c), ∑ b ∈ range (kn c), f (kl c a) (kl c b) := by
  rw [blk M]; refine scg fun c hc => scg fun a ha => ?_
  --> c : ℕ;  hc : c < 4;  a : ℕ;  ha : a < kn c
  --> ⊢ ∑ j ∈ range (nph * nph), f (kl c a) j = ∑ b ∈ range (kn c), f (kl c a) (kl c b)
  rw [blk M]; refine sum_eq_single_of_mem c (mem_range.2 hc) fun d hd ne => sum_eq_zero fun b hb => ?_
  --> d : ℕ;  hd : d ∈ range 4;  ne : d ≠ c;  b : ℕ;  hb : b ∈ range (kn d)  ⊢ f (kl c a) (kl d b) = 0
  have x := M.2.1.2 c hc a ha; have y := M.2.1.2 d (mem_range.1 hd) b (mem_range.1 hb)
  --> x : kl c a < nph * nph ∧ kc (kl c a) = c ∧ kp (kl c a) = a
  --> y : kl d b < nph * nph ∧ kc (kl d b) = d ∧ kp (kl d b) = b
  exact (h _ x.1 _ y.1).resolve_left (by omega)
theorem inv_le {n : ℕ} {Y w : ℕ → ℕ → ℝ} {ε : ℝ} (hε : 0 < ε)
    (h : psd n fun a b => Y a b - ∑ k ∈ range n, Y k a * ∑ l ∈ range n, w k l * Y l b - if a = b then ε else 0) (z : ℕ → ℝ) :
    ∃ c : ℕ → ℝ, (∀ a < n, ∑ b ∈ range n, Y a b * c b = z a) ∧ ∑ a ∈ range n, ∑ b ∈ range n, w a b * (z a * z b) ≤ ∑ a ∈ range n, c a * z a := by
  have key (c z : ℕ → ℝ) (e : ∀ a < n, ∑ b ∈ range n, Y a b * c b = z a) :
      ∑ a ∈ range n, ∑ b ∈ range n, w a b * (z a * z b) + ε * ∑ a ∈ range n, c a ^ 2 ≤ ∑ a ∈ range n, c a * z a := by
    have := h c
    simp only [mul_sub, sub_mul, sum_sub_distrib] at this
    have e1 : ∑ a ∈ range n, ∑ b ∈ range n, c a * Y a b * c b = ∑ a ∈ range n, c a * z a := scg fun a ha => by simp only [← e a ha, mul_sum, mul_assoc]
    have e2 : ∑ a ∈ range n, ∑ b ∈ range n, c a * (if a = b then ε else 0) * c b = ε * ∑ a ∈ range n, c a ^ 2 := by
      rw [mul_sum]; /-> ⊢ ∑ a ∈ range n, ∑ b ∈ range n, (c a * if a = b then ε else 0) * c b = ∑ i ∈ range n, ε * c i ^ 2 -/ exact scg fun a ha => by simp [ha]; /-> a : ℕ;  ha : a < n  ⊢ c a * ε * c a = ε * c a ^ 2 -/ ring
    have e3 : ∑ a ∈ range n, ∑ b ∈ range n, w a b * (z a * z b) = S4 n fun k l a b => c a * (Y k a * (w k l * Y l b)) * c b :=
      scg fun k hk => scg fun l hl => by rw [← e k hk, ← e l hl, sum_mul_sum]; simp only [mul_sum]; /-> k : ℕ;  hk : k < n;  l : ℕ;  hl : l < n  ⊢ ∑ x ∈ range n, ∑ i ∈ range n, w k l * (Y k x * c x * (Y l i * c i)) = ∑ x ∈ range n, ∑ x_1 ∈ range n, c x * (Y k x * (w k l * Y l x_1)) * c x_1 -/ exact scg fun _ _ => scg fun _ _ => by ring
    rw [S4_23, S4_12, S4_34, S4_23] at e3
    --> e3 : ∑ a ∈ range n, ∑ b ∈ range n, w a b * (z a * z b) = S4 n fun p q r s => c p * (Y r p * (w r s * Y s q)) * c q
    simp only [mul_sum, sum_mul] at this; unfold S4 at e3; /-> e3 : … = ∑ p ∈ range n, ∑ q ∈ range n, ∑ r ∈ range n, ∑ s ∈ range n, (fun p q r s => …) p q r s;  this : 0 ≤ … - ∑ x ∈ range n, ∑ x_1 ∈ range n, ∑ x_2 ∈ range n, ∑ i ∈ range n, c x * (Y x_2 x * (w x_2 i * Y i x_1)) * c x_1 - … -/ linarith
  let ex (c : Fin n → ℝ) (i : ℕ) : ℝ := if h : i < n then c ⟨i, h⟩ else 0
  let A : Matrix (Fin n) (Fin n) ℝ := Matrix.of fun a b => Y a b
  have mv (c : Fin n → ℝ) (a) (ha : a < n) : ∑ b ∈ range n, Y a b * ex c b = A.mulVecLin c ⟨a, ha⟩ := by
    simp [sum_range, ex, A, Matrix.mulVec, dotProduct]
  have inj : Function.Injective A.mulVecLin := (injective_iff_map_eq_zero _).2 fun c hc => by
    --> c : Fin n → ℝ;  hc : A.mulVecLin c = 0  ⊢ c = 0
    have := key (ex c) (fun _ => 0) fun a ha => by rw [mv c a ha, hc]; /-> a : ℕ;  ha : a < n  ⊢ 0 ⟨a, ha⟩ = 0 -/ rfl
    --> this : ∑ a ∈ range n, ∑ b ∈ range n, w a b * (0 * 0) + ε * ∑ a ∈ range n, ex c a ^ 2 ≤ ∑ a ∈ range n, ex c a * 0
    simp only [mul_zero, sum_const_zero, zero_add] at this
    --> this : ε * ∑ a ∈ range n, ex c a ^ 2 ≤ 0
    ext i
    --> i : Fin n  ⊢ c i = 0 i
    have l := single_le_sum (f := fun a => ex c a ^ 2) (fun _ _ => sq_nonneg _) (mem_range.2 i.2)
    --> l : ex c ↑i ^ 2 ≤ ∑ x ∈ range n, ex c x ^ 2
    have : ex c i ^ 2 ≤ 0 := by nlinarith
    simpa [ex] using this
  obtain ⟨c, hc⟩ := LinearMap.injective_iff_surjective.1 inj fun i => z i
  --> c : Fin n → ℝ;  hc : A.mulVecLin c = fun i => z ↑i
  have e (a) (ha : a < n) : ∑ b ∈ range n, Y a b * ex c b = z a := by rw [mv c a ha, hc]
  exact ⟨ex c, e, by linarith [key _ _ e, show 0 ≤ ε * ∑ a ∈ range n, ex c a ^ 2 by positivity]⟩
theorem two_le (F : Rad.Facts) (M : Mb.Facts) {r : ℕ} (hr : r < ninst) {u : Config 2 → ℝ} (hu : Test u) :
    S4 nph (fun p q a s => sosW nph (Qm r) (Gm r) p q a s * (ip2 (rf r r p) (rf r r q) u * ip2 (rf r r a) (rf r r s) u)) ≤ ∫ y, W ‖y 0 - y 1‖ * u y ^ 2 := by
  obtain ⟨-, -, -, -, -, Z, P⟩ := M.2.2.1 r hr
  --> Z : ∀ i < nph * nph, ∀ j < nph * nph, kc i = kc j ∨ YM r i j = 0 ∧ Ww r i j = 0
  --> P : ∀ c < 4, psd (kn c) fun a b => Yb r (kl c b) a - YWY r (kl c a) (kl c b) (kn c) - if a = b then 1e-7 else 0
  let f (i : ℕ) (y : Config 2) : ℝ := rf r r (i / nph) (y 0) * rf r r (i % nph) (y 1)
  let z (i : ℕ) : ℝ := ∫ y, f i y * u y
  have ex (c) (hc : c < 4) := inv_le (n := kn c) (Y := fun a b => YM r (kl c a) (kl c b) + if a = b then 0.000001 else 0) (w := fun a b => Ww r (kl c a) (kl c b))
    (ε := 0.0000001) (by norm_num) (psd_cg (P c hc) fun a ha b hb => by
      --> c : ℕ;  hc : c < 4;  a : ℕ;  ha : a < kn c;  b : ℕ;  hb : b < kn c
      --> ⊢ (Yb r (kl c b) a - YWY r (kl c a) (kl c b) (kn c) - if a = b then 1e-7 else 0) = (YM r (kl c a) (kl c b) + if a = b then 1e-6 else 0) - ∑ k ∈ range (kn c), (YM r (kl c k) (kl c a) + if k = a then 1e-6 else 0) * ∑ l ∈ range (kn c), Ww r (kl c k) (kl c l) * (YM r (kl c l) (kl c b) + if l = b then 1e-6 else 0) - if a = b then 1e-7 else 0
      have K := M.2.1.2 c hc
      --> K : ∀ m < kn c, kl c m < nph * nph ∧ kc (kl c m) = c ∧ kp (kl c m) = m
      have y (a) (ha : a < kn c) (b) (hb : b < kn c) : Yb r (kl c b) a = YM r (kl c a) (kl c b) + if a = b then 0.000001 else 0 := by
        simp only [Yb, (K b hb).2, if_pos ha] <;> norm_num
      rw [y a ha b hb]; congr 1; congr 1
      --> ⊢ YWY r (kl c a) (kl c b) (kn c) = …
      refine scg fun k hk => ?_
      --> k : ℕ;  hk : k < kn c  ⊢ Yb r (kl c a) k * WYb r (kl c b) k = …
      rw [y k hk a ha]; congr 1; simp only [WYb, (K b hb).2, if_pos hk, WYd]
      --> ⊢ ∑ x ∈ range (kn c), Wb r (kl c k) x * Yb r (kl c b) x = …
      exact scg fun l hl => by rw [y l hl b hb]; simp only [Wb, (K k hk).2, if_pos hl]) fun a => z (kl c a)
  --> ex : ∀ c < 4, ∃ c_1, (∀ a < kn c, ∑ b ∈ range (kn c), (YM r (kl c a) (kl c b) + if a = b then 1e-6 else 0) * c_1 b = z (kl c a)) ∧ ∑ a ∈ range (kn c), ∑ b ∈ range (kn c), Ww r (kl c a) (kl c b) * (z (kl c a) * z (kl c b)) ≤ ∑ a ∈ range (kn c), c_1 a * z (kl c a)
  choose! cc e le using ex
  --> cc : ℕ → ℕ → ℝ
  --> e : ∀ c < 4, ∀ a < kn c, ∑ b ∈ range (kn c), (YM r (kl c a) (kl c b) + if a = b then 1e-6 else 0) * cc c b = z (kl c a)
  --> le : ∀ c < 4, ∑ a ∈ range (kn c), ∑ b ∈ range (kn c), Ww r (kl c a) (kl c b) * (z (kl c a) * z (kl c b)) ≤ ∑ a ∈ range (kn c), cc c a * z (kl c a)
  let x (i : ℕ) : ℝ := cc (kc i) (kp i)
  have xe (c) (hc : c < 4) (a) (ha : a < kn c) : x (kl c a) = cc c a := by simp only [x, (M.2.1.2 c hc a ha).2]
  have I1 := HI.lin (n := nph * nph) x (f := fun i y => f i y * u y) (v := z) fun i _ => ⟨by
    --> i : ℕ;  x✝ : i < nph * nph  ⊢ Integrable (fun y => f i y * u y) volume
    have ct (i) : Continuous fun x => rf r r i x := (rf_trial r r i).continuous
    exact (Continuous.mul (by simp only [f]; fun_prop) hu.1.continuous).integrable_of_hasCompactSupport hu.2.mul_left, rfl⟩
  --> I1 : HI (fun x_1 => ∑ m ∈ range (nph * nph), x m * (f m x_1 * u x_1)) (∑ m ∈ range (nph * nph), x m * z m)
  have I2 := HI.lin2 (n := nph * nph) (k := nph * nph) x x f f YY (v := YM r) fun i hi j hj =>
    (Y5_eq M r (Nat.div_lt_of_lt_mul hi) (Nat.div_lt_of_lt_mul hj) (Nat.mod_lt i M.1.2.1) (Nat.mod_lt j M.1.2.1)).cg (fun y => by simp only [f]; ring) rfl
  --> I2 : HI (fun x_1 => ((∑ m ∈ range (nph * nph), x m * f m x_1) * ∑ l ∈ range (nph * nph), x l * f l x_1) * YY x_1) (∑ m ∈ range (nph * nph), x m * ∑ l ∈ range (nph * nph), x l * YM r m l)
  have w := repW.weight (N := 2) 0 1
  --> w : Weight fun x => W ‖x 0 - x 1‖
  have main := integral_mono_ae (I1.1.const_mul 2) (I2.1.add (show Integrable fun y : Config 2 => W ‖y 0 - y 1‖ * u y ^ 2 by fun_prop)) (by
    --> ⊢ (fun x_1 => 2 * ∑ m ∈ range (nph * nph), x m * (f m x_1 * u x_1)) ≤ᵐ[volume] (fun x_1 => ((∑ m ∈ range (nph * nph), x m * f m x_1) * ∑ l ∈ range (nph * nph), x l * f l x_1) * YY x_1) + fun y => W ‖y 0 - y 1‖ * u y ^ 2
    filter_upwards [ae_distinct (N := 2)] with y hy
    --> y : Config 2;  hy : ∀ (i j : Fin 2), i ≠ j → y i ≠ y j
    --> ⊢ 2 * ∑ m ∈ range (nph * nph), x m * (f m y * u y) ≤ (… + fun y => W ‖y 0 - y 1‖ * u y ^ 2) y
    have h : 1 ≤ W ‖y 0 - y 1‖ * YY y := WY F (norm_pos_iff.2 (sub_ne_zero.2 (hy 0 1 (by decide))))
    have w0 : 0 < W ‖y 0 - y 1‖ := (repW.nonneg _ (norm_nonneg _)).lt_of_ne fun e => by rw [← e] at h; /-> h : 1 ≤ 0 * YY y;  e : 0 = W ‖y 0 - y 1‖  ⊢ False -/ linarith
    simp only [Pi.add_apply, ← mul_assoc (x _) (f _ y), ← sum_mul]
    --> ⊢ 2 * ((∑ i ∈ range (nph * nph), x i * f i y) * u y) ≤ ((∑ m ∈ range (nph * nph), x m * f m y) * ∑ m ∈ range (nph * nph), x m * f m y) * YY y + W ‖y 0 - y 1‖ * u y ^ 2
    generalize ∑ i ∈ range (nph * nph), x i * f i y = a
    --> a : ℝ  ⊢ 2 * (a * u y) ≤ a * a * YY y + W ‖y 0 - y 1‖ * u y ^ 2
    refine le_of_mul_le_mul_left ?_ w0
    --> ⊢ W ‖y 0 - y 1‖ * (2 * (a * u y)) ≤ W ‖y 0 - y 1‖ * (a * a * YY y + W ‖y 0 - y 1‖ * u y ^ 2)
    nlinarith [sq_nonneg (W ‖y 0 - y 1‖ * u y - a), mul_le_mul_of_nonneg_left h (sq_nonneg a)])
  --> main : ∫ (x_1 : Config 2), 2 * ∑ m ∈ range (nph * nph), x m * (f m x_1 * u x_1) ≤ ∫ (x_1 : Config 2), ((fun x_2 => ((∑ m ∈ range (nph * nph), x m * f m x_2) * ∑ l ∈ range (nph * nph), x l * f l x_2) * YY x_2) + fun y => W ‖y 0 - y 1‖ * u y ^ 2) x_1
  rw [integral_const_mul, integral_add' I2.1 (by fun_prop), I1.2, I2.2] at main
  --> main : 2 * ∑ m ∈ range (nph * nph), x m * z m ≤ ∑ m ∈ range (nph * nph), x m * ∑ l ∈ range (nph * nph), x l * YM r m l + ∫ (a : Config 2), W ‖a 0 - a 1‖ * u a ^ 2
  have a : S4 nph (fun p q a s => sosW nph (Qm r) (Gm r) p q a s * (ip2 (rf r r p) (rf r r q) u * ip2 (rf r r a) (rf r r s) u)) =
      ∑ i ∈ range (nph * nph), ∑ j ∈ range (nph * nph), Ww r i j * (z i * z j) := by
    rw [sum_pair2]; /-> ⊢ … = S4 nph fun p q r_1 s => Ww r (p * nph + q) (r_1 * nph + s) * (z (p * nph + q) * z (r_1 * nph + s)) -/ exact S4_congr fun p _ q hq a _ s hs => by simp only [Ww, z, f, pair_div hq, pair_div hs, pair_mod hq, pair_mod hs, sosW, ip2]
  have b : ∑ i ∈ range (nph * nph), ∑ j ∈ range (nph * nph), Ww r i j * (z i * z j) ≤ ∑ i ∈ range (nph * nph), x i * z i := by
    rw [blk2 M _ fun i hi j hj => (Z i hi j hj).imp id fun h => by rw [h.2, zero_mul], blk M]
    --> ⊢ ∑ c ∈ range 4, ∑ a ∈ range (kn c), ∑ b ∈ range (kn c), Ww r (kl c a) (kl c b) * (z (kl c a) * z (kl c b)) ≤ ∑ c ∈ range 4, ∑ m ∈ range (kn c), x (kl c m) * z (kl c m)
    exact sum_le_sum fun c hc => (le c (mem_range.1 hc)).trans_eq (scg fun a ha => by rw [xe c (mem_range.1 hc) a ha])
  have c : ∑ i ∈ range (nph * nph), x i * ∑ j ∈ range (nph * nph), x j * YM r i j ≤ ∑ i ∈ range (nph * nph), x i * z i := by
    simp only [mul_sum]
    --> ⊢ ∑ x_1 ∈ range (nph * nph), ∑ i ∈ range (nph * nph), x x_1 * (x i * YM r x_1 i) ≤ ∑ i ∈ range (nph * nph), x i * z i
    rw [blk2 M _ fun i hi j hj => (Z i hi j hj).imp id fun h => by simp [h.1], blk M]
    --> ⊢ ∑ c ∈ range 4, ∑ a ∈ range (kn c), ∑ b ∈ range (kn c), x (kl c a) * (x (kl c b) * YM r (kl c a) (kl c b)) ≤ ∑ c ∈ range 4, ∑ m ∈ range (kn c), x (kl c m) * z (kl c m)
    refine sum_le_sum fun c hc => sum_le_sum fun a ha => ?_
    --> c : ℕ;  hc : c ∈ range 4;  a : ℕ;  ha : a ∈ range (kn c)
    --> ⊢ ∑ b ∈ range (kn c), x (kl c a) * (x (kl c b) * YM r (kl c a) (kl c b)) ≤ x (kl c a) * z (kl c a)
    rw [← e c (mem_range.1 hc) a (mem_range.1 ha), ← mul_sum, scg fun b hb => by rw [xe c (mem_range.1 hc) b hb, mul_comm], xe c (mem_range.1 hc) a (mem_range.1 ha)]
    --> ⊢ cc c a * ∑ i ∈ range (kn c), YM r (kl c a) (kl c i) * cc c i ≤ cc c a * ∑ b ∈ range (kn c), (YM r (kl c a) (kl c b) + if a = b then 1e-6 else 0) * cc c b
    simp only [add_mul, sum_add_distrib, ite_mul, zero_mul, sum_ite_eq, if_pos ha]
    --> ⊢ … ≤ cc c a * (∑ x ∈ range (kn c), YM r (kl c a) (kl c x) * cc c x + 1e-6 * cc c a)
    nlinarith [sq_nonneg (cc c a)]
  linarith
theorem mbg (F : Rad.Facts) (H : Gs.Facts) (M : Mb.Facts) {r : ℕ} (hr : r < ninst) : MBG r := by
  intro k v nx X hk hv hX h1
  --> k v : Space → ℝ;  nx : ℕ;  X : ℕ → Space → ℝ;  hk : Weight k;  hv : Weight v
  --> hX : ∀ (a : ℕ), Rapid (X a)
  --> h1 : ∀ (u : Space → ℝ), Test u → 0 ≤ (q1 k v u + S2 nph fun p q => Bs r p q * ((∫ (y : Space), rf r r p y * u y) * ∫ (y : Space), rf r r q y * u y)) + ∑ a ∈ range nx, (∫ (y : Space), X a y * u y) ^ 2
  --> ⊢ Good W k v (iC r - 2 * ∑ a ∈ range nx, ∫ (y : Space), X a y ^ 2)
  obtain ⟨Q, G, S, B, C, -⟩ := M.2.2.1 r hr
  --> Q : psd (nph * nph) fun i j => Qm r i j;  G : psd (nph * nph + 1) fun i j => Gm r i j
  --> S : psd nph fun p q => ↑(if p = q then 1 else 0) - ∑ m ∈ range (rl p), rT r p m * ∑ n ∈ range (rl q), rT r q n * J3 r 0 0 (rk p m) 0 (rk q n) 0
  --> B : psd nph fun x y => ∑ p ∈ range nph, (2 * Qm r (p * nph + x) (p * nph + y) + 2 * Qm r (x * nph + p) (y * nph + p) - Qm r (p * nph + x) (y * nph + p) - Qm r (x * nph + p) (p * nph + y) - Gm r (p * nph + x) (p * nph + y)) - Gm r (x * nph + y) (nph * nph) - Gm r (nph * nph) (x * nph + y) - Bs r x y
  --> C : iC r ≤ -(∑ p ∈ range nph, ∑ q ∈ range nph, (4 * Qm r (p * nph + q) (p * nph + q) - 2 * Qm r (p * nph + q) (q * nph + p)) + Gm r (nph * nph) (nph * nph))
  refine (good_of repW (Q := Qm r) (G := Gm r) Q G (φ := fun p => rf r r p) (fun p => by fun_prop) (psd_cg S fun p hp q hq => ?_) (fun u hu => two_le F M hr hu) hk hv (nx := nx) hX fun u hu => ?_).weaken ?_
  --> p : ℕ;  hp : p < nph;  q : ℕ;  hq : q < nph
  --> ⊢ ↑(if p = q then 1 else 0) - ∑ m ∈ range (rl p), rT r p m * ∑ n ∈ range (rl q), rT r q n * J3 r 0 0 (rk p m) 0 (rk q n) 0 = SpinOrbitals.δ p q - ∫ (y : Space), rf r r p y * rf r r q y
  · refine congrArg₂ (· - ·) (by simp [SpinOrbitals.δ]) ?_
    --> ⊢ ∑ m ∈ range (rl p), rT r p m * ∑ n ∈ range (rl q), rT r q n * J3 r 0 0 (rk p m) 0 (rk q n) 0 = ∫ (y : Space), rf r r p y * rf r r q y
    refine ((HI.lin2 (v := fun m n => J3 r 0 0 (rk p m) 0 (rk q n) 0) (n := rl p) (k := rl q) (rT r p) (rT r q) (fun m x => gp r (rk p m) 0 x) (fun m x => gp r (rk q m) 0 x) (fun _ => 1)
      fun m _ n _ => ⟨by fun_prop, ?_⟩).cg (g := fun x => rf r r p x * rf r r q x) (fun x => by rw [rf_gp M r hp, rf_gp M r hq, mul_one]) rfl).2.symm
    --> m : ℕ;  x✝¹ : m < rl p;  n : ℕ;  x✝ : n < rl q
    --> ⊢ ∫ (x : Space), (fun x => gp r (rk p m) 0 x * gp r (rk q n) 0 x * 1) x = J3 r 0 0 (rk p m) 0 (rk q n) 0
    simp only [J3_eq r (A := 0) (by norm_num), GS_one H, one_mul, mul_one]
  --> u : Space → ℝ;  hu : Test u
  --> ⊢ 0 ≤ (q1 k v u + S2 nph fun p q => sosB nph (Qm r) (Gm r) p q * ((∫ (y : Space), rf r r p y * u y) * ∫ (y : Space), rf r r q y * u y)) + ∑ a ∈ range nx, (∫ (y : Space), X a y * u y) ^ 2
  · refine (h1 u hu).trans (add_le_add (add_le_add le_rfl (sub_nonneg.1 ((B fun p => ∫ y, rf r r p y * u y).trans_eq ?_))) le_rfl)
    unfold S2; rw [← sum_sub_distrib]; refine scg fun p _ => ?_; rw [← sum_sub_distrib]; /-> p : ℕ;  x✝ : p < nph  ⊢ (long) -/ exact scg fun q _ => by unfold sosB; /-> q : ℕ;  x✝ : q < nph  ⊢ (long) -/ ring
  --> ⊢ iC r - … ≤ -sosC nph (Qm r) (Gm r) - 2 * ∑ a ∈ range nx, ∫ (y : Space), X a y ^ 2
  · have : iC r ≤ -sosC nph (Qm r) (Gm r) := C
    linarith
end LB
end
end

-- Module Up
def Up.Facts : Prop :=
  (((0 : ℝ) < (Numerics.«uDist» (0 : ℕ) (1 : ℕ))) ∧ (((0 : ℝ) < (Numerics.«uDist» (0 : ℕ) (2 : ℕ))) ∧ (((0 : ℝ) < (Numerics.«uDist» (1 : ℕ) (2 : ℕ))) ∧ (∀ «s» : ℕ, «s» < (2 : ℕ) → (∀ «i» : ℕ, «i» < (Numerics.«um») → ((0 : ℝ) < (Numerics.«uW» «s» «i» «i»))))))) ∧
  True
section
noncomputable section
open MeasureTheory Finset QM Numerics Real
namespace LB
set_option maxHeartbeats 200000
def v3 (f : ℕ → ℝ) : Space := WithLp.toLp 2 fun k : Fin 3 => f k
def ub (p : ℕ) : Orbital := gto (ua p) (v3 (uX p)) 0
theorem ua_pos (p) : 0 < ua p := lt_max_of_lt_right (by norm_num)
theorem uA_pos (p q) : 0 < uA p q := add_pos (ua_pos p) (ua_pos q)
theorem ub_trial (p) : Trial (ub p) := trial_gto (ua_pos p)
theorem ub_mul (p q x) : ub p x * ub q x = uK p q * hermiteGauss (uA p q) ![0, 0, 0] (v3 (uP p q) - x) := by
  have : 0 < ua p + ua q := uA_pos p q
  simp [ub, gto, Gaussian.line, hermiteGauss_eq_prod, Fin.prod_univ_three, HermiteGaussian.D_zero, uK, v3, sum_range_succ, EuclideanSpace.norm_sq_eq, Fin.sum_univ_three, ← exp_add, uP, uA]
  field_simp; ring
theorem uS_eq (p q) : ∫ y, ub p y * ub q y = uS p q := by
  rw [ub, ub, gto_overlap (uA_pos p q), Fin.prod_univ_three]; /-> ⊢ qm_overlap (ua p) ((v3 (uX p)).ofLp 0) (0 0) (ua q) ((v3 (uX q)).ofLp 0) (0 0) * qm_overlap (ua p) ((v3 (uX p)).ofLp 1) (0 1) (ua q) ((v3 (uX q)).ofLp 1) (0 1) * qm_overlap (ua p) ((v3 (uX p)).ofLp 2) (0 2) (ua q) ((v3 (uX q)).ofLp 2) (0 2) = uS p q -/ rfl
theorem uN_eq (p q a) : ∫ x, 1 / ‖x - v3 (uR a)‖ * (ub p x * ub q x) = uN p q a := by
  simp only [ub_mul, mul_left_comm _ (uK p q)]
  --> ⊢ ∫ (x : Space), uK p q * (1 / ‖x - v3 (uR a)‖ * hermiteGauss (uA p q) ![0, 0, 0] (v3 (uP p q) - x)) = uN p q a
  rw [integral_const_mul, hermiteGauss_coulomb (uA_pos p q), hermiteCoulomb_zero]; /-> ⊢ uK p q * (2 * π / uA p q * ((-2 * uA p q) ^ 0 * boys 0 (uA p q * ((v3 (uP p q) - v3 (uR a)).ofLp 0 ^ 2 + (v3 (uP p q) - v3 (uR a)).ofLp 1 ^ 2 + (v3 (uP p q) - v3 (uR a)).ofLp 2 ^ 2)))) = uN p q a -/ simp [uN, v3, sum_range_succ]
theorem uG_eq (p q r s) : ∫ y, ∫ z, (ub p * ub q) y * (ub r * ub s) z / ‖y - z‖ = uG p q r s := by
  have e (a b c d f : ℝ) : a * b * (c * d) / f = a * c * (b * d / f) := by ring
  simp only [Pi.mul_apply, ub_mul, e, integral_const_mul]
  --> ⊢ uK p q * uK r s * ∫ (a : Space) (a_1 : Space), hermiteGauss (uA p q) ![0, 0, 0] (v3 (uP p q) - a) * hermiteGauss (uA r s) ![0, 0, 0] (v3 (uP r s) - a_1) / ‖a - a_1‖ = uG p q r s
  rw [hermiteGauss_repulsion (uA_pos p q) (uA_pos r s), show (![0, 0, 0] + ![0, 0, 0] : Fin 3 → ℕ) = ![0, 0, 0] by decide, hermiteCoulomb_zero]
  --> ⊢ uK p q * uK r s * (2 * π ^ 2 * √(π / (uA p q + uA r s)) / (uA p q * uA r s) * ((-1) ^ (![0, 0, 0] 0 + ![0, 0, 0] 1 + ![0, 0, 0] 2) * ((-2 * (uA p q * uA r s / (uA p q + uA r s))) ^ 0 * boys 0 (uA p q * uA r s / (uA p q + uA r s) * ((v3 (uP p q) - v3 (uP r s)).ofLp 0 ^ 2 + (v3 (uP p q) - v3 (uP r s)).ofLp 1 ^ 2 + (v3 (uP p q) - v3 (uP r s)).ofLp 2 ^ 2))))) = uG p q r s
  simp [uG, v3, sum_range_succ]
theorem uint1 {f g : Space → ℝ} (a : Trial f) (b : Trial g) (k) : Integrable fun x => pd (unit k) f x * pd (unit k) g x := by fun_prop
theorem uint2 {f g : Space → ℝ} (a : Trial f) (b : Trial g) (c : Space) : Integrable fun x => 1 / ‖x - c‖ * (f x * g x) := by fun_prop
def uRs (a : Fin 3) : Space := v3 (uR a)
def unuc : List (ℝ × Space) := [(5, v3 (uR 0)), (3, v3 (uR 1)), (1, v3 (uR 2))]
theorem uH_eq (p q) : form₁ (fun y => -(unuc.map fun n => n.1 / ‖y - n.2‖).sum) (ub p) (ub q) = uH p q := by
  have a := ub_trial p; have b := ub_trial q
  --> a : Trial (ub p);  b : Trial (ub q)
  have k (k) : ∫ x, pd (unit k) (ub p) x * pd (unit k) (ub q) x = _ := gto_slopes (uA_pos p q) k
  --> k : ∀ (k : Fin 3), ∫ (x : Space), pd (unit k) (ub p) x * pd (unit k) (ub q) x = ∏ j, if j = k then qm_slopes (ua p) ((v3 (uX p)).ofLp j) (0 j) (ua q) ((v3 (uX q)).ofLp j) (0 j) else qm_overlap (ua p) ((v3 (uX p)).ofLp j) (0 j) (ua q) ((v3 (uX q)).ofLp j) (0 j)
  have : form₁ (fun y => -(unuc.map fun n => n.1 / ‖y - n.2‖).sum) (ub p) (ub q) = ∫ x,
      (pd (unit 0) (ub p) x * pd (unit 0) (ub q) x + pd (unit 1) (ub p) x * pd (unit 1) (ub q) x + pd (unit 2) (ub p) x * pd (unit 2) (ub q) x) / 2 -
      (5 * (1 / ‖x - v3 (uR 0)‖ * (ub p x * ub q x)) + 3 * (1 / ‖x - v3 (uR 1)‖ * (ub p x * ub q x)) + 1 / ‖x - v3 (uR 2)‖ * (ub p x * ub q x)) := by
    unfold form₁; congr 1; ext x; simp only [Fin.sum_univ_three, unuc, List.map, List.sum_cons, List.sum_nil]; /-> x : Space  ⊢ … / 2 + … / 2 + … / 2 + -(5 / ‖x - v3 (uR 0)‖ + (3 / ‖x - v3 (uR 1)‖ + (1 / ‖x - v3 (uR 2)‖ + 0))) * (ub p x * ub q x) = (pd (unit 0) (ub p) x * pd (unit 0) (ub q) x + pd (unit 1) (ub p) x * pd (unit 1) (ub q) x + pd (unit 2) (ub p) x * pd (unit 2) (ub q) x) / 2 - … -/ ring
  have i (k) : Integrable fun x => pd (unit k) (ub p) x * pd (unit k) (ub q) x := uint1 a b k
  have j (c : Space) : Integrable fun x => 1 / ‖x - c‖ * (ub p x * ub q x) := uint2 a b c
  have s {f g h : Space → ℝ} (a : Integrable f) (b : Integrable g) (c : Integrable h) : ∫ x, f x + g x + h x = (∫ x, f x) + (∫ x, g x) + ∫ x, h x := by
    rw [integral_add (f := fun x => f x + g x) (a.add b) c, integral_add a b]
  rw [this, integral_sub (by exact (((i 0).add (i 1)).add (i 2)).div_const 2) (by exact (((j _).const_mul 5).add ((j _).const_mul 3)).add (j _)), integral_div,
    s (i 0) (i 1) (i 2), s ((j _).const_mul 5) ((j _).const_mul 3) (j _), integral_const_mul, integral_const_mul]
  --> ⊢ (((∫ (x : Space), pd (unit 0) (ub p) x * pd (unit 0) (ub q) x) + ∫ (x : Space), pd (unit 1) (ub p) x * pd (unit 1) (ub q) x) + ∫ (x : Space), pd (unit 2) (ub p) x * pd (unit 2) (ub q) x) / 2 - (((5 * ∫ (a : Space), 1 / ‖a - v3 (uR 0)‖ * (ub p a * ub q a)) + 3 * ∫ (a : Space), 1 / ‖a - v3 (uR 1)‖ * (ub p a * ub q a)) + ∫ (x : Space), 1 / ‖x - v3 (uR 2)‖ * (ub p x * ub q x)) = uH p q
  simp only [uN_eq, k]; simp [uH, Fin.prod_univ_three, us, uo, v3]
theorem uD_eq (a b) : ‖v3 (uR a) - v3 (uR b)‖ = uDist a b := by
  simp [EuclideanSpace.norm_eq, uDist, v3, Fin.sum_univ_three, sum_range_succ]
theorem uc_eq : nuclearRepulsion unuc = uc := by
  simp [nuclearRepulsion, unuc, uD_eq, uc]; /-> ⊢ 5 * 3 / uDist 0 1 = 15 / uDist 0 1 -/ ring
theorem uRs_inj (U : Up.Facts) : Function.Injective uRs := by
  have h {a b} (h : 0 < uDist a b) : v3 (uR a) ≠ v3 (uR b) := by rw [← uD_eq] at h; /-> h : 0 < ‖v3 (uR a) - v3 (uR b)‖ -/ exact sub_ne_zero.1 (norm_pos_iff.1 h)
  intro a b e
  --> a b : Fin 3;  e : uRs a = uRs b  ⊢ a = b
  fin_cases a <;> fin_cases b
  --> e : uRs ((fun i => i) ⟨0, ⋯⟩) = uRs ((fun i => i) ⟨0, ⋯⟩)
  --> ⊢ (fun i => i) ⟨0, ⋯⟩ = (fun i => i) ⟨0, ⋯⟩
  exacts [rfl, (h U.1.1 e).elim, (h U.1.2.1 e).elim, (h U.1.1 e.symm).elim, rfl, (h U.1.2.2.1 e).elim, (h U.1.2.1 e.symm).elim, (h U.1.2.2.1 e.symm).elim, rfl]
theorem uorb (U : Up.Facts) {s : ℕ} (hs : s < 2) : Orbitals um (combine un ub (uU s)) :=
  orbitals_of_gramSchmidt (fun p _ => ub_trial p) uS (uC s) (uW s) (fun p _ q _ => uS_eq p q) (fun j _ i _ => by rw [uW]) (fun i p => by rw [uU]) (U.1.2.2.2 s hs)
theorem upper_of {ψ : Config 10 → ℝ} {E : ℝ} (t : Trial ψ) (p : Pauli 5 ψ) (h : form (molecule 10 5 unuc) ψ ψ < E * ∫ x, ψ x ^ 2) : energyAt uRs < E :=
  (regular_molecule 10 5 unuc).groundEnergy_lt ((smoothable_pauli _).admits t p) (by rwa [← form_self])
end LB
end
end

-- Module Hf
def Hf.Facts : Prop :=
  (((Numerics.«um») = (5 : ℕ)) ∧ ((((Numerics.«uc») + (∑ «p» ∈ Finset.range (Numerics.«un»), (∑ «q» ∈ Finset.range (Numerics.«un»), (((Numerics.«uQ» (0 : ℕ) «p» «q») + (Numerics.«uQ» (1 : ℕ) «p» «q»)) * (Numerics.«uH» «p» «q»))))) + ((∑ «p» ∈ Finset.range (Numerics.«un»), (∑ «q» ∈ Finset.range (Numerics.«un»), (Numerics.«uJ» «p» «q»))) / (2 : ℝ))) < (Numerics.«Eup»))) ∧
  True
section
noncomputable section
open MeasureTheory Finset QM Numerics
namespace LB
set_option maxHeartbeats 200000
theorem upper (U : Up.Facts) (H : Hf.Facts) : energyAt uRs < Eup := by
  have a := uorb U (s := 0) (by norm_num); have b := uorb U (s := 1) (by norm_num)
  --> a : Orbitals um (combine un ub (uU 0));  b : Orbitals um (combine un ub (uU 1))
  rw [H.1.1] at a b
  --> a : Orbitals 5 (combine un ub (uU 0));  b : Orbitals 5 (combine un ub (uU 1))
  obtain ⟨t, p, n⟩ := occupy_spec (N := 10) a b rfl
  --> t : Trial (occupy 10 5 (combine un ub (uU 0)) (combine un ub (uU 1)))
  --> p : Pauli 5 (occupy 10 5 (combine un ub (uU 0)) (combine un ub (uU 1)))
  --> n : ∫ (x : Config 10), occupy 10 5 (combine un ub (uU 0)) (combine un ub (uU 1)) x ^ 2 = 1
  refine upper_of t p ?_
  --> ⊢ form (molecule 10 5 unuc) (occupy 10 5 (combine un ub (uU 0)) (combine un ub (uU 1))) (occupy 10 5 (combine un ub (uU 0)) (combine un ub (uU 1))) < Eup * ∫ (x : Config 10), occupy 10 5 (combine un ub (uU 0)) (combine un ub (uU 1)) x ^ 2
  rw [n, mul_one, (elements_molecule 10 5 unuc).density (P := uQ 0) (Q := uQ 1) (fun p _ => ub_trial p) a b rfl (fun _ _ => rfl) fun _ _ => rfl]
  --> ⊢ nuclearRepulsion unuc + ∑ p ∈ range un, ∑ q ∈ range un, (uQ 0 p q + uQ 1 p q) * form₁ (fun y => -(List.map (fun n => n.1 / ‖y - n.2‖) unuc).sum) (ub p) (ub q) + (∑ p ∈ range un, ∑ q ∈ range un, ∑ r ∈ range un, ∑ s ∈ range un, ((uQ 0 p q + uQ 1 p q) * (uQ 0 r s + uQ 1 r s) - uQ 0 p s * uQ 0 q r - uQ 1 p s * uQ 1 q r) * ∫ (y : Space) (z : Space), (ub p * ub q) y * (ub r * ub s) z / ‖y - z‖) / 2 < Eup
  simp only [uH_eq, uG_eq, uc_eq]; /-> ⊢ uc + ∑ x ∈ range un, ∑ x_1 ∈ range un, (uQ 0 x x_1 + uQ 1 x x_1) * uH x x_1 + (∑ x ∈ range un, ∑ x_1 ∈ range un, ∑ x_2 ∈ range un, ∑ x_3 ∈ range un, ((uQ 0 x x_1 + uQ 1 x x_1) * (uQ 0 x_2 x_3 + uQ 1 x_2 x_3) - uQ 0 x x_3 * uQ 0 x_1 x_2 - uQ 1 x x_3 * uQ 1 x_1 x_2) * uG x x_1 x_2 x_3) / 2 < Eup -/ exact H.1.2
end LB
end
end

-- Module Main
def Main.Facts : Prop :=
  (((-(40.5464 : ℝ)) ≤ (Numerics.«Elow»)) ∧ ((Numerics.«Eup») ≤ (-(32.5627 : ℝ)))) ∧
  True
theorem Facts.Rad (h : _root_.Facts) : Rad.Facts := …  -- left out, as it's much like another proof
theorem Facts.Cov (h : _root_.Facts) : Cov.Facts := …  -- left out, as it's much like another proof
theorem Facts.Top (h : _root_.Facts) : Top.Facts :=
  ⟨h.2.2.2.2.2.2.2.2.2.2.2.2.2.1, h.2.2.2.2.2.2.2.2.2.2.2.2.2.2.1, h.2.2.2.2.2.2.2.2.2.2.2.2.2.2.2.1, h.2.2.2.2.2.2.2.2.2.2.2.2.2.2.2.2.1, trivial⟩
theorem Facts.Gs (h : _root_.Facts) : Gs.Facts :=
  ⟨h.2.2.2.2.2.2.2.2.2.2.2.2.2.2.2.2.2.1, trivial⟩
theorem Facts.Tail (h : _root_.Facts) : Tail.Facts := …  -- left out, as it's much like another proof
theorem Facts.Pt (h : _root_.Facts) : Pt.Facts := …  -- left out, as it's much like another proof
theorem Facts.Mb (h : _root_.Facts) : Mb.Facts := …  -- left out, as it's much like another proof
theorem Facts.Up (h : _root_.Facts) : Up.Facts :=
  ⟨h.2.2.2.2.2.2.2.2.2.2.2.2.2.2.2.2.2.2.2.2.2.2.2.2.2.2.2.2.1, trivial⟩
theorem Facts.Hf (h : _root_.Facts) : Hf.Facts :=
  ⟨h.2.2.2.2.2.2.2.2.2.2.2.2.2.2.2.2.2.2.2.2.2.2.2.2.2.2.2.2.2.1, trivial⟩
theorem Facts.Main (h : _root_.Facts) : Main.Facts :=
  ⟨h.2.2.2.2.2.2.2.2.2.2.2.2.2.2.2.2.2.2.2.2.2.2.2.2.2.2.2.2.2.2.1, trivial⟩
section
section
open Numerics
theorem LB.tailOK (F : Rad.Facts) (T : Tail.Facts) : LB.TailOK := fun t ht G χ a b => by
  --> ⊢ 0 ≤ QM.form₁ (fun x => kap - GS (tO t) (pos G (bA (tB t))) x) χ χ
  obtain ⟨p, q, r⟩ := T.2.2.2.1 t ht
  --> p : tTl t < ntail;  q : tO t = eO (tTl t);  r : eA (tTl t) = bA (tB t)
  rw [q, ← r]; /-> ⊢ 0 ≤ QM.form₁ (fun x => kap - GS (eO (tTl t)) (pos G (eA (tTl t))) x) χ χ -/ exact LB.tail F T p G a b
end
theorem main : Facts → Claim (-40.5464) ∧ ¬Claim (-32.5627) := by
  intro h
  --> h : Facts
  have L := LB.lower h.Rad h.Cov (fun p hp => LB.pg_of h.Gs h.Pt hp h.Rad (LB.tailOK h.Rad h.Tail) fun r hr => LB.mbg h.Rad h.Gs h.Mb hr) h.Top
  --> L : ∀ (R : Fin 3 → Space), Function.Injective R → Numerics.Elow ≤ energyAt R
  have m : energyAt LB.uRs ∈ energyAt '' {R | Function.Injective R} := ⟨_, LB.uRs_inj h.Up, rfl⟩
  have B : ∀ e ∈ energyAt '' {R | Function.Injective R}, Numerics.Elow ≤ e := by
    rintro _ ⟨R, hR, rfl⟩; /-> R : Fin 3 → Space;  hR : R ∈ {R | Function.Injective R}  ⊢ Numerics.Elow ≤ energyAt R -/ exact L R hR
  obtain ⟨a, b⟩ := h.Main.1
  --> a : -40.5464 ≤ Numerics.Elow;  b : Numerics.Eup ≤ -32.5627
  refine ⟨le_trans (by linarith) (le_csInf ⟨_, m⟩ B), not_le.2 (((csInf_le ⟨_, B⟩ m).trans_lt (LB.upper h.Up h.Hf)).trans_le (by linarith))⟩
end
```
